# The best site for a proton on LiO₂: bounds proved in Lean

## Problem

I want rigorous lower and upper bounds on the infimum of the ground-state energy of LiO₂ (19 electrons) together with a proton, in hartree, over all positions of the added nucleus. The other nuclei stay at the positions that the Lean file below lists in bohr. The Hamiltonian is the nonrelativistic Coulomb one, with point nuclei clamped at each geometry, and the energy includes their repulsion.

## Result

The exact value is between -168.1237 and -157.4687. The bounds differ by 6.3% of the size of the lower one.

## The claim in Lean 4

```lean
import Mathlib

open MeasureTheory

abbrev Space := EuclideanSpace ℝ (Fin 3)

/-- `N` quantum particles: their masses, their potential energy, and a condition on their wave function. -/
structure Particles (N : ℕ) where
  mass : Fin N → ℝ
  potential : (Fin N → Space) → ℝ
  Allowed : ((Fin N → Space) → ℝ) → Prop

def Particles.IsState {N : ℕ} (S : Particles N) (ψ : (Fin N → Space) → ℝ) : Prop :=
  ContDiff ℝ (⊤ : ℕ∞) ψ ∧ HasCompactSupport ψ ∧ S.Allowed ψ ∧ ∫ x, ψ x ^ 2 = 1

noncomputable def kinetic {N : ℕ} (mass : Fin N → ℝ) (ψ : (Fin N → Space) → ℝ)
    (x : Fin N → Space) : ℝ :=
  ∑ i, ∑ k, fderiv ℝ ψ x (Pi.single i (EuclideanSpace.single k 1)) ^ 2 / (2 * mass i)

noncomputable def Particles.energy {N : ℕ} (S : Particles N) (ψ : (Fin N → Space) → ℝ) : ℝ :=
  ∫ x, (kinetic S.mass ψ x + S.potential x * ψ x ^ 2)

noncomputable def Particles.groundEnergy {N : ℕ} (S : Particles N) : ℝ :=
  sInf (S.energy '' {ψ | S.IsState ψ})

/-- The Pauli principle for electrons, of which the first `up` have spin up and the rest spin down. -/
def Pauli {N : ℕ} (up : ℕ) (ψ : (Fin N → Space) → ℝ) : Prop :=
  ∀ i j : Fin N, i ≠ j → (i.val < up ↔ j.val < up) → ∀ x, ψ (x ∘ Equiv.swap i j) = -ψ x

/-- The Coulomb energy of electrons at `x`, among nuclei given as (charge, position). -/
noncomputable def coulomb {N : ℕ} (nuclei : List (ℝ × Space)) (x : Fin N → Space) : ℝ :=
  ∑ i, ((∑ j ∈ Finset.Iio i, 1 / ‖x i - x j‖) - (nuclei.map fun n => n.1 / ‖x i - n.2‖).sum)

/-- The Coulomb repulsion of the nuclei, with each pair counted once. -/
noncomputable def nuclearRepulsion : List (ℝ × Space) → ℝ
  | [] => 0
  | n :: rest => (rest.map fun m => n.1 * m.1 / ‖n.2 - m.2‖).sum + nuclearRepulsion rest

/-- `N` electrons, `up` of them with spin up, among fixed nuclei. -/
noncomputable def molecule (N up : ℕ) (nuclei : List (ℝ × Space)) : Particles N where
  mass _ := 1
  potential x := coulomb nuclei x + nuclearRepulsion nuclei
  Allowed := Pauli up

/-- The same particles, with a further condition on their wave function. -/
def Particles.restrict {N : ℕ} (S : Particles N) (P : ((Fin N → Space) → ℝ) → Prop) : Particles N :=
  { S with Allowed := fun ψ => S.Allowed ψ ∧ P ψ }

/-- The same particles, with `V` added to their potential energy. -/
def Particles.perturb {N : ℕ} (S : Particles N) (V : (Fin N → Space) → ℝ) : Particles N :=
  { S with potential := fun x => S.potential x + V x }

/-- The energy levels, by the min-max principle. They are counted from 0, with multiplicity. -/
noncomputable def Particles.level {N : ℕ} (S : Particles N) (k : ℕ) : ℝ :=
  sInf {E | ∃ ψ : Fin (k + 1) → (Fin N → Space) → ℝ, ∀ c : Fin (k + 1) → ℝ, ∑ a, c a ^ 2 = 1 →
    S.IsState (∑ a, c a • ψ a) ∧ S.energy (∑ a, c a • ψ a) ≤ E}

noncomputable def mean {N : ℕ} (f ψ : (Fin N → Space) → ℝ) : ℝ :=
  ∫ x, f x * ψ x ^ 2

/-- The value of `A` in the ground state, or its least value if there are several: the lower limit of
`A ψ` as the energy of `ψ` tends to the lowest. -/
noncomputable def Particles.groundValue {N : ℕ} (S : Particles N) (A : ((Fin N → Space) → ℝ) → ℝ) : ℝ :=
  sSup {a | ∃ ε > 0, ∀ ψ, S.IsState ψ → S.energy ψ ≤ S.groundEnergy + ε → a ≤ A ψ}

noncomputable def nuclei : List (ℝ × Space) :=
  [(8, !₂[-1.279, 0, -0.491]), (8, !₂[1.279, 0, -0.491]), (3, !₂[0, 0, 2.616])]

noncomputable def quantity : ℝ :=
  sInf ((fun p => (molecule 19 10 ((1, p) :: nuclei)).groundEnergy) '' {p | ∀ n ∈ nuclei, p ≠ n.2})

def Claim (bound : ℝ) : Prop :=
  bound ≤ quantity
```

## Numerical facts

These assertions were checked in ball arithmetic. The proof assumes them, as the proposition `Facts` about exact real numbers, with their definitions in the namespace `Numerics`. A body of `...` stands for an array in the certificate.

```python
def nG() -> Nat: ...
def nn() -> Nat: ...
def nb() -> Nat: ...
def nm() -> Nat: ...
def nF() -> Nat: ...
def oU() -> Nat: ...
def nu() -> Nat: ...
def nS() -> Nat: ...
def nE() -> Nat: ...
def nQ() -> Nat: ...
def nB() -> Nat: ...
def nBT() -> Nat: ...
def nC() -> Nat: ...
def nCT() -> Nat: ...
def nV() -> Nat: ...
def nD() -> Nat: ...
def nI() -> Nat: ...
def nJ() -> Nat: ...
def gN1() -> Nat: ...
def gN2() -> Nat: ...
def gN3() -> Nat: ...
def LA(i: Nat) -> Real: ...
def PO(i: Nat, j: Nat) -> Real: ...
def thp() -> Real: ...
def kap() -> Real: ...
def th1() -> Real: ...
def ka1() -> Real: ...
def th0() -> Real: ...
def ka0() -> Real: ...
def eH() -> Real: ...
def FL() -> Real: ...
def kc0() -> Real: ...
def gc0() -> Real: ...
def cV() -> Real: ...
def Elo() -> Real: ...
def Ehi() -> Real: ...
def nd(t: Real, s: Real) -> Real:
    return exp(-s/t)/sqrt(pi*t)**3
def n1(t: Real, x: Real) -> Real:
    return exp(-x**2/t)/sqrt(pi*t)
def cdf(t: Real, x: Real) -> Real:
    return erf(x/sqrt(t))/2
def hdf(t: Real, x: Real) -> Real:
    return x*cdf(t,x)+t/2*n1(t,x)
@table(nG())
def SG(a: Nat) -> Real:
    return exp(LA(a))
@table(nG(),3)
def PX(a: Nat, k: Nat) -> Real:
    return PO(a,k)/1000
@table(nG(),nG())
def PW(a: Nat, b: Nat) -> Real:
    return SG(a)*SG(b)/(SG(a)+SG(b))
@table(nG(),nG(),3)
def PC(a: Nat, b: Nat, k: Nat) -> Real:
    return (SG(b)*PX(a,k)+SG(a)*PX(b,k))/(SG(a)+SG(b))
def DD(a: Nat, b: Nat) -> Real:
    return sum((PX(a,k)-PX(b,k))**2 for k in range(3))
@table(nG(),nG())
def OV(a: Nat, b: Nat) -> Real:
    return nd(SG(a)+SG(b),DD(a,b))
@table(nG(),nG())
def KE(a: Nat, b: Nat) -> Real:
    return OV(a,b)*(3/(SG(a)+SG(b))-2*DD(a,b)/(SG(a)+SG(b))**2)
def PD(a: Nat, b: Nat, c: Nat, d: Nat) -> Real:
    return sum((PC(a,b,k)-PC(c,d,k))**2 for k in range(3))
def DL(k: Nat, i: Nat) -> Real:
    return 1 if i==k else 0
def NZ(a: Nat, k: Nat) -> Real:
    return (-1279 if a==0 else 1279 if a==1 else 0) if k==0 else 0 if k==1 else (2616 if a==2 else -491)
@table(3,3)
def NU(a: Nat, k: Nat) -> Real:
    return NZ(a,k)/1000
def ZN(a: Nat) -> Real:
    return 3 if a==2 else 8
def ND(a: Nat, b: Nat) -> Real:
    return sqrt(sum((NU(a,k)-NU(b,k))**2 for k in range(3)))
Enn = 64/ND(0,1)+24/ND(0,2)+24/ND(1,2)
def GN0(i: Nat) -> Nat: ...
def GL(i: Nat, j: Nat) -> Real: ...
def GC(i: Nat, j: Nat) -> Real: ...
def RL(i: Nat) -> Real: ...
def RQ(i: Nat) -> Real: ...
@table(nI())
def GN(a: Nat) -> Nat:
    return GN0(12) if a<12 else GN0(a)
@table(nI(),nJ())
def GW(a: Nat, k: Nat) -> Real:
    return exp(GL(12,k))+exp(RL(a)) if a<12 else exp(GL(a,k))
@table(nI(),nJ())
def GA(a: Nat, k: Nat) -> Real:
    return 1/GW(a,k)
@table(nI(),3,nJ())
def GM(a: Nat, e: Nat, k: Nat) -> Real:
    return GA(a,k)**e*nd(GW(a,k),0)
def gv(c: Nat, a: Nat, e: Nat, b: Real, s: Real) -> Real:
    return sum(GC(c,k)*GM(a,e,k)*exp(-((GA(a,k)-b)*s)) for k in range(GN(a)))
def sg(n: Nat, i: Nat) -> Real:
    return 0 if i==0 else exp(-4+9*(2*i/n-1.03)+15*(2*i/n-1.03)**5)
def gr(c: Nat, a: Nat, e: Nat, b: Real, n: Nat, i: Nat) -> Real:
    s = sg(n,i)
    h = sg(n,i+1)-s
    @table(GN(a))
    def f(k: Nat) -> Real:
        return GC(c,k)*GM(a,e,k)*exp(-((GA(a,k)-b)*s))
    return abs(sum(f(k)*(GA(a,k)-b) for k in range(GN(a))))*h+sum(abs(f(k))*(GA(a,k)-b)**2 for k in range(GN(a)))*h**2 if i<n else sum(abs(f(k)) for k in range(GN(a)))
def gm(c: Nat, a: Nat, e: Nat, b: Real, n: Nat, i: Nat) -> Real:
    return gv(c,a,e,b,sg(n,i))
def mr(x: Real, r: Real, y: Real, t: Real) -> Real:
    return abs(x)*t+r*(abs(y)+t)
def hm(w: Nat, c: Nat, a: Nat, e: Nat, b: Real, n: Nat, i: Nat) -> Real:
    return sqrt(sg(n,i))**w*gm(c,a,e,b,n,i) if i<n else 0
def hr(w: Nat, c: Nat, a: Nat, e: Nat, b: Real, n: Nat, i: Nat) -> Real:
    return mr(sqrt(sg(n,i))**w,sqrt(sg(n,i+1))**w-sqrt(sg(n,i))**w,0 if w==0 else gm(c,a,e,b,n,i),gr(c,a,e,b,n,i)) if i<n else sum(abs(GC(c,k)*GM(a,e,k))*((1+2/(GA(a,k)-b))*exp(-((GA(a,k)-b)*sg(n,i)/2))) for k in range(GN(a)))
def glo(q: Real, c: Nat, a: Nat, n: Nat, i: Nat) -> Real:
    return q*gm(c,a,0,0,n,i)-abs(q)*gr(c,a,0,0,n,i)
def ri(n: Nat, i: Nat) -> Real:
    return 1/sqrt(sg(n,i+1)) if i<n else 0
def hardy(z: Real, x: Real, s: Real) -> Real:
    return min(x,max(x**2*s,eH()*x/2)-z**2)
def cU(i: Nat) -> Real: ...
def cG(i: Nat) -> Real: ...
assert 0<eH() and 0<thp() and 0<th1() and 0<th0() and 0<kap() and 0<ka0() and 0<gc0()  # pos
assert all(0<GC(12,k) for k in range(GN(12)))  # wpos
assert all(0<=GC(15,k) for k in range(GN(15)))  # g0pos
assert all(0<=GC(20+a,k) for a in range(3) for k in range(GN(20+a)))  # gpos
assert all(0<=hardy(ZN(a),cU(a)+glo(1,17+a,17+a,gN1(),i)+sum(glo(RQ(a*4+l),12,a*4+l,gN1(),i) for l in range(4)),sg(gN1(),i)) for a in range(3) for i in range(gN1()+1))  # rU
assert all(0<=hardy(1,cV()+glo(1,16,16,gN2(),i)+glo(1,13,12,gN2(),i),sg(gN2(),i)) for i in range(gN2()+1))  # rV
assert all(0<=ZN(a)*ri(gN2(),i)+cG(a)+glo(-1,20+a,20+a,gN2(),i)+sum(glo(-RQ(a*4+l),13,a*4+l,gN2(),i) for l in range(4)) for a in range(3) for i in range(gN2()+1))  # rG
assert all(0<kc0()+glo(1,14,14,gN1(),i) and 1<=(kc0()+glo(1,14,14,gN1(),i))*(ri(gN1(),i)+glo(-1,12,12,gN1(),i)+FL()) for i in range(gN1()+1))  # rK
assert all(0<gc0()+glo(1,15,15,4*gN1(),i) and 1<=(gc0()+glo(1,15,15,4*gN1(),i))*(2*th0()*sg(4*gN1(),i)+ka0()) for i in range(4*gN1()+1))  # r0
Eons = sum(GC(12,k)*sum(RQ(i)*nd(GW(12,k)+exp(RL(i))+exp(RL(j)),sum((NU(i//4,l)-NU(j//4,l))**2 for l in range(3)))*RQ(j) for i in range(12) for j in range(12))+(19*GC(12,k)+GC(13,k)**2/GC(12,k))*nd(GW(12,k),0) for k in range(GN(12)))/2
def Db() -> Real: ...
def Dh(i: Nat) -> Real: ...
def Dfl() -> Real: ...
def Dfg() -> Real: ...
def Dfs() -> Real: ...
def DI(d: Nat, j: Nat) -> Nat:
    return 16 if j==12 else 23+12*d+j
def DJ(d: Nat, j: Nat) -> Nat:
    return DI(d,3) if j==4 or j==5 else DI(d,j)
def DM(d: Nat) -> Nat:
    return GN(DI(d,3))
def DW(d: Nat, j: Nat) -> Real:
    return GW(DI(d,3),j)
def DT(d: Nat, j: Nat) -> Real:
    return GC(DI(d,3),j)
def DK(d: Nat, j: Nat) -> Real:
    return GC(DI(d,4),j)
def DG(d: Nat, j: Nat) -> Real:
    return GC(DI(d,5),j)
@table(nD())
def Dz(d: Nat) -> Real:
    return GC(DI(d,1),0)-sum(GC(DI(d,6),k) for k in range(GN(DI(d,6))))-Dfs()/nd(1/Db(),0)+sum(DK(d,j)**2/DT(d,j) for j in range(DM(d)))
assert all(0<Db() and 0<Dh(d) and GN(DI(d,1))==1 and GN(DI(d,2))==1 and 0<=GC(DI(d,1),0) and all(0<DT(d,j) and 0<=DG(d,j) for j in range(DM(d))) and 0<=Dfl() and 0<=Dfg() for d in range(nD()))  # dpos
def DB(j: Nat) -> Real:
    return 0 if j==0 else Db()
assert all(DB(j)<GA(DJ(d,j),k) for d in range(nD()) for j in range(13) for k in range(GN(DJ(d,j))))  # dexp
def qm(d: Nat, i: Nat, x: Real, w: Nat, j: Nat, e: Nat) -> Real:
    return x*hm(w,DI(d,j),DJ(d,j),e,DB(j),gN3(),i)
def qr(d: Nat, i: Nat, x: Real, w: Nat, j: Nat, e: Nat) -> Real:
    return abs(x)*hr(w,DI(d,j),DJ(d,j),e,DB(j),gN3(),i)
@table(nD(),gN3()+1,3)
def um(d: Nat, i: Nat, u: Nat) -> Real:
    return qm(d,i,1,u,0,u) if u<2 else 1
@table(nD(),gN3()+1,3)
def ur(d: Nat, i: Nat, u: Nat) -> Real:
    return qr(d,i,1,u,0,u) if u<2 else 0
def pm(d: Nat, i: Nat, x: Real, u: Nat, v: Nat) -> Real:
    return qm(d,i,x,0,1,0)*(um(d,i,u)*um(d,i,v))
def pr(d: Nat, i: Nat, x: Real, u: Nat, v: Nat) -> Real:
    return mr(qm(d,i,x,0,1,0),qr(d,i,x,0,1,0),um(d,i,u)*um(d,i,v),mr(um(d,i,u),ur(d,i,u),um(d,i,v),ur(d,i,v)))
def km(x: Real) -> Real:
    return x
def kr(x: Real) -> Real:
    return 0
@table(nD(),gN3()+1,25)
def Mm(d: Nat, i: Nat, j: Nat) -> Real:
    return km(kap())+qm(d,i,-1,0,12,0)+pm(d,i,1,0,0)+pm(d,i,-2*GW(DI(d,1),0),1,1)+qm(d,i,3,0,7,0)+qm(d,i,-2,2,7,1) if j==0 else qm(d,i,-2,0,12,0)+qm(d,i,6,0,8,0)+qm(d,i,-4,2,8,1) if j==5 else km(Dfl())+qm(d,i,-1,0,12,0)+qm(d,i,1,0,3,0)+qm(d,i,3,0,10,0)+qm(d,i,-2,2,10,1) if j==6 else qm(d,i,2,0,2,0)+pm(d,i,-2,0,2)+qm(d,i,6,0,9,0)+qm(d,i,-4,2,9,1) if j==10 else qm(d,i,2,0,2,0)+qm(d,i,2,0,4,0)+qm(d,i,6,0,11,0)+qm(d,i,-4,2,11,1) if j==11 else km(Dfs())+qm(d,i,1,0,6,0) if j==12 else qm(d,i,2,1,7,0)+pm(d,i,2*GW(DI(d,1),0),1,0) if j==15 else qm(d,i,2,1,8,0) if j==16 or j==20 else qm(d,i,2,1,9,0) if j==17 else km(thp()/2)+pm(d,i,-GW(DI(d,1),0)/2,0,0) if j==18 else qm(d,i,2,1,10,0) if j==21 else qm(d,i,2,1,11,0) if j==22 else km(Dfg()/2)+qm(d,i,1,0,5,0) if j==24 else km(0)
@table(nD(),gN3()+1,25)
def Mr(d: Nat, i: Nat, j: Nat) -> Real:
    return kr(kap())+qr(d,i,-1,0,12,0)+pr(d,i,1,0,0)+pr(d,i,-2*GW(DI(d,1),0),1,1)+qr(d,i,3,0,7,0)+qr(d,i,-2,2,7,1) if j==0 else qr(d,i,-2,0,12,0)+qr(d,i,6,0,8,0)+qr(d,i,-4,2,8,1) if j==5 else kr(Dfl())+qr(d,i,-1,0,12,0)+qr(d,i,1,0,3,0)+qr(d,i,3,0,10,0)+qr(d,i,-2,2,10,1) if j==6 else qr(d,i,2,0,2,0)+pr(d,i,-2,0,2)+qr(d,i,6,0,9,0)+qr(d,i,-4,2,9,1) if j==10 else qr(d,i,2,0,2,0)+qr(d,i,2,0,4,0)+qr(d,i,6,0,11,0)+qr(d,i,-4,2,11,1) if j==11 else kr(Dfs())+qr(d,i,1,0,6,0) if j==12 else qr(d,i,2,1,7,0)+pr(d,i,2*GW(DI(d,1),0),1,0) if j==15 else qr(d,i,2,1,8,0) if j==16 or j==20 else qr(d,i,2,1,9,0) if j==17 else kr(thp()/2)+pr(d,i,-GW(DI(d,1),0)/2,0,0) if j==18 else qr(d,i,2,1,10,0) if j==21 else qr(d,i,2,1,11,0) if j==22 else kr(Dfg()/2)+qr(d,i,1,0,5,0) if j==24 else kr(0)
assert all(psd(5,lambda a,b: Mm(d,i,5*a+b)-(sum(Mr(d,i,5*a+l)+Mr(d,i,5*l+a) for l in range(5))/2 if a==b else 0)) for d in range(nD()) for i in range(gN3()+1))  # dpsd
def OC(i: Nat, j: Nat) -> Real: ...
@table(nn(),nn())
def O1(i: Nat, b: Nat) -> Real:
    return sum(OC(i,a)*OV(a,b) for a in range(nn()))
@table(nn(),nn())
def O2(i: Nat, j: Nat) -> Real:
    return sum(OC(j,b)*O1(i,b) for b in range(nn()))
def EB(i: Nat, j: Nat) -> Nat: ...
def EP(i: Nat, j: Nat) -> Nat: ...
def ES(i: Nat) -> Nat: ...
def E1(i: Nat, j: Nat) -> Nat: ...
def E2(i: Nat, j: Nat) -> Nat: ...
def ZD(i: Nat, j: Nat, k: Nat, l: Nat) -> Real: ...
@table(2,4,ES(0)+1,ES(0)+1)
def ZZ(w: Nat, t: Nat, i: Nat, j: Nat) -> Real:
    return ZD(w,t,max(i,j),min(i,j))/16777216
def ZF(w: Nat, c: Nat, a: Nat, d: Nat, b: Nat) -> Real:
    return ZZ(w,EB(c,a),EP(c,a),EP(d,b)) if EB(c,a)==EB(d,b) and EB(c,a)<4 else 0
def Z0(c: Nat, a: Nat) -> Real:
    return ZZ(0,0,ES(0),EP(c,a)) if EB(c,a)==0 else 0
def no() -> Nat: ...
def nT() -> Nat: ...
def IR(i: Nat) -> Nat: ...
def TD(i: Nat, j: Nat, k: Nat, l: Nat) -> Real: ...
def TU(i: Nat, j: Nat) -> Real: ...
def CH(i: Nat, j: Nat) -> Real: ...
def SN(i: Nat, j: Nat) -> Real: ...
@table(8,8)
def KS(t: Nat, u: Nat) -> Real:
    return sum(CH(t,h)*CH(u,h) for h in range(8))
@table(nn(),nn())
def O3(i: Nat, j: Nat) -> Real:
    return KS(IR(i),IR(j))/8*O2(i,j)
@table(nn(),no(),no(),nT())
def Tj(c: Nat, x: Nat, j: Nat, k: Nat) -> Real:
    return sum(O3(j,y)*TD(c,x,y,k) for y in range(no()))
@table(nn(),no(),no(),nT())
def Tn(c: Nat, i: Nat, j: Nat, k: Nat) -> Real:
    return 2*sum(O3(i,x)*Tj(c,x,j,k) for x in range(no()))-sum(O3(j,x)*Tj(c,x,i,k) for x in range(no()))
@table(nn(),nn())
def TN(b: Nat, c: Nat) -> Real:
    return sum(TU(b,k)*TU(c,k) for k in range(nT()))+sum(TD(b,i,j,k)*Tn(c,i,j,k) for i in range(no()) for j in range(no()) for k in range(nT()))
@table(nn(),nn())
def MM(a: Nat, b: Nat) -> Real:
    return 2*Z0(a,b)+sum((ZF(0,c,a,d,b)+3*ZF(1,c,a,d,b))*O2(c,d) for c in range(nn()) for d in range(nn()))+TN(a,b)
def nK() -> Nat: ...
def nR() -> Nat: ...
def CT(i: Nat) -> Nat: ...
def PM(i: Nat, j: Nat) -> Nat: ...
def SW(i: Nat) -> Nat: ...
def RA(i: Nat) -> Nat: ...
def RB(i: Nat) -> Nat: ...
def CN(i: Nat, j: Nat) -> Nat: ...
def CI(i: Nat, j: Nat, k: Nat) -> Nat: ...
def XD(i: Nat, j: Nat, k: Nat) -> Real: ...
def RW(i: Nat) -> Real: ...
def CW(i: Nat, j: Nat, k: Nat) -> Real: ...
def ha(h: Nat, a: Nat, b: Nat) -> Nat:
    return PM(h,a) if SW(h)==0 else PM(h,b)
@table(nK(),nn(),nn())
def XI(u: Nat, i: Nat, j: Nat) -> Real:
    return (XD(u,i,j)+CH(CT(u),4)*XD(u,j,i))/16777216
@table(nK(),nn(),nn())
def X1(u: Nat, b: Nat, i: Nat) -> Real:
    return sum(XI(u,i,j)*OC(j,b) for j in range(nn()))
@table(nK(),nn(),nn())
def XP(u: Nat, a: Nat, b: Nat) -> Real:
    return sum(OC(i,a)*X1(u,b,i) for i in range(nn()))
assert all(PM(h,a)<nn() and PM(h,PM(h,a))==a and LA(PM(h,a))==LA(a) and all(SN(h,k)*SN(h,k)==1 and PO(PM(h,a),k)==SN(h,k)*PO(a,k) for k in range(3)) for h in range(8) for a in range(nn()))  # perm
assert all(RA(r)<nn() and RB(r)<nn() for r in range(nR()))  # rep
assert all(sum(RW(r)*sum(1 if ha(h,RA(r),RB(r))==a and ha(h,RB(r),RA(r))==b else 0 for h in range(8)) for r in range(nR()))==1 for a in range(nn()) for b in range(nn()))  # cover
assert all(XP(u,ha(h,a,b),ha(h,b,a))==CH(CT(u),h)*XP(u,a,b) for u in range(nK()) for h in range(8) for a in range(nn()) for b in range(nn()))  # xsym
assert all(CI(a,b,e)<nK() for a in range(nn()) for b in range(nn()) for e in range(CN(a,b)))  # col
def Kf(t: Real, s: Real) -> Real:
    return kc0()+sum(GC(14,k)*nd(t+GW(14,k),s) for k in range(GN(14)))
def K4(a: Nat, b: Nat, c: Nat, d: Nat) -> Real:
    return OV(a,c)*OV(b,d)*Kf(PW(a,c)+PW(b,d),PD(a,c,b,d))
def nKc() -> Nat: ...
def KCl(i: Nat, j: Nat) -> Nat: ...
def KRa(i: Nat) -> Nat: ...
def KRb(i: Nat) -> Nat: ...
@table(nKc(),nKc(),GN(14))
def KYt(c: Nat, d: Nat, k: Nat) -> Real:
    return 1/(PW(KRa(c),KRb(c))+PW(KRa(d),KRb(d))+GW(14,k))
@table(nKc(),nKc(),GN(14))
def KZt(c: Nat, d: Nat, k: Nat) -> Real:
    return GC(14,k)/sqrt(pi*(PW(KRa(c),KRb(c))+PW(KRa(d),KRb(d))+GW(14,k)))**3
def KVt(c: Nat, d: Nat, s: Real) -> Real:
    return kc0()+sum(KZt(c,d,k)*exp(s*KYt(c,d,k)) for k in range(GN(14)))
@table(nn(),nn())
def KOk(a: Nat, b: Nat) -> Nat:
    return 1 if LA(KRa(KCl(a,b)))==LA(a) and LA(KRb(KCl(a,b)))==LA(b) else 0
def K4t(a: Nat, b: Nat, c: Nat, d: Nat) -> Real:
    return OV(a,c)*OV(b,d)*KVt(KCl(a,c),KCl(b,d),-PD(a,c,b,d)) if KOk(a,c)==1 and KOk(b,d)==1 else K4(a,b,c,d)
@table(nR(),nR(),8)
def K8(r: Nat, q: Nat, h: Nat) -> Real:
    return K4t(RA(r),RB(r),ha(h,RA(q),RB(q)),ha(h,RB(q),RA(q))) if q<=r else 0
@table(8,nR(),nR())
def KB(t: Nat, r: Nat, q: Nat) -> Real:
    return sum(CH(t,h)*K8(max(r,q),min(r,q),h) for h in range(8))
@table(nK(),nR())
def XW(u: Nat, r: Nat) -> Real:
    return RW(r)*XP(u,RA(r),RB(r))
@table(nR(),nK())
def KY(r: Nat, u: Nat) -> Real:
    return sum(KB(CT(u),r,q)*XW(u,q) for q in range(nR()))
@table(nK(),nK())
def KK(u: Nat, v: Nat) -> Real:
    return 0 if KS(CT(u),CT(v))==0 else KS(CT(u),CT(v))*sum(XW(u,r)*KY(r,v) for r in range(nR()))
def YY(a: Nat, b: Nat, c: Nat, d: Nat) -> Real:
    return sum(CW(c,d,e)*(XI(CI(c,d,e),a,b)-sum(CW(a,b,l)*KK(CI(a,b,l),CI(c,d,e))/2 for l in range(CN(a,b)))) for e in range(CN(c,d)))
assert no()<=nn() and all(OC(i,PM(h,a))==CH(IR(i),h)*OC(i,a) for h in range(8) for i in range(nn()) for a in range(nn()))  # osym
def SC(i: Nat, j: Nat, k: Nat) -> Nat: ...
def SK(i: Nat) -> Nat: ...
@table(nn(),no(),no(),nT())
def Tb(b: Nat, x: Nat, y: Nat, k: Nat) -> Real:
    return sum(O3(b,c)*TD(c,x,y,k) for c in range(nn()))
@table(nn(),no(),no(),nT())
def Tx(c: Nat, i: Nat, y: Nat, k: Nat) -> Real:
    return sum(O3(i,x)*TD(c,x,y,k) for x in range(no()))-Tj(c,y,i,k)
assert all(SK(k)==SC(b,i,j) or (TD(b,i,j,k)==0 and Tb(b,i,j,k)==0 and Tx(b,i,j,k)==0 and Tj(b,i,j,k)==0) for b in range(nn()) for i in range(no()) for j in range(no()) for k in range(nT()))  # tsym
@table(no(),no(),no(),no())
def TA(i: Nat, j: Nat, x: Nat, y: Nat) -> Real:
    return sum(sum(TD(b,i,j,k)*Tb(b,x,y,k) for k in range(nT())) if SC(b,i,j)==SC(b,x,y) else 0 for b in range(nn()))
@table(nn(),nn(),no(),no())
def TW(a: Nat, b: Nat, i: Nat, j: Nat) -> Real:
    return sum(TU(a,k)*TD(b,i,j,k) for k in range(nT()))
@table(nn(),no(),no(),nn())
def TX(b: Nat, y: Nat, j: Nat, c: Nat) -> Real:
    return sum(sum(TD(b,i,j,k)*Tx(c,i,y,k) for k in range(nT())) if SC(b,i,j)==SC(c,i,y) else 0 for i in range(no()))
@table(nn(),no(),nn(),no())
def TE(b: Nat, x: Nat, c: Nat, i: Nat) -> Real:
    return sum(sum(TD(b,i,j,k)*Tj(c,x,j,k) for k in range(nT())) if SC(b,i,j)==SC(c,x,j) else 0 for j in range(no()))
def TZ(a: Nat, b: Nat, c: Nat, d: Nat) -> Real:
    return (TA(a,b,c,d) if a<no() and b<no() and c<no() and d<no() else 0)+(2*TW(a,b,c,d) if c<no() and d<no() else 0)+(2*TX(a,b,c,d) if b<no() and c<no() else 0)-(TE(a,b,c,d) if b<no() and d<no() else 0)
def R1(a: Nat, b: Nat, c: Nat, d: Nat) -> Real:
    return YY(a,b,c,d)-TZ(a,b,c,d)-ZF(0,c,a,b,d)+ZF(1,c,a,b,d)+2*ZF(1,d,a,b,c)
def R4(a: Nat, b: Nat, c: Nat, d: Nat) -> Real:
    return R1(a,b,c,d)+R1(b,a,d,c)+R1(c,d,a,b)+R1(d,c,b,a)
assert all(4<=EB(a,b) or (EP(a,b)<ES(EB(a,b)) and E1(EB(a,b),EP(a,b))==a and E2(EB(a,b),EP(a,b))==b) for a in range(nn()) for b in range(nn()))  # edge
assert all(psd(ES(t)+1,lambda i,j: ZZ(w,t,i,j)) for w in range(2) for t in range(4))  # zpsd
assert all(psd(ES(t),lambda i,j: R4(E1(t,i),E2(t,i),E1(t,j),E2(t,j))) for t in range(4))  # rpsd
assert all(EB(a,b)==EB(b,a) for a in range(nn()) for b in range(nn()))  # esym
assert all((EB(a,b)==EB(c,d) and EB(a,b)<4) or R4(a,b,c,d)==0 for a in range(nn()) for b in range(a+1) for c in range(a+1) for d in range(a+1))  # rzero
def AX(i: Nat, j: Nat) -> Real: ...
def AY(i: Nat, j: Nat) -> Real: ...
def AZ(i: Nat, j: Nat) -> Real: ...
def GF(i: Nat, j: Nat) -> Real: ...
def GG(i: Nat, j: Nat) -> Real: ...
def TL(i: Nat, j: Nat) -> Nat: ...
def TH(i: Nat, j: Nat) -> Nat: ...
def BK(i: Nat) -> Nat: ...
def BA(i: Nat) -> Nat: ...
def BB(i: Nat) -> Nat: ...
def QA(i: Nat) -> Nat: ...
def B0(i: Nat) -> Nat: ...
def B1(i: Nat) -> Nat: ...
def UC(i: Nat) -> Real: ...
def QP(i: Nat) -> Real: ...
def OM(i: Nat) -> Real: ...
def BW(i: Nat) -> Real: ...
def BD() -> Real: ...
assert all(GN(17+a)==nu() and all(LA(oU()+(a*nu()+k))==GL(17+a,k) and UC(a*nu()+k)==GC(17+a,k) and all(PO(oU()+(a*nu()+k),l)==NZ(a,l) for l in range(3)) for k in range(nu())) for a in range(3))  # udef
assert all(0<=UC(u) for u in range(3*nu()))  # upos
@table(nBT()+1,3)
def BL(t: Nat, k: Nat) -> Real:
    return QP(TL(t,k))
@table(nBT()+1,3)
def BH(t: Nat, k: Nat) -> Real:
    return QP(TH(t,k))
def Umax(t: Nat) -> Real:
    return sum(UC(u)*nd(SG(oU()+u),sum(max(0,max(BL(t,k)-PX(oU()+u,k),PX(oU()+u,k)-BH(t,k)))**2 for k in range(3))) for u in range(3*nu()))
assert all((t<nB() and B0(t)==t and B1(t)==t+1) or (B0(t)==B1(t) and BK(t)==3 and Umax(t)<=ka1()) or (BK(t)<3 and BA(t)<t and BB(t)<t and B0(BA(t))==B0(t) and B1(BA(t))==B0(BB(t)) and B1(BB(t))==B1(t) and all(BL(BA(t),k)==BL(t,k) and BH(BB(t),k)==BH(t,k) and ((BH(BA(t),k)==BL(BB(t),k) and BL(t,k)<=BH(BA(t),k) and BH(BA(t),k)<=BH(t,k)) if k==BK(t) else (BH(BA(t),k)==BH(t,k) and BL(BB(t),k)==BL(t,k))) for k in range(3))) for t in range(nBT()+1))  # btree
assert B0(nBT())==0 and B1(nBT())==nB() and 0<=BD() and sum(UC(u)*nd(SG(oU()+u),BD()**2) for u in range(3*nu()))<=ka1() and all(BL(nBT(),k)+BD()<=PX(oU()+u,k) and PX(oU()+u,k)+BD()<=BH(nBT(),k) for u in range(3*nu()) for k in range(3))  # broot
assert all(QA(TL(b,k))==k and QA(TH(b,k))==k and BL(b,k)<BH(b,k) and BW(b)*(BH(b,k)-BL(b,k))<pi for b in range(nB()) for k in range(3))  # bax
@table(nG(),nQ())
def C1(a: Nat, q: Nat) -> Real:
    return cdf(SG(a),QP(q)-PX(a,QA(q)))
@table(nB(),nG())
def BG(b: Nat, a: Nat) -> Real:
    return prod(C1(a,TH(b,k))-C1(a,TL(b,k)) for k in range(3))
@table(3*nu(),3*nu(),nQ())
def C2(u: Nat, v: Nat, q: Nat) -> Real:
    return cdf(PW(oU()+u,oU()+v),QP(q)-PC(oU()+u,oU()+v,QA(q)))
@table(nB())
def BV(b: Nat) -> Real:
    return prod(BH(b,k)-BL(b,k) for k in range(3))
@table(nB())
def BU(b: Nat) -> Real:
    return sum(UC(u)*BG(b,oU()+u) for u in range(3*nu()))
def BU2(b: Nat) -> Real:
    return sum(UC(u)*sum(UC(v)*(OV(oU()+u,oU()+v)*prod(C2(u,v,TH(b,k))-C2(u,v,TL(b,k)) for k in range(3))) for v in range(3*nu())) for u in range(3*nu()))
def BX(b: Nat) -> Real:
    return th1()*BW(b)**2/2+ka1()-Umax(b)
assert all(0<BW(b) and 0<OM(b) and 0<BX(b) and BU(b)-ka1()*BV(b)+(BU2(b)-BU(b)**2/BV(b))/BX(b)<=OM(b)*BV(b)**2 for b in range(nB()))  # bom
def EI(i: Nat, j: Nat) -> Nat: ...
def EA(i: Nat) -> Nat: ...
def EU(i: Nat) -> Nat: ...
def CC(i: Nat, j: Nat) -> Real: ...
def PF(i: Nat, j: Nat) -> Real: ...
def JM(i: Nat, j: Nat) -> Real: ...
def CS(i: Nat, j: Nat) -> Real: ...
@table(nm(),nb())
def CO(i: Nat, b: Nat) -> Real:
    return sum(CC(i,a)*OV(a,b) for a in range(nb()))
assert psd(nm(),lambda i,j: DL(i,j)-sum(CC(j,b)*CO(i,b) for b in range(nb())))  # cgram
assert nS()==nn()+nb()+nF()+nm()  # sizes
def FK(i: Nat) -> Nat:
    return 0 if i<nn() else 1 if i<nn()+nb() else 2 if i<nn()+nb()+nF() else 3
def FN(i: Nat) -> Nat:
    return nn() if FK(i)==0 else nb() if FK(i)==3 else 1
def FO(i: Nat) -> Nat:
    return i-nn() if FK(i)==1 else i-(nn()+nb()) if FK(i)==2 else 0
def FC(i: Nat, a: Nat) -> Real:
    return OC(i,a) if FK(i)==0 else CC(i-(nn()+nb()+nF()),a) if FK(i)==3 else 1
def FU(i: Nat) -> Nat:
    return 3*nu()+1 if FK(i)==2 else 1
def FT(i: Nat) -> Real:
    return thp()/th0() if FK(i)==1 else th1()/th0() if FK(i)==2 else 0
def FV(i: Nat, u: Nat) -> Real:
    return (kap() if FK(i)==1 else ka1() if FK(i)==2 else 1)-FT(i)*ka0() if u==0 else -UC(u-1)
@table(nE())
def EW(e: Nat) -> Real:
    return SG(EA(e)) if EU(e)==0 else PW(EA(e),oU()+(EU(e)-1))
@table(nE(),3)
def EX(e: Nat, k: Nat) -> Real:
    return PX(EA(e),k) if EU(e)==0 else PC(EA(e),oU()+(EU(e)-1),k)
def EK(e: Nat) -> Real:
    return 1 if EU(e)==0 else OV(EA(e),oU()+(EU(e)-1))
assert all(EA(EI(FO(i)+a,u))==FO(i)+a and EU(EI(FO(i)+a,u))==u for i in range(nS()) for a in range(FN(i)) for u in range(FU(i)))  # eidx
@table(nS())
def FM(i: Nat) -> Nat:
    return FN(i)*FU(i)
@table(nS(),nE())
def FI(i: Nat, j: Nat) -> Nat:
    return EI(FO(i)+j//FU(i),j%FU(i)) if j<FM(i) else 0
@table(nS(),nE())
def FD(i: Nat, j: Nat) -> Real:
    return FC(i,j//FU(i))*FV(i,j%FU(i))*EK(FI(i,j)) if j<FM(i) else 0
@table(GN(15)+1)
def KC(k: Nat) -> Real:
    return gc0() if k==0 else GC(15,k-1)*GM(15,0,k-1)
@table(GN(15)+1)
def KT(k: Nat) -> Real:
    return 0 if k==0 else GA(15,k-1)
def Gf(t: Real, s: Real) -> Real:
    return sum(KC(k)*nd(t+KT(k),s) for k in range(GN(15)+1))
def EM(i: Nat, j: Nat) -> Nat: ...
def EH(i: Nat) -> Nat: ...
assert all(LA(EA(EM(h,e)))==LA(EA(e)) and min(EU(EM(h,e)),1)==min(EU(e),1) and LA(oU()+(EU(EM(h,e))-1))==LA(oU()+(EU(e)-1)) and all(SN(h,k)*SN(h,k)==1 and PO(EA(EM(h,e)),k)==SN(h,k)*PO(EA(e),k) and (EU(e)==0 or PO(oU()+(EU(EM(h,e))-1),k)==SN(h,k)*PO(oU()+(EU(e)-1),k)) for k in range(3)) for h in range(4) for e in range(nE()))  # gsym
def EF(e: Nat, l: Nat) -> Real:
    return Gf(EW(e)+EW(l),sum((EX(e,k)-EX(l,k))**2 for k in range(3)))
def nH() -> Nat: ...
def ER(i: Nat) -> Nat: ...
def EQ(i: Nat) -> Nat: ...
def nEc() -> Nat: ...
def ECl(i: Nat) -> Nat: ...
def ERp(i: Nat) -> Nat: ...
@table(nEc(),nEc(),GN(15)+1)
def EYt(c: Nat, d: Nat, k: Nat) -> Real:
    return 1/(EW(ERp(c))+EW(ERp(d))+KT(k))
@table(nEc(),nEc(),GN(15)+1)
def EZt(c: Nat, d: Nat, k: Nat) -> Real:
    return KC(k)/sqrt(pi*(EW(ERp(c))+EW(ERp(d))+KT(k)))**3
def EVt(c: Nat, d: Nat, s: Real) -> Real:
    return sum(EZt(c,d,k)*exp(s*EYt(c,d,k)) for k in range(GN(15)+1))
@table(nE())
def EOk(e: Nat) -> Nat:
    return 1 if LA(EA(ERp(ECl(e))))==LA(EA(e)) and min(EU(ERp(ECl(e))),1)==min(EU(e),1) and LA(oU()+(EU(ERp(ECl(e)))-1))==LA(oU()+(EU(e)-1)) else 0
def EFt(e: Nat, l: Nat) -> Real:
    return EVt(ECl(e),ECl(l),-sum((EX(e,k)-EX(l,k))**2 for k in range(3))) if EOk(e)==1 and EOk(l)==1 else EF(e,l)
@table(nH(),nE())
def ET(r: Nat, l: Nat) -> Real:
    return EFt(EQ(r),l) if l<=EQ(r) else 0
def EJ(e: Nat, l: Nat, h: Nat, r: Nat) -> Real:
    return ET(r,EM(h,l)) if e<nE() and l<nE() and h<4 and EQ(r)==EM(h,e) and EM(h,l)<=EQ(r) else EF(e,l)
def EG(e: Nat, l: Nat) -> Real:
    return EJ(e,l,EH(e),ER(e))
@table(nE(),nS())
def G1(e: Nat, i: Nat) -> Real:
    return sum(FD(i,j)*EG(max(FI(i,j),e),min(FI(i,j),e)) for j in range(FM(i)))
@table(nb(),nE())
def EO(a: Nat, e: Nat) -> Real:
    return nd(EW(e)+SG(a),sum((EX(e,k)-PX(a,k))**2 for k in range(3)))
@table(nb(),nS())
def G2(a: Nat, i: Nat) -> Real:
    return sum(FD(i,j)*EO(a,FI(i,j)) for j in range(FM(i)))
@table(nb(),nS())
def G3(b: Nat, i: Nat) -> Real:
    return FT(i)*sum(FC(i,a)*(th0()*KE(FO(i)+a,b)+ka0()*OV(FO(i)+a,b)) for a in range(FN(i)))
@table(nS(),nS())
def GS(i: Nat, j: Nat) -> Real:
    return FT(j)*sum(FC(j,b)*(G3(FO(j)+b,i)+2*G2(FO(j)+b,i)) for b in range(FN(j)))+sum(FD(j,l)*G1(FI(j,l),i) for l in range(FM(j)))
@table(nS(),nS())
def G4(a: Nat, j: Nat) -> Real:
    return sum(CS(a,i)*GS(i,j) for i in range(nS()))
assert psd(nS(),lambda a,b: DL(a,b)-sum(G4(a,j)*CS(b,j) for j in range(nS())))  # sgram
@table(nE(),GN(15)+1,nQ())
def C3(e: Nat, l: Nat, q: Nat) -> Real:
    return cdf(EW(e)+KT(l),QP(q)-EX(e,QA(q)))
@table(nE(),nB())
def BE(e: Nat, b: Nat) -> Real:
    return sum(KC(l)*prod(C3(e,l,TH(b,k))-C3(e,l,TL(b,k)) for k in range(3)) for l in range(GN(15)+1))
@table(nB(),nS())
def BF(b: Nat, i: Nat) -> Real:
    return sum(FC(i,a)*BG(b,FO(i)+a) for a in range(FN(i)))
@table(nB(),nS())
def GB(b: Nat, i: Nat) -> Real:
    return FT(i)*BF(b,i)+sum(FD(i,j)*BE(FI(i,j),b) for j in range(FM(i)))
@table(nQ(),nQ(),GN(15)+1)
def HT(q: Nat, r: Nat, l: Nat) -> Real:
    return abs(QP(q)-QP(r))/2 if l==0 else hdf(KT(l),QP(q)-QP(r))
def G5(b: Nat, c: Nat) -> Real:
    return sum(KC(l)*prod(HT(TH(b,k),TL(c,k),l)-HT(TL(b,k),TL(c,k),l)-HT(TH(b,k),TH(c,k),l)+HT(TL(b,k),TH(c,k),l) for k in range(3)) for l in range(GN(15)+1))
@table(nB(),nS())
def YB(b: Nat, a: Nat) -> Real:
    return sum(CS(a,i)*GB(b,i) for i in range(nS()))
def PH(a: Nat, b: Nat) -> Real:
    return G3(b,nn()+nb()+a)+G2(b,nn()+nb()+a)
@table(nS()+nm(),nS())
def CP(i: Nat, a: Nat) -> Real:
    return CS(a,i) if i<nS() else 0
@table(nS()+nm(),nm())
def GE(i: Nat, r: Nat) -> Real:
    return sum(GF(r,j)*DL(nn()+nb()+nF()+j,i) for j in range(nm()))+sum(GG(r,j)*DL(nS()+j,i) for j in range(nm()))
@table(nS()+nm(),nm())
def J1(i: Nat, r: Nat) -> Real:
    return sum(AZ(r,j)*DL(nS()+j,i) for j in range(nm()))
@table(nb(),nb())
def AN(a: Nat, b: Nat) -> Real:
    return AX(a,b)+(thp()*KE(a,b)+kap()*OV(a,b))+(Dfg()*KE(a,b)+Dfl()*OV(a,b))
@table(nS()+nm(),nb())
def J2(i: Nat, b: Nat) -> Real:
    return 2*DL(nn()+b,i)-sum(AN(b,a)*JM(a,i) for a in range(nb()))-sum(AY(b,r)*DL(nS()+r,i) for r in range(nm()))
@table(nS()+nm(),nF())
def J3(i: Nat, b: Nat) -> Real:
    return 2*DL(nn()+nb()+b,i)-sum(PH(b,a)*PF(a,i) for a in range(nF()))
@table(nS()+nm(),nn())
def J4(i: Nat, b: Nat) -> Real:
    return sum(MM(b,a)*DL(a,i) for a in range(nn()))
@table(nS()+nm(),nS()+nm())
def Q2(i: Nat, j: Nat) -> Real:
    return sum(CP(i,a)*CP(j,a) for a in range(nS()))+sum(GE(i,r)*GE(j,r) for r in range(nm()))-sum(DL(nS()+r,i)*J1(j,r) for r in range(nm()))+sum(JM(b,i)*J2(j,b) for b in range(nb()))+sum(PF(b,i)*J3(j,b) for b in range(nF()))-sum(DL(b,i)*J4(j,b) for b in range(nn()))
@table(nB(),nS()+nm())
def Q3(b: Nat, i: Nat) -> Real:
    return 2*(sum(BG(b,a)*PF(a,i) for a in range(nF()))-sum(YB(b,a)*CP(i,a) for a in range(nS())))
def Q4(b: Nat, c: Nat) -> Real:
    return sum(YB(b,a)*YB(c,a) for a in range(nS()))-G5(b,c)+(1/OM(b) if b==c else 0)
assert psd(nB()+(nS()+nm()),lambda i,j: ((2*Q4(i,j) if j<i else Q4(i,j) if j==i else 0) if j<nB() else Q3(i,j-nB())) if i<nB() else (0 if j<nB() else Q2(i-nB(),j-nB())))  # big
def VD(i: Nat) -> Nat: ...
def CD(i: Nat) -> Nat: ...
def CV(i: Nat, j: Nat, k: Nat, l: Nat) -> Nat: ...
def CK(i: Nat) -> Nat: ...
def CA(i: Nat) -> Nat: ...
def CB(i: Nat) -> Nat: ...
def dF() -> Nat: ...
def VP(i: Nat, j: Nat) -> Real: ...
def VM(i: Nat, j: Nat, k: Nat) -> Real: ...
def VN(i: Nat) -> Real: ...
def VO(i: Nat, j: Nat) -> Real: ...
def VY(i: Nat) -> Real: ...
def CX(i: Nat, j: Nat, k: Nat) -> Real: ...
def CY(i: Nat, j: Nat) -> Real: ...
def CQ(i: Nat) -> Real: ...
def CM(i: Nat, j: Nat) -> Real: ...
def CL(i: Nat, j: Nat) -> Real: ...
def CU(i: Nat, j: Nat) -> Real: ...
def CR() -> Real: ...
def Ep() -> Real: ...
@table(nV()+1,nm(),nm())
def VL(v: Nat, r: Nat, i: Nat) -> Real:
    return VM(v,r,i)*VN(v)*VO(r,i)
@table(nC()+1,nm(),nm())
def CZ(c: Nat, i: Nat, j: Nat) -> Real:
    return CY(i,j)+CX(c,max(i,j),min(i,j))*CQ(c)*CM(i,j)
@table(nD(),4)
def DX(d: Nat, j: Nat) -> Real:
    return exp(3*(Dh(d)**2/4)/DW(d,j))
def VR(d: Nat, j: Nat, a: Nat, b: Nat) -> Real:
    return PW(a,b)/(PW(a,b)+DW(d,j))
def VG(d: Nat, j: Nat, a: Nat, b: Nat) -> Real:
    return DG(d,j)*(4/SG(a)/SG(b))
def VB(d: Nat, j: Nat, a: Nat, b: Nat) -> Real:
    return DX(d,j)*(OV(a,b)*nd(PW(a,b)+DW(d,j),0))
@table(nD(),nb(),nb(),4)
def VA(d: Nat, a: Nat, b: Nat, j: Nat) -> Real:
    return -(1/(PW(a,b)+DW(d,j)))
@table(nD(),nb(),nb(),4)
def V0(d: Nat, a: Nat, b: Nat, j: Nat) -> Real:
    return VB(d,j,a,b)*(DT(d,j)+VG(d,j,a,b)*(3/2*DW(d,j)*VR(d,j,a,b)+sum((PC(a,b,k)-PX(a,k))*(PC(a,b,k)-PX(b,k)) for k in range(3))))
@table(nD(),nb(),nb(),4)
def V1(d: Nat, a: Nat, b: Nat, j: Nat) -> Real:
    return VB(d,j,a,b)*VG(d,j,a,b)*VR(d,j,a,b)
@table(nD(),nb(),nb(),4)
def V2(d: Nat, a: Nat, b: Nat, j: Nat) -> Real:
    return V1(d,a,b,j)*VR(d,j,a,b)
@table(nb(),nb(),3)
def V3(a: Nat, b: Nat, k: Nat) -> Real:
    return PX(a,k)+PX(b,k)-2*PC(a,b,k)
def V4(d: Nat, a: Nat, b: Nat, s: Real, u: Real) -> Real:
    return sum(exp(VA(d,a,b,j)*s)*(V0(d,a,b,j)+V1(d,a,b,j)*u+V2(d,a,b,j)*s) for j in range(DM(d)))
def V5(d: Nat, a: Nat, b: Nat, x: Real, y: Real, z: Real) -> Real:
    return V4(d,a,b,x*x+y*y+z*z,x*V3(a,b,0)+y*V3(a,b,1)+z*V3(a,b,2))
def VT(v: Nat, a: Nat, b: Nat) -> Real:
    return V5(VD(v),a,b,PC(a,b,0)-VP(v,0),PC(a,b,1)-VP(v,1),PC(a,b,2)-VP(v,2))
@table(nV(),nb())
def VS(v: Nat, a: Nat) -> Real:
    return sum(DX(VD(v),j)*DK(VD(v),j)*nd(SG(a)+DW(VD(v),j),sum((PX(a,k)-VP(v,k))**2 for k in range(3))) for j in range(DM(VD(v))))
@table(nV())
def VZ(v: Nat) -> Real:
    return Dz(VD(v))-1/VY(v)-sum(DX(VD(v),j)*(DK(VD(v),j)**2/DT(VD(v),j)) for j in range(DM(VD(v))))
@table(nV(),nb())
def VU(v: Nat, a: Nat) -> Real:
    return VS(v,a)/VZ(v)
def VQ(v: Nat, i: Nat, j: Nat) -> Real:
    return AZ(i,j)+sum(VL(v,r,i)*VL(v,r,j) for r in range(nm()))
assert all(0<VY(v) and 0<VZ(v) for v in range(nV()))  # vidx
assert all(t<nC() or (CK(t)<3 and CA(t)<t and CB(t)<t and all(CL(CA(t),k)<=CL(t,k) and CU(t,k)<=CU(CB(t),k) and (CL(CB(t),k)<=CU(CA(t),k) if k==CK(t) else (CU(t,k)<=CU(CA(t),k) and CL(CB(t),k)<=CL(t,k))) for k in range(3))) for t in range(nCT()+1))  # ctree
assert CL(nCT(),0)==0 and CL(nCT(),1)==0 and 0<=CR() and all(CL(nCT(),2)+CR()<=PX(a,2) and all(PX(a,k)+CR()<=CU(nCT(),k) for k in range(3)) for a in range(nb()))  # croot
assert all(CD(c)<nD() and all(CU(c,k)==CL(c,k)+Dh(CD(c)) for k in range(3)) and all(CV(c,i,j,l)<nV() and VD(CV(c,i,j,l))==CD(c) and VP(CV(c,i,j,l),0)==CL(c,0)+i*Dh(CD(c)) and VP(CV(c,i,j,l),1)==CL(c,1)+j*Dh(CD(c)) and VP(CV(c,i,j,l),2)==CL(c,2)+l*Dh(CD(c)) for i in range(2) for j in range(2) for l in range(2)) for c in range(nC()))  # cidx
def FF(a: Nat) -> Real:
    return sum(nb()*nd(SG(a),0)*(DT(dF(),j)+DG(dF(),j)*(4/SG(a)))*nd(SG(a)+DW(dF(),j),CR()**2) for j in range(DM(dF())))
assert dF()<nD() and 0<VY(nV()) and 1/VY(nV())<=Dz(dF()) and all(DK(dF(),j)==0 for j in range(DM(dF()))) and psd(nb()+nm(),lambda a,b: (AX(a,b)-(FF(a) if a==b else 0) if b<nb() else AY(a,b-nb())) if a<nb() else (0 if b<nb() else VQ(nV(),a-nb(),b-nb())))  # far
@table(nC()+1)
def P0(c: Nat) -> Real:
    return sum((GF(r,j)+sum(GG(r,i)*CZ(c,i,j) for i in range(nm())))**2 for r in range(nm()) for j in range(nm()))
def P1(c: Nat, d: Nat, v: Nat) -> Real:
    return P0(c)+sum(sum(VL(v,r,i)*CZ(c,i,j) for i in range(nm()))**2 for r in range(nm()) for j in range(nm()))+VY(v)*(GC(DI(d,2),0)**2*nd(GW(DI(d,2),0)+GW(DI(d,2),0),0))
@table(nC(),2,2,2)
def P2(c: Nat, i: Nat, j: Nat, l: Nat) -> Real:
    return P1(c,CD(c),CV(c,i,j,l))
def wt(i: Nat, x: Real) -> Real:
    return 1-x if i==0 else x
def P3(c: Nat, x: Real, y: Real, z: Real) -> Real:
    return sum(wt(i,x)*wt(j,y)*wt(l,z)*P2(c,i,j,l) for i in range(2) for j in range(2) for l in range(2))
def PS(c: Nat, a: Nat, x: Real, y: Real, z: Real) -> Real:
    return (CL(c,0)+x*Dh(CD(c))-NU(a,0))**2+(CL(c,1)+y*Dh(CD(c))-NU(a,1))**2+(CL(c,2)+z*Dh(CD(c))-NU(a,2))**2
def P4(c: Nat, a: Nat, i: Nat, j: Nat, l: Nat) -> Real:
    return PS(c,a,(i+0.5)/3,(j+0.5)/3,(l+0.5)/3)
@table(nC(),3,3,3,3,2)
def P5(c: Nat, a: Nat, i: Nat, j: Nat, l: Nat, e: Nat) -> Real:
    return gv(20+a,20+a,e,0,P4(c,a,i,j,l))
def P6(c: Nat, i: Nat, j: Nat, l: Nat, x: Real, y: Real, z: Real) -> Real:
    return sum(P5(c,a,i,j,l,0)-P5(c,a,i,j,l,1)*(PS(c,a,x,y,z)-P4(c,a,i,j,l)) for a in range(3))-2*P3(c,x,y,z)
assert all(Ep()<=P6(c,i,j,l,(i+x)/3,(j+y)/3,(l+z)/3) for c in range(nC()) for i in range(3) for j in range(3) for l in range(3) for x in range(2) for y in range(2) for z in range(2))  # cost
assert Ep()<=-2*P1(nC(),dF(),nV())  # fcost
def nVg() -> Nat: ...
def VIg(i: Nat, j: Nat) -> Nat: ...
def VDg(i: Nat) -> Nat: ...
def VKg(i: Nat) -> Nat: ...
def VXg(i: Nat) -> Real: ...
@table(nVg(),nb(),nb(),4)
def VEt(g: Nat, a: Nat, b: Nat, j: Nat) -> Real:
    return exp(VA(VDg(g),a,b,j)*(PC(a,b,VKg(g))-VXg(g))**2) if b<=a and j<DM(VDg(g)) else 0
@table(nV())
def VOk(v: Nat) -> Nat:
    return 1 if VDg(VIg(v,0))==VD(v) and VKg(VIg(v,0))==0 and VXg(VIg(v,0))==VP(v,0) and VDg(VIg(v,1))==VD(v) and VKg(VIg(v,1))==1 and VXg(VIg(v,1))==VP(v,1) and VDg(VIg(v,2))==VD(v) and VKg(VIg(v,2))==2 and VXg(VIg(v,2))==VP(v,2) else 0
def V4t(d: Nat, a: Nat, b: Nat, p: Nat, q: Nat, r: Nat, s: Real, u: Real) -> Real:
    return sum(VEt(p,a,b,j)*VEt(q,a,b,j)*VEt(r,a,b,j)*(V0(d,a,b,j)+V1(d,a,b,j)*u+V2(d,a,b,j)*s) for j in range(DM(d)))
def V5t(v: Nat, a: Nat, b: Nat, x: Real, y: Real, z: Real) -> Real:
    return V4t(VD(v),a,b,VIg(v,0),VIg(v,1),VIg(v,2),x*x+y*y+z*z,x*V3(a,b,0)+y*V3(a,b,1)+z*V3(a,b,2))
def VTt(v: Nat, a: Nat, b: Nat) -> Real:
    return V5t(v,a,b,PC(a,b,0)-VP(v,0),PC(a,b,1)-VP(v,1),PC(a,b,2)-VP(v,2)) if VOk(v)==1 and b<=a else VT(v,a,b)
assert all(psd(nb()+nm(),lambda a,b: (AX(a,b)-(2*VTt(v,a,b) if b<a else VTt(v,a,b) if b==a else 0)-VS(v,a)*VU(v,b) if b<nb() else AY(a,b-nb())) if a<nb() else (0 if b<nb() else VQ(v,a-nb(),b-nb()))) for v in range(nV()))  # vpsd
assert Elo()<=show(Enn-Eons-171*FL()-19*(kap()+ka1()+ka0()+cV()+sum(cU(a) for a in range(3)))-sum(cG(a) for a in range(3))-ZZ(0,0,ES(0),ES(0))+Ep()) and thp()+th1()+th0()+4*eH()==1 and Elo()<=0  # low
def oW() -> Nat: ...
def nW() -> Nat: ...
def nX() -> Nat: ...
def WI(i: Nat, j: Nat) -> Nat: ...
def WA(i: Nat) -> Nat: ...
def WB(i: Nat) -> Nat: ...
def WC(i: Nat, j: Nat) -> Real: ...
def WP(i: Nat) -> Real: ...
@table(19,nW())
def W1(i: Nat, b: Nat) -> Real:
    return sum(WC(i,a)*OV(oW()+a,oW()+b) for a in range(nW()))
@table(19,19)
def W2(i: Nat, j: Nat) -> Real:
    return sum(WC(j,b)*W1(i,b) for b in range(nW()))
@table(19,19)
def W3(i: Nat, k: Nat) -> Real:
    return DL(i,k)-sum((sum(W3(j,b)*W2(i,b) for b in range(19))/sum(W3(j,a)*W2(a,b)*W3(j,b) for a in range(19) for b in range(19)) if i//10==j//10 else 0)*W3(j,k) for j in range(i))
@table(19)
def W4(i: Nat) -> Real:
    return sum(W3(i,a)*W2(a,b)*W3(i,b) for a in range(19) for b in range(19))
@table(19,nW())
def W5(i: Nat, a: Nat) -> Real:
    return sum(W3(i,k)*WC(k,a) for k in range(19))/sqrt(W4(i))
@table(2,nW(),nW())
def WD(s: Nat, a: Nat, b: Nat) -> Real:
    return sum(W5(i,a)*W5(i,b) if i//10==s else 0 for i in range(19))
@table(nW(),nW())
def WT(a: Nat, b: Nat) -> Real:
    return WD(0,a,b)+WD(1,a,b)
def cou(t: Real, s: Real) -> Real:
    return 2/sqrt(pi*t)*boys(0,s/t) if s<0.000000001 else erf(sqrt(s/t))/sqrt(s)
assert all(0<W4(i) for i in range(19))  # wpos4
assert all((WA(WI(a,b))==oW()+a and WB(WI(a,b))==oW()+b) or (WA(WI(a,b))==oW()+b and WB(WI(a,b))==oW()+a) for a in range(nW()) for b in range(nW()))  # widx
def ERI(a: Nat, b: Nat, c: Nat, d: Nat) -> Real:
    return OV(a,b)*OV(c,d)*cou(PW(a,b)+PW(c,d),PD(a,b,c,d))
@table(nX(),nX())
def WE(i: Nat, j: Nat) -> Real:
    return ERI(WA(i),WB(i),WA(j),WB(j)) if j<=i else 0
def WN(c: Nat, k: Nat) -> Real:
    return NU(c,k) if c<3 else WP(k)
def WV(c: Nat, a: Nat, b: Nat) -> Real:
    return OV(a,b)*cou(PW(a,b),sum((PC(a,b,k)-WN(c,k))**2 for k in range(3)))
def WR(c: Nat) -> Real:
    return sqrt(sum((WP(k)-NU(c,k))**2 for k in range(3)))
assert all(0<WR(c) for c in range(3))  # wdist
assert show(sum(WT(a,b)*(KE(oW()+a,oW()+b)-(WV(3,oW()+a,oW()+b)+sum(ZN(c)*WV(c,oW()+a,oW()+b) for c in range(3)))) for a in range(nW()) for b in range(nW()))+sum((WT(a,b)*WT(c,d)-WD(0,a,d)*WD(0,b,c)-WD(1,a,d)*WD(1,b,c))*WE(max(WI(a,b),WI(c,d)),min(WI(a,b),WI(c,d))) for a in range(nW()) for b in range(nW()) for c in range(nW()) for d in range(nW()))/2+(Enn+sum(ZN(c)/WR(c) for c in range(3))))<Ehi()  # up
assert -168.1237<=Elo() and Ehi()<=-157.4687  # num
```

## Proof

Comments that start with `-->` or `/->` are Lean's own output: what is new in the first goal and its hypotheses before the next tactic, apart from very long entries. In them, … is a subterm that hasn't changed since that goal or hypothesis was last shown.

```lean
-- Left out here: 49 repetitive declarations (pos, wpos, g0pos, …, up).
theorem Facts.num (h : Facts) : (((-(168.1237 : ℝ)) ≤ (Numerics.«Elo»)) ∧ ((Numerics.«Ehi») ≤ (-(157.4687 : ℝ)))) := h.2.2.2.2.2.2.2.2.2.2.2.2.2.2.2.2.2.2.2.2.2.2.2.2.2.2.2.2.2.2.2.2.2.2.2.2.2.2.2.2.2.2.2.2.2.2.2.2.2.1

/-! ## Base -/
noncomputable section
open MeasureTheory Finset Real Filter Topology Numerics
set_option maxHeartbeats 400000
namespace LiO
section
variable {E F : Type} [NormedAddCommGroup E] [NormedAddCommGroup F] {f g : E → ℝ}
def Pol (f : E → ℝ) : Prop := Continuous f ∧ ∃ (k : ℕ) (C : ℝ), ∀ x, |f x| ≤ C * (1+‖x‖)^k
def Dec (f : E → ℝ) : Prop := Continuous f ∧ ∀ k : ℕ, ∃ C, ∀ x, (1+‖x‖)^k * |f x| ≤ C
lemma Pol.bdd (h : Continuous f) (C : ℝ) (hb : ∀ x, |f x| ≤ C) : Pol f := ⟨h, 0, C, by simpa using hb⟩
lemma Pol.const (c : ℝ) : Pol (fun _ : E => c) := .bdd continuous_const _ fun _ => le_rfl
lemma Pol.mul (hf : Pol f) (hg : Pol g) : Pol fun x => f x * g x := …  -- left out, as it's much like another proof
lemma Pol.add (hf : Pol f) (hg : Pol g) : Pol fun x => f x + g x := by
  obtain ⟨a, k, C, h⟩ := hf; obtain ⟨b, l, D, i⟩ := hg
  refine ⟨a.add b, k+l, |C| + |D|, fun x => (abs_add_le _ _).trans ((add_le_add (h x) (i x)).trans ?_)⟩
  rw [add_mul]
  gcongr <;> first | exact le_abs_self _ | simp
lemma Pol.cm (hf : Pol f) (c : ℝ) : Pol fun x => c * f x := (Pol.const c).mul hf
lemma Pol.sub (hf : Pol f) (hg : Pol g) : Pol fun x => f x - g x := by
  simpa [sub_eq_add_neg] using hf.add (hg.cm (-1))
lemma Pol.sq (hf : Pol f) : Pol fun x => f x ^ 2 := by simpa [pow_two] using hf.mul hf
lemma Pol.sum {ι : Type} (s : Finset ι) {f : ι → E → ℝ} (h : ∀ i, Pol (f i)) : Pol fun x => ∑ i ∈ s, f i x := by
  classical
  induction s using Finset.induction with
  --> ⊢ Pol fun x => ∑ i ∈ ∅, f i x
  | empty => simpa using Pol.const 0
  --> a : ι;  ha : a ∉ s;  ih : Pol fun x => ∑ i ∈ s, f i x  ⊢ Pol fun x => ∑ i ∈ insert a s, f i x
  | insert a s ha ih => simpa [sum_insert ha] using (h a).add ih
lemma Dec.bdd (h : Dec f) : ∃ C, ∀ x, |f x| ≤ C := by simpa using h.2 0
lemma Dec.pol (h : Dec f) : Pol f := let ⟨C, c⟩ := h.bdd; .bdd h.1 C c
lemma Pol.dec (hf : Pol f) (hg : Dec g) : Dec fun x => f x * g x := by
  obtain ⟨a, k, C, h⟩ := hf
  refine ⟨a.mul hg.1, fun l => ?_⟩
  obtain ⟨D, d⟩ := hg.2 (k+l)
  refine ⟨|C| * D, fun x => ?_⟩
  have : |f x| ≤ |C| * (1+‖x‖)^k := (h x).trans (by gcongr; exact le_abs_self _)
  calc _ ≤ (1+‖x‖)^l * (|C| * (1+‖x‖)^k * |g x|) := by rw [abs_mul]; gcongr
    _ = |C| * ((1+‖x‖)^(k+l) * |g x|) := by ring
    _ ≤ _ := by gcongr; exact d x
lemma Dec.mul (hf : Dec f) (hg : Dec g) : Dec fun x => f x * g x := hf.pol.dec hg
lemma Dec.mp (hf : Dec f) (hg : Pol g) : Dec fun x => f x * g x := by simpa [mul_comm] using hg.dec hf
lemma Dec.sq (hf : Dec f) : Dec fun x => f x ^ 2 := by simpa [pow_two] using hf.mul hf
lemma Dec.cm (hf : Dec f) (c : ℝ) : Dec fun x => c * f x := (Pol.const c).dec hf
lemma Dec.add (hf : Dec f) (hg : Dec g) : Dec fun x => f x + g x := by
  refine ⟨hf.1.add hg.1, fun k => ?_⟩
  obtain ⟨C, c⟩ := hf.2 k; obtain ⟨D, d⟩ := hg.2 k
  refine ⟨C+D, fun x => le_trans ?_ (add_le_add (c x) (d x))⟩
  rw [← mul_add]; gcongr; exact abs_add_le _ _
lemma Dec.sub (hf : Dec f) (hg : Dec g) : Dec fun x => f x - g x := by
  simpa [sub_eq_add_neg] using hf.add (hg.cm (-1))
lemma Dec.sum {ι : Type} (s : Finset ι) {f : ι → E → ℝ} (h : ∀ i, Dec (f i)) : Dec fun x => ∑ i ∈ s, f i x := …  -- left out, as it's much like another proof
lemma Dec.comp (hf : Dec f) {u : F → E} (c : Continuous u) (h : ∀ x, ‖x‖ ≤ ‖u x‖) : Dec fun x => f (u x) :=
  ⟨hf.1.comp c, fun k => let ⟨C, d⟩ := hf.2 k; ⟨C, fun x => le_trans (by gcongr; exact h x) (d (u x))⟩⟩
lemma Dec.pcomp (hf : Dec f) {u : F → E} (c : Continuous u) : Pol fun x => f (u x) :=
  let ⟨C, d⟩ := hf.bdd; .bdd (hf.1.comp c) C fun _ => d _
lemma Dec.cpt (c : Continuous f) (h : HasCompactSupport f) : Dec f := by
  refine ⟨c, fun k => ?_⟩
  obtain ⟨C, d⟩ := Continuous.bounded_above_of_compact_support (f := fun x => (1+‖x‖)^k * |f x|) (by fun_prop) (h.abs.mul_left)
  exact ⟨C, fun x => (le_abs_self _).trans (d x)⟩
variable [NormedSpace ℝ E] [FiniteDimensional ℝ E] [MeasurableSpace E] [BorelSpace E] {μ : Measure E} [μ.IsAddHaarMeasure]
lemma Dec.int (h : Dec f) : Integrable f μ := …  -- left out, as it's much like another proof
end
section
variable {X : Type} [MeasurableSpace X] {μ : Measure X} {f g : X → ℝ} {a b : ℝ}
/-- `f` is integrable with integral `a`. -/
def HI (μ : Measure X) (f : X → ℝ) (a : ℝ) : Prop := Integrable f μ ∧ ∫ x, f x ∂μ = a
lemma HI.of (h : Integrable f μ) : HI μ f (∫ x, f x ∂μ) := ⟨h, rfl⟩
lemma HI.add (h : HI μ f a) (i : HI μ g b) : HI μ (fun x => f x + g x) (a+b) :=
  ⟨h.1.add i.1, by rw [integral_add h.1 i.1, h.2, i.2]⟩
lemma HI.sub (h : HI μ f a) (i : HI μ g b) : HI μ (fun x => f x - g x) (a-b) :=
  ⟨h.1.sub i.1, by rw [integral_sub h.1 i.1, h.2, i.2]⟩
lemma HI.cm (h : HI μ f a) (c : ℝ) : HI μ (fun x => c * f x) (c*a) :=
  ⟨h.1.const_mul c, by rw [integral_const_mul, h.2]⟩
lemma HI.sum' {ι : Type} (s : Finset ι) {f : ι → X → ℝ} {a : ι → ℝ} (h : ∀ i ∈ s, HI μ (f i) (a i)) :
    HI μ (fun x => ∑ i ∈ s, f i x) (∑ i ∈ s, a i) := …  -- left out, as it's much like another proof
lemma HI.sum {ι : Type} (s : Finset ι) {f : ι → X → ℝ} {a : ι → ℝ} (h : ∀ i, HI μ (f i) (a i)) :
    HI μ (fun x => ∑ i ∈ s, f i x) (∑ i ∈ s, a i) := .sum' s fun i _ => h i
lemma HI.fn (h : HI μ f a) (e : ∀ x, g x = f x) : HI μ g a := by rwa [funext e]
lemma HI.to (h : HI μ f a) (e : ∀ x, g x = f x) (v : b = a) : HI μ g b := v ▸ h.fn e
lemma HI.le (h : HI μ f a) (i : HI μ g b) (e : ∀ x, f x ≤ g x) : a ≤ b := h.2 ▸ i.2 ▸ integral_mono h.1 i.1 e
lemma HI.lae (h : HI μ f a) (i : HI μ g b) (e : ∀ᵐ x ∂μ, f x ≤ g x) : a ≤ b := h.2 ▸ i.2 ▸ integral_mono_ae h.1 i.1 e
lemma HI.pos (h : HI μ f a) (e : ∀ x, 0 ≤ f x) : 0 ≤ a := h.2 ▸ integral_nonneg e
lemma HI.eq (h : HI μ f a) (i : HI μ g b) (e : ∀ x, f x = g x) : a = b := h.2.symm.trans (i.fn e).2
end
def lc {X : Type} (n : ℕ) (c : ℕ → ℝ) (g : ℕ → X → ℝ) (x : X) : ℝ := ∑ i ∈ range n, c i * g i x
def bf (n m : ℕ) (M : ℕ → ℕ → ℝ) (x y : ℕ → ℝ) : ℝ := ∑ i ∈ range n, ∑ j ∈ range m, x i * M i j * y j
def ip {X : Type} [MeasureSpace X] (f g : X → ℝ) : ℝ := ∫ x, f x * g x
lemma ip_comm {X : Type} [MeasureSpace X] (f g : X → ℝ) : ip f g = ip g f := by simp [ip, mul_comm]
lemma ip_pos {X : Type} [MeasureSpace X] (f : X → ℝ) : 0 ≤ ip f f := integral_nonneg fun _ => mul_self_nonneg _
macro "scong" : tactic => `(tactic| repeat (refine Finset.sum_congr rfl fun _ _ => ?_))
macro "sring" : tactic => `(tactic| (scong; try ring))
lemma HI.bf {X : Type} [MeasurableSpace X] {μ : Measure X} {W : X → ℝ} {f g : ℕ → X → ℝ} {M : ℕ → ℕ → ℝ}
    (h : ∀ i j, HI μ (fun x => W x * (f i x * g j x)) (M i j)) (n m c d) :
    HI μ (fun x => W x * (lc n c f x * lc m d g x)) (bf n m M c d) :=
  (HI.sum (range n) fun i => HI.sum (range m) fun j => (h i j).cm (c i * d j)).to
    (fun x => by rw [lc, lc, sum_mul_sum]; simp only [mul_sum]; sring) (by unfold LiO.bf; /-> ⊢ ∑ i ∈ range n, ∑ j ∈ range m, c i * M i j * d j = ∑ i ∈ range n, ∑ i_1 ∈ range m, c i * d i_1 * M i i_1 -/ sring)
section
variable {E : Type} [NormedAddCommGroup E] {f g : E → ℝ} {u v : ℕ → E → ℝ}
lemma Dec.lc (h : ∀ i, Dec (u i)) (n c) : Dec (lc n c u) := Dec.sum _ fun i => (h i).cm _
variable [NormedSpace ℝ E] [FiniteDimensional ℝ E] [MeasureSpace E] [BorelSpace E] [(volume : Measure E).IsAddHaarMeasure]
lemma Dec.hi (h : Dec f) : HI volume f (∫ x, f x) := .of h.int
lemma Dec.ip (h : Dec f) (i : Dec g) : HI volume (fun x => f x * g x) (ip f g) := (h.mul i).hi
lemma ip_lc (h : ∀ i, Dec (u i)) (i : Dec g) (n c) : ip (lc n c u) g = ∑ a ∈ range n, c a * ip (u a) g :=
  ((HI.sum (range n) fun a => ((h a).ip i).cm (c a)).fn fun x => by simp only [lc, sum_mul, mul_assoc]).2
lemma ip_lc' (h : ∀ i, Dec (u i)) (i : Dec g) (n c) : ip g (lc n c u) = ∑ a ∈ range n, c a * ip g (u a) := by
  simp only [ip_comm g, ip_lc h i]
lemma ip_lc2 (h : ∀ i, Dec (u i)) (k : ∀ i, Dec (v i)) (n m c d) : ip (lc n c u) (lc m d v) = bf n m (fun a b => ip (u a) (v b)) c d := by
  simp only [ip_lc h (Dec.lc k _ _), ip_lc' k (h _), bf, mul_sum]; /-> ⊢ ∑ x ∈ range n, ∑ i ∈ range m, c x * (d i * ip (u x) (v i)) = ∑ x ∈ range n, ∑ x_1 ∈ range m, c x * ip (u x) (v x_1) * d x_1 -/ sring
end
def ek (k : Fin 3) : Space := EuclideanSpace.single k 1
def pd (k : Fin 3) (f : Space → ℝ) (x : Space) : ℝ := deriv (fun t : ℝ => f (x + t • ek k)) 0
def HG (f : Space → ℝ) (g : Fin 3 → Space → ℝ) : Prop := ∀ k x, HasDerivAt (fun t : ℝ => f (x + t • ek k)) (g k x) 0
def dd (x y : Space) : ℝ := ∑ k, (x k - y k)^2
def pt (f : ℕ → ℝ) : Space := WithLp.toLp 2 fun k => f k
@[simp] lemma pt_ap (f k) : pt f k = f k := rfl
lemma dd_pt (f g) : dd (pt f) (pt g) = ∑ k ∈ range 3, (f k - g k)^2 := by rw [sum_range]; rfl
lemma dd_eq (x y) : dd x y = ‖x-y‖^2 := by simp [dd, EuclideanSpace.norm_sq_eq]
lemma dd_pos (x y) : 0 ≤ dd x y := by rw [dd_eq]; positivity
lemma dd_comm (x y) : dd x y = dd y x := by simp only [dd_eq, norm_sub_rev]
@[simp] lemma dd_self (x) : dd x x = 0 := by simp [dd]
lemma Pol.co (k) (c : ℝ) : Pol fun x : Space => x k - c :=
  Pol.sub ⟨by fun_prop, 1, 1, fun x => by have := PiLp.norm_apply_le x k; simp at this ⊢; linarith⟩ (.const c)
lemma Pol.dd (A) : Pol fun x => dd x A := Pol.sum _ fun k => (Pol.co k _).sq
section
variable {f g : Space → ℝ} {f' g' : Fin 3 → Space → ℝ}
lemma HG.to (h : HG f f') (e : ∀ k x, g' k x = f' k x) : HG f g' := fun k x => e k x ▸ h k x
lemma HG.pd (h : HG f f') (k) : pd k f = f' k := funext fun x => (h k x).deriv
lemma HG.const (c : ℝ) : HG (fun _ => c) fun _ _ => 0 := fun _ _ => hasDerivAt_const _ _
lemma HG.add (h : HG f f') (i : HG g g') : HG (fun x => f x + g x) fun k x => f' k x + g' k x := fun k x => (h k x).add (i k x)
lemma HG.sub (h : HG f f') (i : HG g g') : HG (fun x => f x - g x) fun k x => f' k x - g' k x := fun k x => (h k x).sub (i k x)
lemma HG.cm (h : HG f f') (c : ℝ) : HG (fun x => c * f x) fun k x => c * f' k x := fun k x => (h k x).const_mul c
lemma HG.mul (h : HG f f') (i : HG g g') : HG (fun x => f x * g x) fun k x => f' k x * g x + f x * g' k x :=
  fun k x => ((h k x).fun_mul (i k x)).congr_deriv (by simp)
lemma HG.sum {ι : Type} (s : Finset ι) {f : ι → Space → ℝ} {f' : ι → Fin 3 → Space → ℝ} (h : ∀ i, HG (f i) (f' i)) :
    HG (fun x => ∑ i ∈ s, f i x) fun k x => ∑ i ∈ s, f' i k x := fun k x => HasDerivAt.fun_sum fun i _ => h i k x
lemma HG.co (j) (c : ℝ) : HG (fun x => x j - c) fun k _ => if j = k then 1 else 0 := fun k x =>
  ((((hasDerivAt_id (0:ℝ)).mul_const (ek k j)).const_add (x j)).sub_const c).congr_deriv (by simp [ek])
lemma HG.dd (A) : HG (fun x => dd x A) fun k x => 2 * (x k - A k) := by
  simp only [LiO.dd, pow_two]
  --> ⊢ HG (fun x => ∑ x_1, (x.ofLp x_1 - A.ofLp x_1) * (x.ofLp x_1 - A.ofLp x_1)) …
  exact (HG.sum univ fun j => (HG.co j (A j)).mul (HG.co j (A j))).to fun k x => by simp [sum_add_distrib]; /-> k : Fin 3;  x : Space  ⊢ 2 * (x.ofLp k - A.ofLp k) = x.ofLp k - A.ofLp k + (x.ofLp k - A.ofLp k) -/ ring
lemma HG.rad {F F' : ℝ → ℝ} (h : ∀ s, 0 ≤ s → HasDerivAt F (F' s) s) (A) :
    HG (fun x => F (LiO.dd x A)) fun k x => F' (LiO.dd x A) * (2 * (x k - A k)) :=
  fun k x => HasDerivAt.comp_of_eq (0:ℝ) (h _ (dd_pos x A)) (HG.dd A k x) (by simp)
lemma HG.ibp (h : HG f f') (d : Dec f) (k) (e : Dec (f' k)) : HI volume (f' k) 0 := by
  refine ⟨e.int, ?_⟩
  --> ⊢ ∫ (x : Space), f' k x = 0
  have := integral_bilinear_hasLineDerivAt_right_eq_neg_left_of_integrable (μ := volume) (f := fun _ : Space => (1:ℝ)) (f' := fun _ => 0) (g := f) (g' := f' k) (v := ek k) (B := ContinuousLinearMap.mul ℝ ℝ)
    (by simp) (by simpa using e.int) (by simpa using d.int) (by intros; exact hasDerivAt_const _ _) (by intros; /-> x✝ : Space;  a✝ : x✝ ∈ tsupport fun x => 1  ⊢ HasLineDerivAt ℝ f (f' k x✝) x✝ (ek k) -/ exact h k _)
  --> this : ∫ (x : Space), ((ContinuousLinearMap.mul ℝ ℝ) 1) (f' k x) = -∫ (x : Space), ((ContinuousLinearMap.mul ℝ ℝ) 0) (f x)
  simpa using this
structure Nice (f : Space → ℝ) : Prop where
  d : Dec f
  g : HG f fun k => pd k f
  p : ∀ k, Dec (pd k f)
lemma HG.nice (h : HG f f') (d : Dec f) (e : ∀ k, Dec (f' k)) : Nice f := ⟨d, by simpa only [h.pd] using h, by simpa only [h.pd] using e⟩
lemma Nice.sub (h : Nice f) (i : Nice g) : Nice fun x => f x - g x := (h.g.sub i.g).nice (h.d.sub i.d) fun k => (h.p k).sub (i.p k)
lemma pd_lc {u : ℕ → Space → ℝ} (h : ∀ i, Nice (u i)) (n c k) : pd k (lc n c u) = lc n c fun i => pd k (u i) :=
  (HG.sum (range n) fun i => (h i).g.cm (c i)).pd k
lemma Nice.lc {u : ℕ → Space → ℝ} (h : ∀ i, Nice (u i)) (n c) : Nice (lc n c u) :=
  (HG.sum (range n) fun i => (h i).g.cm (c i)).nice (Dec.lc (fun i => (h i).d) _ _) fun k => Dec.lc (fun i => (h i).p k) _ _
def kin (f g : Space → ℝ) : ℝ := 1/2 * ∑ k, ip (pd k f) (pd k g)
def NN (a b : ℝ) (f g : Space → ℝ) : ℝ := a * kin f g + b * ip f g
lemma Nice.kin (h : Nice f) (i : Nice g) : HI volume (fun x => 1/2 * ∑ k, pd k f x * pd k g x) (kin f g) :=
  (HI.sum _ fun k => (h.p k).ip (i.p k)).cm _
lemma Nice.NN (h : Nice f) (i : Nice g) (a b) : HI volume (fun x => a * (1/2 * ∑ k, pd k f x * pd k g x) + b * (f x * g x)) (NN a b f g) :=
  ((h.kin i).cm a).add ((h.d.ip i.d).cm b)
lemma NN_comm (a b f g) : NN a b f g = NN a b g f := by simp only [NN, kin, ip_comm]
lemma NN_lc {u : ℕ → Space → ℝ} (h : ∀ i, Nice (u i)) (i : Nice g) (a b n c) : NN a b (lc n c u) g = ∑ j ∈ range n, c j * NN a b (u j) g := by
  simp only [NN, kin, pd_lc h, ip_lc (fun j => (h j).d) i.d, ip_lc (fun j => (h j).p _) (i.p _), Fin.sum_univ_three, ← sum_add_distrib, mul_sum]
  --> ⊢ ∑ x ∈ range n, (a * (1 / 2 * (c x * ip (pd 0 (u x)) (pd 0 g) + c x * ip (pd 1 (u x)) (pd 1 g) + c x * ip (pd 2 (u x)) (pd 2 g))) + b * (c x * ip (u x) g)) = ∑ x ∈ range n, c x * (a * (1 / 2 * (ip (pd 0 (u x)) (pd 0 g) + ip (pd 1 (u x)) (pd 1 g) + ip (pd 2 (u x)) (pd 2 g))) + b * ip (u x) g)
  sring
lemma NN_lc2 {u v : ℕ → Space → ℝ} (h : ∀ i, Nice (u i)) (k : ∀ i, Nice (v i)) (a b n m c d) :
    NN a b (lc n c u) (lc m d v) = bf n m (fun i j => NN a b (u i) (v j)) c d := by
  rw [NN_lc h (Nice.lc k _ _)]; refine sum_congr rfl fun i _ => ?_
  --> i : ℕ;  x✝ : i ∈ range n
  --> ⊢ c i * NN a b (u i) (lc m d v) = ∑ j ∈ range m, c i * (fun i j => NN a b (u i) (v j)) i j * d j
  rw [NN_comm, NN_lc k (h i), mul_sum]; scong; rw [NN_comm]; /-> x✝ : x✝¹ ∈ range m  ⊢ c i * (d x✝¹ * NN a b (u i) (v x✝¹)) = c i * (fun i j => NN a b (u i) (v j)) i x✝¹ * d x✝¹ -/ ring
lemma NN_sub (h : Nice f) (i : Nice g) (a b) : NN a b (fun x => f x - g x) (fun x => f x - g x) = NN a b f f - 2 * NN a b g f + NN a b g g :=
  ((h.sub i).NN (h.sub i) a b).eq (((h.NN h a b).sub ((i.NN h a b).cm 2)).add (i.NN i a b)) fun x => by
    --> ⊢ a * (1 / 2 * ∑ k, pd k (fun x => f x - g x) x * pd k (fun x => f x - g x) x) + b * ((f x - g x) * (f x - g x)) = a * (1 / 2 * ∑ k, pd k f x * pd k f x) + b * (f x * f x) - 2 * (a * (1 / 2 * ∑ k, pd k g x * pd k f x) + b * (g x * f x)) + (a * (1 / 2 * ∑ k, pd k g x * pd k g x) + b * (g x * g x))
    simp only [(h.g.sub i.g).pd, Fin.sum_univ_three]; ring
end
lemma hi_prod {f : Fin 3 → ℝ → ℝ} {a : Fin 3 → ℝ} (h : ∀ k, HI volume (f k) (a k)) : HI volume (fun x : Space => ∏ k, f k (x k)) (∏ k, a k) := by
  have m := PiLp.volume_preserving_toLp (Fin 3)
  have e := (MeasurableEquiv.toLp 2 (Fin 3 → ℝ)).measurableEmbedding
  refine ⟨(m.integrable_comp_emb e).1 (Integrable.fintype_prod fun k => (h k).1), ?_⟩
  rw [← m.integral_comp e]
  exact (integral_fintype_prod_volume_eq_prod f).trans (prod_congr rfl fun k _ => (h k).2)
def G (t : ℝ) (A x : Space) : ℝ := nd t (dd x A)
def mid (t u : ℝ) (A B : Space) : Space := WithLp.toLp 2 fun k => (u * A k + t * B k) / (t+u)
lemma mid_pt (t u f g) : mid t u (pt f) (pt g) = pt fun k => (u * f k + t * g k) / (t+u) := rfl
variable {t u : ℝ}
lemma nd_eq (t s) : nd t s = nd t 0 * exp (-(1/t*s)) := by simp [nd]; rw [div_eq_inv_mul]; congr 2; /-> ⊢ -s / t = -(t⁻¹ * s) -/ ring
lemma nd_pos (h : 0 < t) (s) : 0 < nd t s := by unfold nd; positivity
lemma nd_nn (t s) : 0 ≤ nd t s := by unfold nd; positivity
lemma nd_anti (h : 0 < t) {s r} (l : s ≤ r) : nd t r ≤ nd t s := by unfold nd; gcongr
lemma G_prod (t A x) : G t A x = ∏ k, n1 t (x k - A k) := by
  simp only [G, nd, n1, dd, prod_div_distrib, ← exp_sum, ← sum_div]; /-> ⊢ rexp ((-∑ x_1, (x.ofLp x_1 - A.ofLp x_1) ^ 2) / t) / √(π * t) ^ 3 = rexp ((∑ i, -(x.ofLp i - A.ofLp i) ^ 2) / t) / ∏ x, √(π * t) -/ simp
lemma n1_hi (h : 0 < t) (a : ℝ) : HI volume (fun x => n1 t (x-a)) 1 := by
  have : ∫ x, n1 t (x-a) = 1 := by
    rw [integral_sub_right_eq_self (n1 t)]
    --> ⊢ ∫ (x : ℝ), n1 t x ∂volume = 1
    simp only [n1, integral_div, show ∀ x : ℝ, -x^2/t = -(1/t) * x^2 from fun x => by ring, integral_gaussian]
    --> ⊢ √(π / (1 / t)) / √(π * t) = 1
    rw [show π/(1/t) = π*t by simp]; /-> ⊢ √(π * t) / √(π * t) = 1 -/ exact div_self (by positivity)
  exact ⟨integrable_of_integral_eq_one this, this⟩
lemma G_hi (h : 0 < t) (A) : HI volume (G t A) 1 := (hi_prod fun k => n1_hi h (A k)).to (G_prod t A) (by simp)
lemma G_mul (h : 0 < t) (i : 0 < u) (A B x) : G t A x * G u B x = nd (t+u) (dd A B) * G (t*u/(t+u)) (mid t u A B) x := by
  simp only [G, nd, div_mul_div_comm, ← exp_add, ← mul_pow]
  rw [← sqrt_mul (by positivity), ← sqrt_mul (by positivity)]
  congr 2
  · simp only [dd, mid, Fin.sum_univ_three]; field_simp; ring
  · congr 1; field_simp
lemma G_dec (h : 0 < t) (A) : Dec (G t A) := by
  refine ⟨by unfold G nd dd; fun_prop, fun k => ⟨exp (k*‖A‖+k^2*t/4) / √(π*t)^3, fun x => ?_⟩⟩
  --> k : ℕ;  x : Space  ⊢ (1 + ‖x‖) ^ k * |G t A x| ≤ rexp (↑k * ‖A‖ + ↑k ^ 2 * t / 4) / √(π * t) ^ 3
  rw [G, abs_of_pos (nd_pos h _), nd, ← mul_div_assoc]
  --> ⊢ (1 + ‖x‖) ^ k * rexp (-dd x A / t) / √(π * t) ^ 3 ≤ rexp (↑k * ‖A‖ + ↑k ^ 2 * t / 4) / √(π * t) ^ 3
  gcongr
  --> ⊢ (1 + ‖x‖) ^ k * rexp (-dd x A / t) ≤ rexp (↑k * ‖A‖ + ↑k ^ 2 * t / 4)
  calc _ ≤ exp (‖A‖+‖x-A‖)^k * exp (-dd x A/t) := by gcongr; /-> ⊢ 1 + ‖x‖ ≤ rexp (‖A‖ + ‖x - A‖) -/ linarith [add_one_le_exp (‖A‖+‖x-A‖), norm_le_insert' x A]
    _ ≤ _ := by
      rw [← exp_nat_mul, ← exp_add, dd_eq, exp_le_exp]
      --> ⊢ ↑k * (‖A‖ + ‖x - A‖) + -‖x - A‖ ^ 2 / t ≤ ↑k * ‖A‖ + ↑k ^ 2 * t / 4
      have : 0 ≤ (‖x-A‖-k*t/2)^2/t := by positivity
      have e : (‖x-A‖-k*t/2)^2/t = -(-‖x-A‖^2/t) - k*‖x-A‖ + k^2*t/4 := by field_simp; /-> ⊢ (‖x - A‖ * 2 - ↑k * t) ^ 2 * 4 = 2 ^ 2 * (‖x - A‖ * (‖x - A‖ - ↑k * t) * 4 + ↑k ^ 2 * t ^ 2) -/ ring
      linarith
lemma nd_der (t s) : HasDerivAt (nd t) (-(1/t) * nd t s) s :=
  ((((hasDerivAt_id' s).fun_neg.div_const t).exp).div_const (√(π*t)^3)).congr_deriv (by unfold nd; /-> ⊢ rexp (-s / t) * (-1 / t) / √(π * t) ^ 3 = -(1 / t) * (rexp (-s / t) / √(π * t) ^ 3) -/ ring)
lemma G_hg (t A) : HG (G t A) fun k x => -2/t * (x k - A k) * G t A x := (HG.rad (fun s _ => nd_der t s) A).to fun k x => by unfold G; /-> ⊢ -2 / t * (x.ofLp k - A.ofLp k) * nd t (dd x A) = -(1 / t) * nd t (dd x A) * (2 * (x.ofLp k - A.ofLp k)) -/ ring
lemma G_nice (h : 0 < t) (A) : Nice (G t A) := (G_hg t A).nice (G_dec h A) fun k => ((Pol.co k _).cm _).dec (G_dec h A)
lemma G_ov (h : 0 < t) (i : 0 < u) (A B) : HI volume (fun x => G t A x * G u B x) (nd (t+u) (dd A B)) :=
  ((G_hi (by positivity) _).cm _).to (G_mul h i A B) (by simp)
lemma G_mom (h : 0 < t) (Q k) (a b : ℝ) : HI volume (fun x => (x k - a) * (x k - b) * G t Q x) (t/2 + (Q k - a) * (Q k - b)) := by
  have := ((HG.co k (a+b-Q k)).mul (G_hg t Q)).ibp ((Pol.co _ _).dec (G_dec h Q)) k
    (((G_dec h Q).cm _).add ((Pol.co _ _).dec (((Pol.co k _).cm _).dec (G_dec h Q))))
  --> this : HI volume (fun x => (if k = k then 1 else 0) * G t Q x + (x.ofLp k - (a + b - Q.ofLp k)) * (-2 / t * (x.ofLp k - Q.ofLp k) * G t Q x)) 0
  exact ((this.cm (-t/2)).add ((G_hi h Q).cm (t/2 + (Q k - a) * (Q k - b)))).to (fun x => by simp only [if_true]; field_simp; ring) (by ring)
lemma G_kin (h : 0 < t) (i : 0 < u) (A B) : kin (G t A) (G u B) = nd (t+u) (dd A B) * (3/(t+u) - 2*dd A B/(t+u)^2) := by
  have e (k) : ip (pd k (G t A)) (pd k (G u B)) = _ :=
    (((G_mom (t := t*u/(t+u)) (by positivity) (mid t u A B) k (A k) (B k)).cm (4/t/u*nd (t+u) (dd A B))).fn fun x => by
      --> k : Fin 3;  x : Space
      --> ⊢ pd k (G t A) x * pd k (G u B) x = 4 / t / u * nd (t + u) (dd A B) * ((x.ofLp k - A.ofLp k) * (x.ofLp k - B.ofLp k) * G (t * u / (t + u)) (mid t u A B) x)
      simp only [(G_hg _ _).pd]; linear_combination 4/t/u*(x k-A k)*(x k-B k)*G_mul h i A B x).2
  --> e : ∀ (k : Fin 3), ip (pd k (G t A)) (pd k (G u B)) = 4 / t / u * nd (t + u) (dd A B) * (t * u / (t + u) / 2 + ((mid t u A B).ofLp k - A.ofLp k) * ((mid t u A B).ofLp k - B.ofLp k))
  simp only [kin, e]; generalize nd _ _ = z
  --> z : ℝ
  --> ⊢ 1 / 2 * ∑ x, 4 / t / u * z * (t * u / (t + u) / 2 + ((mid t u A B).ofLp x - A.ofLp x) * ((mid t u A B).ofLp x - B.ofLp x)) = z * …
  simp only [dd, mid, Fin.sum_univ_three]; field_simp; ring
end LiO
end

/-! ## Lin -/
noncomputable section
open MeasureTheory Finset Real Filter Topology Numerics
set_option maxHeartbeats 400000
namespace LiO
def lin (n : ℕ) (c x : ℕ → ℝ) : ℝ := ∑ i ∈ range n, c i * x i
section
variable (n m : ℕ) (A B : ℕ → ℕ → ℝ) (u v x y : ℕ → ℝ) (c : ℝ)
lemma bf_add : bf n m (fun i j => A i j + B i j) x y = bf n m A x y + bf n m B x y := by simp only [bf, ← sum_add_distrib]; sring
lemma bf_sub : bf n m (fun i j => A i j - B i j) x y = bf n m A x y - bf n m B x y := by simp only [bf, ← sum_sub_distrib]; sring
lemma bf_cm : bf n m (fun i j => c * A i j) x y = c * bf n m A x y := by simp only [bf, mul_sum]; sring
lemma bf_sum (s : Finset ℕ) (A : ℕ → ℕ → ℕ → ℝ) : bf n m (fun i j => ∑ a ∈ s, A a i j) x y = ∑ a ∈ s, bf n m (fun i j => A a i j) x y := by
  simp only [bf, mul_sum, sum_mul]; rw [sum_comm (s := s)]; /-> ⊢ ∑ x_1 ∈ range n, ∑ x_2 ∈ range m, ∑ i ∈ s, x x_1 * A i x_1 x_2 * y x_2 = ∑ y_1 ∈ range n, ∑ x_1 ∈ s, ∑ x_2 ∈ range m, x y_1 * A x_1 y_1 x_2 * y x_2 -/ exact sum_congr rfl fun _ _ => sum_comm
lemma bf_one : bf n m (fun i j => u i * v j) x y = lin n u x * lin m v y := by rw [bf, lin, lin, sum_mul_sum]; /-> ⊢ ∑ i ∈ range n, ∑ j ∈ range m, x i * (u i * v j) * y j = ∑ i ∈ range n, ∑ j ∈ range m, u i * x i * (v j * y j) -/ sring
lemma bf_lin : bf n m A x y = ∑ i ∈ range n, x i * lin m (A i) y := by simp only [bf, lin, mul_sum]; sring
lemma bf_tr : bf n m A x y = bf m n (fun i j => A j i) y x := by rw [bf, sum_comm, bf]; sring
lemma bf_diag : bf n n (fun i j => if i = j then u i else 0) x x = ∑ i ∈ range n, u i * x i ^ 2 :=
  sum_congr rfl fun i h => by simp only [mul_ite, ite_mul, mul_zero, zero_mul, sum_ite_eq, if_pos h]; ring
lemma lin_add : lin n (fun i => u i + v i) x = lin n u x + lin n v x := by simp only [lin, ← sum_add_distrib]; sring
lemma lin_sub : lin n (fun i => u i - v i) x = lin n u x - lin n v x := by simp only [lin, ← sum_sub_distrib]; sring
lemma lin_cm : lin n (fun i => c * u i) x = c * lin n u x := by simp only [lin, mul_sum]; sring
lemma lin_sum (s : Finset ℕ) : lin n (fun i => ∑ a ∈ s, A a i) x = ∑ a ∈ s, lin n (fun i => A a i) x := by simp only [lin, sum_mul]; /-> ⊢ ∑ x_1 ∈ range n, ∑ i ∈ s, A i x_1 * x x_1 = ∑ a ∈ s, ∑ x_1 ∈ range n, A a x_1 * x x_1 -/ exact sum_comm
lemma lin_comm : lin n u x = lin n x u := by unfold lin; sring
variable {n m A B u v x y}
lemma rcongr (h : ∀ i < n, u i = v i) : ∑ i ∈ range n, u i = ∑ i ∈ range n, v i := sum_congr rfl fun i k => h i (mem_range.1 k)
lemma rle (h : ∀ i < n, u i ≤ v i) : ∑ i ∈ range n, u i ≤ ∑ i ∈ range n, v i := sum_le_sum fun i k => h i (mem_range.1 k)
lemma bf_congr (h : ∀ i < n, ∀ j < m, A i j = B i j) : bf n m A x y = bf n m B x y := rcongr fun i a => rcongr fun j b => by rw [h i a j b]
lemma bf_tri (h : ∀ i < n, ∀ j < n, A i j = A j i) : bf n n (fun i j => if j < i then 2 * A i j else if j = i then A i j else 0) x x = bf n n A x x := by
  refine mul_left_cancel₀ two_ne_zero ?_
  --> ⊢ 2 * bf n n (fun i j => if j < i then 2 * A i j else if j = i then A i j else 0) x x = 2 * bf n n A x x
  rw [two_mul]; nth_rw 2 [bf_tr]; rw [← bf_add, ← bf_cm]
  --> ⊢ bf n n (fun i j => (if j < i then 2 * A i j else if j = i then A i j else 0) + if i < j then 2 * A j i else if i = j then A j i else 0) x x = bf n n (fun i j => 2 * A i j) x x
  refine bf_congr fun i a j b => ?_
  --> i : ℕ;  a : i < n;  j : ℕ;  b : j < n  ⊢ (… + …) = 2 * A i j
  rw [h i a j b]; /-> ⊢ ((if j < i then 2 * A j i else if j = i then A j i else 0) + …) = 2 * A j i -/ split_ifs <;> first | omega | ring1
lemma psd_blk {C : ℕ → ℕ → ℝ} (h : psd (n+m) fun i j => if i < n then (if j < n then A i j else B i (j-n)) else if j < n then 0 else C (i-n) (j-n)) (x y) :
    0 ≤ bf n n A x x + bf n m B x y + bf m m C y y := by
  refine (h fun i => if i < n then x i else y (i-n)).trans_eq ?_
  simp only [sum_range_add, bf, sum_range (n := n)]; simp [sum_add_distrib]
lemma sum_dm (F : ℕ → ℝ) (n m : ℕ) : ∑ j ∈ range (n*m), F j = ∑ a ∈ range n, ∑ k ∈ range m, F (a*m+k) := by
  induction n with
  | zero => simp
  | succ n ih => rw [Nat.succ_mul, sum_range_add, ih, sum_range_succ]
end
def pot (W f g : Space → ℝ) : ℝ := ∫ x, W x * (f x * g x)
lemma Pol.pot {W f g : Space → ℝ} (w : Pol W) (a : Dec f) (b : Dec g) : HI volume (fun x => W x * (f x * g x)) (pot W f g) := (w.dec (a.mul b)).hi
section
variable {Y Z : Type} [MeasurableSpace Y] [MeasurableSpace Z] {μ : Measure Y} {ν : Measure Z} {a b : ℝ}
lemma HI.comp {e : Y → Z} {f} (h : HI ν f a) (m : MeasurePreserving e μ ν) : HI μ (fun x => f (e x)) a := …  -- left out, as it's much like another proof
variable [SFinite μ] [SFinite ν]
lemma HI.prod {f g} (h : HI μ f a) (i : HI ν g b) : HI (μ.prod ν) (fun z => f z.1 * g z.2) (a*b) := ⟨h.1.mul_prod i.1, by rw [integral_prod_mul, h.2, i.2]⟩
lemma HI.fst {F} (h : HI (μ.prod ν) F a) : HI μ (fun x => ∫ y, F (x,y) ∂ν) a := ⟨h.1.integral_prod_left, by rw [← integral_prod _ h.1, h.2]⟩
lemma HI.snd {F} (h : HI (μ.prod ν) F a) : HI ν (fun y => ∫ x, F (x,y) ∂μ) a := ⟨h.1.integral_prod_right, by rw [← integral_prod_symm _ h.1, h.2]⟩
end
end LiO
end

/-! ## Poin -/
noncomputable section
open MeasureTheory Finset Real Filter Topology Numerics
set_option maxHeartbeats 400000
namespace LiO
def Vr {Y : Type} [MeasureSpace Y] (s : Set Y) (w f g : Y → ℝ) : Prop :=
  (∫ x in s, w x * f x ^ 2) - (∫ x in s, w x * f x)^2 ≤ ∫ x in s, w x * g x
def Cal (a c m l h : ℝ) : Prop := ∃ b b' : ℝ → ℝ, ∀ x ∈ Set.Icc l h, HasDerivAt b (b' x) x ∧ b' x = -(m + b x^2 + 2*a*(x-c)*b x)
lemma poin1 {a c m l h : ℝ} (hm : 0 < m) (lh : l ≤ h) (cal : Cal a c m l h) {w f f' : ℝ → ℝ} (wp : ∀ x, 0 < w x)
    (wd : ∀ x, HasDerivAt w (-2*a*(x-c)*w x) x) (w1 : ∫ x in Set.Icc l h, w x = 1) (fd : ∀ x, HasDerivAt f (f' x) x) (fc' : Continuous f') :
    Vr (Set.Icc l h) w f fun x => f' x^2/m := by
  obtain ⟨b, b', hb⟩ := cal
  --> b b' : ℝ → ℝ
  --> hb : ∀ x ∈ Set.Icc l h, HasDerivAt b (b' x) x ∧ b' x = -(m + b x ^ 2 + 2 * a * (x - c) * b x)
  have wc : Continuous w := continuous_iff_continuousAt.2 fun x => (wd x).continuousAt
  have fc : Continuous f := continuous_iff_continuousAt.2 fun x => (fd x).continuousAt
  have I (g : ℝ → ℝ) (c : Continuous g) : HI (volume.restrict (Set.Icc l h)) g _ := .of c.integrableOn_Icc
  --> I : ∀ (g : ℝ → ℝ), Continuous g → HI (volume.restrict (Set.Icc l h)) g (∫ (x : ℝ) in Set.Icc l h, g x)
  unfold Vr
  --> ⊢ (∫ (x : ℝ) in Set.Icc l h, w x * f x ^ 2) - (∫ (x : ℝ) in Set.Icc l h, w x * f x) ^ 2 ≤ ∫ (x : ℝ) in Set.Icc l h, w x * (fun x => f' x ^ 2 / m) x
  have I0 := I w wc; have I1 := I (fun x => w x * f x) (by fun_prop)
  --> I0 : HI (volume.restrict (Set.Icc l h)) w (∫ (x : ℝ) in Set.Icc l h, w x)
  --> I1 : HI (volume.restrict (Set.Icc l h)) (fun x => w x * f x) (∫ (x : ℝ) in Set.Icc l h, w x * f x)
  generalize ∫ x in Set.Icc l h, w x * f x = s at I1 ⊢
  --> s : ℝ;  I1 : HI (volume.restrict (Set.Icc l h)) (fun x => w x * f x) s
  --> ⊢ (∫ (x : ℝ) in Set.Icc l h, w x * f x ^ 2) - s ^ 2 ≤ ∫ (x : ℝ) in Set.Icc l h, w x * (fun x => f' x ^ 2 / m) x
  rw [w1] at I0
  --> I0 : HI (volume.restrict (Set.Icc l h)) w 1
  obtain ⟨F, Fd, F0, F1⟩ : ∃ F : ℝ → ℝ, (∀ x, HasDerivAt F (w x * f x - s * w x) x) ∧ F l = 0 ∧ F h = 0 := by
    refine ⟨fun x => ∫ y in l..x, w y * f y - s * w y, fun x => (Continuous.integral_hasStrictDerivAt (by fun_prop) _ _).hasDerivAt, by simp, ?_⟩
    --> ⊢ (fun x => ∫ (y : ℝ) in l..x, w y * f y - s * w y) h = 0
    dsimp only; rw [intervalIntegral.integral_of_le lh, ← integral_Icc_eq_integral_Ioc, (I1.sub (I0.cm s)).2]; /-> ⊢ s - s * 1 = 0 -/ ring
  have Q (x) (hx : x ∈ Set.Icc l h) := (((hb x hx).1.fun_mul ((Fd x).fun_mul (Fd x))).fun_div (wd x) (wp x).ne').fun_sub ((((fd x).sub_const s).fun_mul (Fd x)).const_mul 2)
  --> Q : ∀ x ∈ Set.Icc l h, HasDerivAt (fun i => b i * (F i * F i) / w i - 2 * ((f i - s) * F i)) (((b' x * (F x * F x) + b x * ((w x * f x - s * w x) * F x + F x * (w x * f x - s * w x))) * w x - b x * (F x * F x) * (-2 * a * (x - c) * w x)) / w x ^ 2 - 2 * (f' x * F x + (f x - s) * (w x * f x - s * w x))) x
  have J := (((I (fun x => w x * (f' x^2/m)) (by fun_prop)).sub (I (fun x => w x * f x^2) (by fun_prop))).add (I1.cm (2*s))).sub (I0.cm (s^2))
  --> J : HI (volume.restrict (Set.Icc l h)) (fun x => w x * (f' x ^ 2 / m) - w x * f x ^ 2 + 2 * s * (w x * f x) - s ^ 2 * w x) (((∫ (x : ℝ) in Set.Icc l h, w x * (f' x ^ 2 / m)) - ∫ (x : ℝ) in Set.Icc l h, w x * f x ^ 2) + 2 * s * s - s ^ 2 * 1)
  have := intervalIntegral.sub_le_integral_of_hasDeriv_right_of_le lh (fun x hx => (Q x hx).continuousAt.continuousWithinAt)
    (fun x hx => (Q x (Set.Ioo_subset_Icc_self hx)).hasDerivWithinAt) J.1 (fun x hx => by
      --> x : ℝ;  hx : x ∈ Set.Ioo l h
      --> ⊢ ((b' x * (F x * F x) + b x * ((w x * f x - s * w x) * F x + F x * (w x * f x - s * w x))) * w x - b x * (F x * F x) * (-2 * a * (x - c) * w x)) / w x ^ 2 - 2 * (f' x * F x + (f x - s) * (w x * f x - s * w x)) ≤ w x * (f' x ^ 2 / m) - w x * f x ^ 2 + 2 * s * (w x * f x) - s ^ 2 * w x
      have p := wp x
      --> p : 0 < w x
      have : 0 ≤ (w x * f' x + m * F x)^2/m/w x + (w x * (f x - s) - b x * F x)^2/w x := by positivity
      rw [(hb x (Set.Ioo_subset_Icc_self hx)).2, ← sub_nonneg]
      --> ⊢ 0 ≤ … - (((-(m + b x ^ 2 + 2 * a * (x - c) * b x) * (F x * F x) + b x * ((w x * f x - s * w x) * F x + F x * (w x * f x - s * w x))) * w x - b x * (F x * F x) * (-2 * a * (x - c) * w x)) / w x ^ 2 - 2 * (f' x * F x + (f x - s) * (w x * f x - s * w x)))
      refine this.trans_eq ?_
      --> ⊢ (w x * f' x + m * F x) ^ 2 / m / w x + (w x * (f x - s) - b x * F x) ^ 2 / w x = …
      field_simp; /-> ⊢ (w x * f' x + m * F x) ^ 2 + m * (w x * (f x - s) - F x * b x) ^ 2 = w x ^ 2 * (f' x ^ 2 - m * f x ^ 2 + m * f x * s * 2 - m * s ^ 2) - m * (F x * (-(F x * (m + b x ^ 2 + b x * 2 * a * (x - c))) + w x * (f x - s) * b x * (1 + 1) - -(F x * b x * 2 * a * (x - c))) - w x * 2 * (f' x * F x + w x * (f x - s) ^ 2)) -/ ring)
  --> this : b h * (F h * F h) / w h - 2 * ((f h - s) * F h) - (b l * (F l * F l) / w l - 2 * ((f l - s) * F l)) ≤ ∫ (y : ℝ) in l..h, w y * (f' y ^ 2 / m) - w y * f y ^ 2 + 2 * s * (w y * f y) - s ^ 2 * w y
  rw [intervalIntegral.integral_of_le lh, ← integral_Icc_eq_integral_Ioc, J.2] at this
  --> this : … ≤ ((∫ (x : ℝ) in Set.Icc l h, w x * (f' x ^ 2 / m)) - ∫ (x : ℝ) in Set.Icc l h, w x * f x ^ 2) + 2 * s * s - s ^ 2 * 1
  simp only [F0, F1, mul_zero, zero_div] at this; /-> this : 0 - 0 - (0 - 0) ≤ … -/ linarith
structure Wt {Y : Type} [MeasureSpace Y] [TopologicalSpace Y] (s : Set Y) (w : Y → ℝ) : Prop where
  k : IsCompact s
  c : Continuous w
  p : ∀ x, 0 ≤ w x
  n : ∫ x in s, w x = 1
section
variable {Y : Type} [MeasureSpace Y] [MetricSpace Y] [ProperSpace Y] [BorelSpace Y] [IsLocallyFiniteMeasure (volume : Measure Y)] {s : Set ℝ} {t : Set Y} {w : ℝ → ℝ} {v : Y → ℝ}
lemma Wt.prod (W : Wt s w) (V : Wt t v) : Wt (s ×ˢ t) fun z => w z.1 * v z.2 :=
  ⟨W.k.prod V.k, W.c.fst'.mul V.c.snd', fun _ => mul_nonneg (W.p _) (V.p _), by rw [Measure.volume_eq_prod, setIntegral_prod_mul, W.n, V.n, mul_one]⟩
lemma tens (W : Wt s w) (V : Wt t v) (f g h : ℝ × Y → ℝ) (fc : Continuous f) (gc : Continuous g) (hc : Continuous h)
    (h1 : ∀ y, Vr s w (fun x => f (x,y)) fun x => g (x,y)) (h2 : ∀ x, Vr t v (fun y => f (x,y)) fun y => h (x,y)) :
    Vr (s ×ˢ t) (fun z => w z.1 * v z.2) f fun z => g z + h z := by
  have wc := W.c; have vc := V.c
  --> wc : Continuous w;  vc : Continuous[PseudoMetricSpace.toUniformSpace.toTopologicalSpace, _] v
  unfold Vr at *; rw [Measure.volume_eq_prod, ← Measure.prod_restrict]
  --> h1 : ∀ (y : Y), (∫ (x : ℝ) in s, w x * (fun x => f (x, y)) x ^ 2) - (∫ (x : ℝ) in s, w x * (fun x => f (x, y)) x) ^ 2 ≤ ∫ (x : ℝ) in s, w x * (fun x => g (x, y)) x
  --> h2 : ∀ (x : ℝ), (∫ (x_1 : Y) in t, v x_1 * (fun y => f (x, y)) x_1 ^ 2) - (∫ (x_1 : Y) in t, v x_1 * (fun y => f (x, y)) x_1) ^ 2 ≤ ∫ (x_1 : Y) in t, v x_1 * (fun y => h (x, y)) x_1
  --> ⊢ ∫ (x : ℝ × Y), (fun z => w z.1 * v z.2) x * f x ^ 2 ∂(volume.restrict s).prod (volume.restrict t) - (∫ (x : ℝ × Y), (fun z => w z.1 * v z.2) x * f x ∂(volume.restrict s).prod (volume.restrict t)) ^ 2 ≤ ∫ (x : ℝ × Y), (fun z => w z.1 * v z.2) x * (fun z => g z + h z) x ∂(volume.restrict s).prod (volume.restrict t)
  set μ := (volume.restrict s).prod (volume.restrict t) with hμ
  --> ⊢ ∫ (x : ℝ × Y), … ∂μ - (∫ (x : ℝ × Y), (fun z => w z.1 * v z.2) x * f x ∂μ) ^ 2 ≤ ∫ (x : ℝ × Y), … ∂μ
  have I (F : ℝ × Y → ℝ) (c : Continuous F) : HI μ (fun z => w z.1 * v z.2 * F z) _ := .of (by
    --> F : ℝ × Y → ℝ;  c : Continuous[instTopologicalSpaceProd, _] F
    --> ⊢ Integrable (fun z => w z.1 * v z.2 * F z) μ
    rw [hμ, Measure.prod_restrict]; /-> ⊢ Integrable (fun z => w z.1 * v z.2 * F z) ((volume.prod volume).restrict (s ×ˢ t)) -/ exact ContinuousOn.integrableOn_compact (W.k.prod V.k) (by fun_prop))
  --> I : ∀ (F : ℝ × Y → ℝ), Continuous[instTopologicalSpaceProd, _] F → HI μ (fun z => w z.1 * v z.2 * F z) (∫ (x : ℝ × Y), w x.1 * v x.2 * F x ∂μ)
  have A (F : ℝ × Y → ℝ) (c : Continuous F) : ∫ z, w z.1 * v z.2 * F z ∂μ = ∫ y in t, v y * ∫ x in s, w x * F (x,y) := by
    rw [integral_prod_symm _ (I F c).1]; /-> ⊢ ∫ (y : Y) in t, ∫ (x : ℝ) in s, w (x, y).1 * v (x, y).2 * F (x, y) = … -/ simp only [← integral_const_mul, mul_assoc, mul_left_comm]
  have B (F : ℝ × Y → ℝ) (c : Continuous F) : ∫ z, w z.1 * v z.2 * F z ∂μ = ∫ x in s, w x * ∫ y in t, v y * F (x,y) := by
    rw [integral_prod _ (I F c).1]; /-> ⊢ ∫ (x : ℝ) in s, ∫ (y : Y) in t, w (x, y).1 * v (x, y).2 * F (x, y) = … -/ simp only [← integral_const_mul, mul_assoc]
  have CA (F : ℝ × Y → ℝ) (c : Continuous F) : Continuous fun y => ∫ x in s, w x * F (x,y) := continuous_parametric_integral_of_continuous (by fun_prop) W.k
  have CB (F : ℝ × Y → ℝ) (c : Continuous F) : Continuous fun x => ∫ y in t, v y * F (x,y) := continuous_parametric_integral_of_continuous (by fun_prop) V.k
  have A' (F : ℝ × Y → ℝ) (c : Continuous F) (u : Y → ℝ) (d : Continuous u) : HI μ (fun z => w z.1 * v z.2 * (F z - ∫ x in s, w x * F (x,z.2)) * u z.2) 0 := by
    have c1 : Continuous fun z => F z * u z.2 := by fun_prop
    have c2 : Continuous fun z : ℝ × Y => (∫ x in s, w x * F (x,z.2)) * u z.2 := (CA F c).snd'.mul d.snd'
    refine ((I _ c1).sub (I _ c2)).to (fun _ => by ring) ?_
    --> ⊢ 0 = ∫ (x : ℝ × Y), w x.1 * v x.2 * (F x * u x.2) ∂μ - ∫ (x : ℝ × Y), w x.1 * v x.2 * ((∫ (x_1 : ℝ) in s, w x_1 * F (x_1, x.2)) * u x.2) ∂μ
    rw [A _ c1, A _ c2]; /-> ⊢ 0 = (∫ (y : Y) in t, v y * ∫ (x : ℝ) in s, w x * (F (x, y) * u (x, y).2)) - ∫ (y : Y) in t, v y * ∫ (x : ℝ) in s, w x * ((∫ (x_1 : ℝ) in s, w x_1 * F (x_1, (x, y).2)) * u (x, y).2) -/ simp [← mul_assoc, integral_mul_const, W.n]
  have B' (F : ℝ × Y → ℝ) (c : Continuous F) (u : ℝ → ℝ) (d : Continuous u) : HI μ (fun z => w z.1 * v z.2 * (F z - ∫ y in t, v y * F (z.1,y)) * u z.1) 0 := by
    have c1 : Continuous fun z => F z * u z.1 := by fun_prop
    have c2 : Continuous fun z : ℝ × Y => (∫ y in t, v y * F (z.1,y)) * u z.1 := (CB F c).fst'.mul d.fst'
    refine ((I _ c1).sub (I _ c2)).to (fun _ => by ring) ?_
    --> ⊢ 0 = ∫ (x : ℝ × Y), w x.1 * v x.2 * (F x * u x.1) ∂μ - ∫ (x : ℝ × Y), w x.1 * v x.2 * ((∫ (y : Y) in t, v y * F (x.1, y)) * u x.1) ∂μ
    rw [B _ c1, B _ c2]; /-> ⊢ 0 = (∫ (x : ℝ) in s, w x * ∫ (y : Y) in t, v y * (F (x, y) * u (x, y).1)) - ∫ (x : ℝ) in s, w x * ∫ (y : Y) in t, v y * ((∫ (y_1 : Y) in t, v y_1 * F ((x, y).1, y_1)) * u (x, y).1) -/ simp [← mul_assoc, integral_mul_const, V.n]
  have ac := CA f fc; have bc := CB f fc
  --> ac : Continuous[PseudoMetricSpace.toUniformSpace.toTopologicalSpace, _] fun y => ∫ (x : ℝ) in s, w x * f (x, y)
  --> bc : Continuous fun x => ∫ (y : Y) in t, v y * f (x, y)
  set m := ∫ z, w z.1 * v z.2 * f z ∂μ with hm
  --> ⊢ ∫ (x : ℝ × Y), (fun z => w z.1 * v z.2) x * f x ^ 2 ∂μ - m ^ 2 ≤ ∫ (x : ℝ × Y), (fun z => w z.1 * v z.2) x * (fun z => g z + h z) x ∂μ
  have e1 := A' f fc _ ac
  --> e1 : HI μ (fun z => w z.1 * v z.2 * (f z - ∫ (x : ℝ) in s, w x * f (x, z.2)) * ∫ (x : ℝ) in s, w x * f (x, z.2)) 0
  have e2 := B' f fc _ bc
  --> e2 : HI μ (fun z => w z.1 * v z.2 * (f z - ∫ (y : Y) in t, v y * f (z.1, y)) * ∫ (y : Y) in t, v y * f (z.1, y)) 0
  have e3 := B' _ ac.snd' _ bc
  --> e3 : HI μ (fun z => w z.1 * v z.2 * ((∫ (x : ℝ) in s, w x * f (x, z.2)) - ∫ (y : Y) in t, v y * ∫ (x : ℝ) in s, w x * f (x, (z.1, y).2)) * ∫ (y : Y) in t, v y * f (z.1, y)) 0
  simp only [← A f fc, ← hm] at e3
  --> e3 : HI μ (fun z => w z.1 * v z.2 * ((∫ (x : ℝ) in s, w x * f (x, z.2)) - m) * ∫ (y : Y) in t, v y * f (z.1, y)) 0
  have one : HI μ (fun z => w z.1 * v z.2 * 1) 1 := (I _ continuous_const).to (fun _ => rfl) (by rw [A _ continuous_const]; /-> ⊢ 1 = ∫ (y : Y) in t, v y * ∫ (x : ℝ) in s, w x * 1 -/ simp [W.n, V.n])
  have a1 (F c) := A' F c (fun _ => 1) continuous_const
  --> a1 : ∀ (F : ℝ × Y → ℝ), Continuous[instTopologicalSpaceProd, _] F → HI μ (fun z => w z.1 * v z.2 * (F z - ∫ (x : ℝ) in s, w x * F (x, z.2)) * 1) 0
  have b1 (F c) := B' F c (fun _ => 1) continuous_const
  --> b1 : ∀ (F : ℝ × Y → ℝ), Continuous[instTopologicalSpaceProd, _] F → HI μ (fun z => w z.1 * v z.2 * (F z - ∫ (y : Y) in t, v y * F (z.1, y)) * 1) 0
  have f2 : Continuous fun z => f z^2 := by fun_prop
  have := ((((((((I (fun z => g z + h z) (by fun_prop)).sub (I _ f2)).sub ((a1 g gc).add (b1 h hc))).add ((a1 _ f2).add (b1 _ f2))).sub (((e1.add e2).sub e3).cm 2)).add
    ((a1 f fc).cm (2*m))).add (one.cm (m^2)))).pos fun z => by
      --> z : ℝ × Y  ⊢ (long)
      have := mul_nonneg (mul_nonneg (W.p z.1) (V.p z.2)) (add_nonneg (add_nonneg (sub_nonneg.2 (h1 z.2)) (sub_nonneg.2 (h2 z.1)))
        (sq_nonneg (f z - (∫ x in s, w x * f (x,z.2)) - (∫ y in t, v y * f (z.1,y)) + m)))
      linarith
  --> this : 0 ≤ ∫ (x : ℝ × Y), w x.1 * v x.2 * (g x + h x) ∂μ - ∫ (x : ℝ × Y), w x.1 * v x.2 * f x ^ 2 ∂μ - (0 + 0) + (0 + 0) - 2 * (0 + 0 - 0) + 2 * m * 0 + m ^ 2 * 1
  linarith
end
def Box (l h : Fin 3 → ℝ) : Set Space := {x | ∀ k, x k ∈ Set.Ioc (l k) (h k)}
lemma Box_meas (l h) : MeasurableSet (Box l h) := by
  rw [Box, Set.setOf_forall]; exact .iInter fun k => (measurableSet_Ioc).preimage (f := fun x : Space => x k) (by fun_prop)
lemma Box_hi (l h) {f : Space → ℝ} (c : Continuous f) : HI (volume.restrict (Box l h)) f (∫ x in Box l h, f x) :=
  .of ((c.continuousOn.integrableOn_compact ((isCompact_Icc (a := l) (b := h)).image (PiLp.continuous_toLp 2 _))).mono_set
    fun x hx => ⟨x.ofLp, ⟨fun k => (hx k).1.le, fun k => (hx k).2⟩, rfl⟩)
def e3 (z : ℝ × ℝ × ℝ) : Space := z.1 • ek 0 + z.2.1 • ek 1 + z.2.2 • ek 2
lemma Box_int (l h) (f : Space → ℝ) : ∫ x in Box l h, f x = ∫ z in Set.Icc (l 0) (h 0) ×ˢ Set.Icc (l 1) (h 1) ×ˢ Set.Icc (l 2) (h 2), f (e3 z) := by
  let e : Space ≃ᵐ ℝ × ℝ × ℝ := ((MeasurableEquiv.toLp 2 (Fin 3 → ℝ)).symm.trans (MeasurableEquiv.piFinSuccAbove (fun _ => ℝ) 0)).trans ((MeasurableEquiv.refl ℝ).prodCongr MeasurableEquiv.finTwoArrow)
  have m : MeasurePreserving e := ((MeasurePreserving.id volume).prod (volume_preserving_finTwoArrow ℝ)).comp ((volume_preserving_piFinSuccAbove (fun _ => ℝ) 0).comp (PiLp.volume_preserving_ofLp (Fin 3)))
  have ex (x) : e x = (x 0, x 1, x 2) := rfl
  simp only [Measure.volume_eq_prod, ← Measure.prod_restrict, ← restrict_Ioc_eq_restrict_Icc]
  --> ⊢ ∫ (x : Space) in Box l h, f x = ∫ (z : ℝ × ℝ × ℝ), f (e3 z) ∂(volume.restrict (Set.Ioc (l 0) (h 0))).prod ((volume.restrict (Set.Ioc (l 1) (h 1))).prod (volume.restrict (Set.Ioc (l 2) (h 2))))
  simp only [Measure.prod_restrict, ← Measure.volume_eq_prod]
  --> ⊢ ∫ (x : Space) in Box l h, f x = ∫ (z : ℝ × ℝ × ℝ) in Set.Ioc (l 0) (h 0) ×ˢ Set.Ioc (l 1) (h 1) ×ˢ Set.Ioc (l 2) (h 2), f (e3 z) ∂volume
  rw [← m.setIntegral_preimage_emb e.measurableEmbedding]
  --> ⊢ ∫ (x : Space) in Box l h, f x = ∫ (x : Space) in ⇑e ⁻¹' …, f (e3 (e x)) ∂volume
  congr 1
  --> ⊢ volume.restrict (Box l h) = volume.restrict (⇑e ⁻¹' …)
  · congr 1; ext x; simp only [Set.mem_preimage, ex]; /-> x : Space  ⊢ x ∈ Box l h ↔ (x.ofLp 0, x.ofLp 1, x.ofLp 2) ∈ … -/ simp [Box, Fin.forall_fin_succ]
  --> ⊢ (fun x => f x) = fun x => f (e3 (e x))
  · ext x; congr 1; ext k; rw [ex]; /-> x : Space;  k : Fin 3  ⊢ x.ofLp k = (e3 (x.ofLp 0, x.ofLp 1, x.ofLp 2)).ofLp k -/ fin_cases k <;> simp [e3, ek]
lemma poin3 {a m : ℝ} {c : Space} {l h : Fin 3 → ℝ} (hm : 0 < m) (lh : ∀ k, l k < h k) (cal : ∀ k, Cal a (c k) m (l k) (h k))
    {f f'} (fd : HG f f') (fc : Continuous f) (fc' : ∀ k, Continuous (f' k)) {R : Space → ℝ} {C : ℝ} (hC : 0 < C) (hR : ∀ x, R x = C * exp (-(a * dd x c))) :
    (∫ x in Box l h, R x * f x^2) - (∫ x in Box l h, R x * f x)^2 / (∫ x in Box l h, R x) ≤ (∫ x in Box l h, R x * ∑ k, f' k x^2) / m := by
  let Z (k) := ∫ x in Set.Icc (l k) (h k), exp (-a*(x-c k)^2)
  have Zp (k) : 0 < Z k := by
    simp only [Z]; rw [integral_Icc_eq_integral_Ioc, ← intervalIntegral.integral_of_le (lh k).le]
    --> ⊢ 0 < ∫ (x : ℝ) in l k..h k, rexp (-a * (x - c.ofLp k) ^ 2)
    exact intervalIntegral.intervalIntegral_pos_of_pos (Continuous.intervalIntegrable (by fun_prop) _ _) (fun _ => exp_pos _) (lh k)
  let w (k) (x : ℝ) := exp (-a*(x-c k)^2) / Z k
  have wp (k x) : 0 < w k x := div_pos (exp_pos _) (Zp k)
  have W (k) : Wt (Set.Icc (l k) (h k)) (w k) := ⟨isCompact_Icc, by fun_prop, fun x => (wp k x).le, by simp only [w]; rw [integral_div]; /-> k : Fin 3  ⊢ (∫ (a_1 : ℝ) in Set.Icc (l k) (h k), rexp (-a * (a_1 - c.ofLp k) ^ 2)) / Z k = 1 -/ exact div_self (Zp k).ne'⟩
  have P (k) (u : ℝ → Space) (hu : ∀ t, u t = u 0 + t • ek k) : Vr (Set.Icc (l k) (h k)) (w k) (fun x => f (u x)) fun x => f' k (u x)^2/m := by
    generalize u 0 = o at hu; simp only [hu]
    --> o : Space;  hu : ∀ (t : ℝ), u t = o + t • ek k
    --> ⊢ Vr (Set.Icc (l k) (h k)) (w k) (fun x => f (o + x • ek k)) fun x => f' k (o + x • ek k) ^ 2 / m
    refine poin1 hm (lh k).le (cal k) (wp k) (fun x => ?_) (W k).n (fun x => ?_) ((fc' k).comp (by fun_prop))
    --> x : ℝ  ⊢ HasDerivAt (w k) (-2 * a * (x - c.ofLp k) * w k x) x
    · exact ((((((hasDerivAt_id' x).sub_const (c k)).fun_pow 2).const_mul (-a)).exp).div_const (Z k)).congr_deriv (by simp [w]; /-> ⊢ -(rexp (-(a * (x - c.ofLp k) ^ 2)) * (a * (2 * (x - c.ofLp k)))) / Z k = -(2 * a * (x - c.ofLp k) * (rexp (-(a * (x - c.ofLp k) ^ 2)) / Z k)) -/ ring)
    --> x : ℝ  ⊢ HasDerivAt (fun x => f (o + x • ek k)) (f' k (o + x • ek k)) x
    · have := HasDerivAt.comp_sub_const (f := fun t : ℝ => f (o + x • ek k + t • ek k)) x x (by rw [sub_self]; /-> ⊢ HasDerivAt (fun t => f (o + x • ek k + t • ek k)) ?m.680 0 -/ exact fd k _)
      --> this : HasDerivAt (fun x_1 => f (o + x • ek k + (x_1 - x) • ek k)) (f' k (o + x • ek k)) x
      simpa [sub_smul] using this
  have ec : Continuous e3 := by unfold e3; /-> ⊢ Continuous fun z => z.1 • ek 0 + z.2.1 • ek 1 + z.2.2 • ek 2 -/ fun_prop
  have c0 := fc' 0; have c1 := fc' 1; have c2 := fc' 2
  --> c0 : Continuous (f' 0);  c1 : Continuous (f' 1);  c2 : Continuous (f' 2)
  have T := tens (W 0) ((W 1).prod (W 2)) (fun z => f (e3 z)) (fun z => f' 0 (e3 z)^2/m) (fun z => f' 1 (e3 z)^2/m + f' 2 (e3 z)^2/m) (by fun_prop) (by fun_prop) (by fun_prop)
    (fun y => P 0 (fun x => e3 (x,y)) fun t => by simp only [e3]; module) fun x =>
    tens (W 1) (W 2) (fun z => f (e3 (x,z))) (fun z => f' 1 (e3 (x,z))^2/m) (fun z => f' 2 (e3 (x,z))^2/m) (by fun_prop) (by fun_prop) (by fun_prop)
      (fun z => P 1 (fun y => e3 (x,y,z)) fun t => by simp only [e3]; module) fun y => P 2 (fun z => e3 (x,y,z)) fun t => by simp only [e3]; /-> x y t : ℝ  ⊢ x • ek 0 + y • ek 1 + t • ek 2 = x • ek 0 + y • ek 1 + 0 • ek 2 + t • ek 2 -/ module
  --> T : Vr (Set.Icc (l 0) (h 0) ×ˢ Set.Icc (l 1) (h 1) ×ˢ Set.Icc (l 2) (h 2)) (fun z => w 0 z.1 * (w 1 z.2.1 * w 2 z.2.2)) (fun z => f (e3 z)) fun z => f' 0 (e3 z) ^ 2 / m + (f' 1 (e3 z) ^ 2 / m + f' 2 (e3 z) ^ 2 / m)
  obtain ⟨K, Kp, hK⟩ : ∃ K : ℝ, 0 < K ∧ ∀ z : ℝ × ℝ × ℝ, R (e3 z) = K * (w 0 z.1 * (w 1 z.2.1 * w 2 z.2.2)) := by
    have := Zp 0; have := Zp 1; have := Zp 2
    --> this✝¹ : 0 < Z 0;  this✝ : 0 < Z 1;  this : 0 < Z 2
    refine ⟨C * Z 0 * Z 1 * Z 2, by positivity, fun z => ?_⟩
    --> z : ℝ × ℝ × ℝ  ⊢ R (e3 z) = C * Z 0 * Z 1 * Z 2 * (w 0 z.1 * (w 1 z.2.1 * w 2 z.2.2))
    rw [hR, show -(a * dd (e3 z) c) = -a*(z.1-c 0)^2 + -a*(z.2.1-c 1)^2 + -a*(z.2.2-c 2)^2 by simp [dd, Fin.sum_univ_three, e3, ek]; /-> ⊢ -(a * ((z.1 - c.ofLp 0) ^ 2 + (z.2.1 - c.ofLp 1) ^ 2 + (z.2.2 - c.ofLp 2) ^ 2)) = -(a * (z.1 - c.ofLp 0) ^ 2) + -(a * (z.2.1 - c.ofLp 1) ^ 2) + -(a * (z.2.2 - c.ofLp 2) ^ 2) -/ ring]
    --> ⊢ C * rexp (-a * (z.1 - c.ofLp 0) ^ 2 + -a * (z.2.1 - c.ofLp 1) ^ 2 + -a * (z.2.2 - c.ofLp 2) ^ 2) = …
    simp only [w, exp_add]; /-> ⊢ C * (rexp (-a * (z.1 - c.ofLp 0) ^ 2) * rexp (-a * (z.2.1 - c.ofLp 1) ^ 2) * rexp (-a * (z.2.2 - c.ofLp 2) ^ 2)) = C * Z 0 * Z 1 * Z 2 * (rexp (-a * (z.1 - c.ofLp 0) ^ 2) / Z 0 * (rexp (-a * (z.2.1 - c.ofLp 1) ^ 2) / Z 1 * (rexp (-a * (z.2.2 - c.ofLp 2) ^ 2) / Z 2))) -/ field_simp
  have N := ((W 0).prod ((W 1).prod (W 2))).n
  --> N : ∫ (x : ℝ × ℝ × ℝ) in Set.Icc (l 0) (h 0) ×ˢ Set.Icc (l 1) (h 1) ×ˢ Set.Icc (l 2) (h 2), w 0 x.1 * (w 1 x.2.1 * w 2 x.2.2) = 1
  simp only [Vr, ← add_div, ← mul_div_assoc, integral_div, ← add_assoc] at T
  simp only [Box_int, hK, mul_assoc K, integral_const_mul, N, Fin.sum_univ_three]
  refine le_trans (le_of_eq ?_) ((mul_le_mul_of_nonneg_left T Kp.le).trans_eq (by ring))
  have (x y : ℝ) : K*x-(K*y)^2/(K*1) = K*(x-y^2) := by field_simp
  apply this
lemma gpoin {t : ℝ} (ht : 0 < t) (c) {f f'} (fd : HG f f') (fp : Pol f) (fp' : ∀ k, Pol (f' k)) :
    ∃ s v : ℝ, 0 ≤ v ∧ HI volume (fun x => G t c x * (t/2 * ∑ k, f' k x^2 - (f x^2 - 2*s*f x))) (v + s^2) := by
  have D := G_dec ht c
  --> D : Dec (G t c)
  have L {g : Space → ℝ} (d : Dec g) : Tendsto (fun n : ℕ => ∫ x in Box (fun _ => -(n+1)) (fun _ => n+1), g x) atTop (𝓝 (∫ x, g x)) := by
    refine AECover.integral_tendsto_of_countably_generated ⟨.of_forall fun x => ?_, fun _ => Box_meas _ _⟩ d.int
    --> x : Space  ⊢ ∀ᶠ (i : ℕ) in atTop, x ∈ Box (fun x => -(↑i + 1)) fun x => ↑i + 1
    refine eventually_all.2 fun k => (tendsto_natCast_atTop_atTop.eventually_ge_atTop |x k|).mono fun n hn => ?_
    --> k : Fin 3;  n : ℕ;  hn : |x.ofLp k| ≤ ↑n
    --> ⊢ x.ofLp k ∈ Set.Ioc ((fun x => -(↑n + 1)) k) ((fun x => ↑n + 1) k)
    rw [abs_le] at hn; /-> hn : -↑n ≤ x.ofLp k ∧ x.ofLp k ≤ ↑n -/ constructor <;> linarith
  --> L : ∀ {g : Space → ℝ}, Dec g → Tendsto (fun n => ∫ (x : Space) in Box (fun x => -(↑n + 1)) fun x => ↑n + 1, g x) atTop (𝓝 (∫ (x : Space), g x))
  have d3 := D.mp (Pol.sum univ fun k => (fp' k).sq)
  --> d3 : Dec fun x => G t c x * ∑ i, f' i x ^ 2
  have := le_of_tendsto_of_tendsto' ((L (D.mp fp.sq)).sub (((L (D.mp fp)).pow 2).div (L D) (by rw [(G_hi ht c).2]; simp))) ((L d3).div_const (2/t)) fun n =>
    poin3 (a := 1/t) (c := c) (by positivity) (fun _ => neg_lt_self (by positivity)) (fun k => ⟨fun x => -2/t*(x-c k), _, fun x _ => ⟨((hasDerivAt_id' x).sub_const _).const_mul _, by ring⟩⟩)
      fd fp.1 (fun k => (fp' k).1) (nd_pos ht 0) (R := G t c) fun x => nd_eq _ _
  --> this : (∫ (x : Space), G t c x * f x ^ 2) - (∫ (x : Space), G t c x * f x) ^ 2 / ∫ (x : Space), G t c x ≤ (∫ (x : Space), G t c x * ∑ i, f' i x ^ 2) / (2 / t)
  rw [(G_hi ht c).2, ← sub_nonneg] at this
  --> this : 0 ≤ … - ((∫ (x : Space), G t c x * f x ^ 2) - (∫ (x : Space), G t c x * f x) ^ 2 / 1)
  exact ⟨∫ x, G t c x * f x, _, this, (((d3.hi.cm (t/2)).sub (D.mp fp.sq).hi).add ((D.mp fp).hi.cm (2*∫ x, G t c x * f x))).to (fun x => by ring) (by rw [div_div_eq_mul_div]; /-> ⊢ (∫ (x : Space), G t c x * ∑ i, f' i x ^ 2) * t / 2 - ((∫ (x : Space), G t c x * f x ^ 2) - (∫ (x : Space), G t c x * f x) ^ 2 / 1) + (∫ (x : Space), G t c x * f x) ^ 2 = ((t / 2 * ∫ (x : Space), G t c x * ∑ i, f' i x ^ 2) - ∫ (x : Space), G t c x * f x ^ 2) + (2 * ∫ (x : Space), G t c x * f x) * ∫ (x : Space), G t c x * f x -/ ring)⟩
lemma Box_prod {l h : Fin 3 → ℝ} (lh : ∀ k, l k < h k) {f F : Fin 3 → ℝ → ℝ} (c : ∀ k, Continuous (f k)) (d : ∀ k x, HasDerivAt (F k) (f k x) x) :
    ∫ x in Box l h, ∏ k, f k (x k) = ∏ k, (F k (h k) - F k (l k)) := by
  classical
  rw [← integral_indicator (Box_meas l h)]
  --> ⊢ ∫ (x : Space), (Box l h).indicator (fun x => ∏ k, f k (x.ofLp k)) x ∂volume = ∏ k, (F k (h k) - F k (l k))
  refine ((hi_prod (f := fun k => (Set.Ioc (l k) (h k)).indicator (f k)) fun k => ⟨(c k).integrableOn_Ioc.integrable_indicator measurableSet_Ioc, ?_⟩).fn fun x => ?_).2
  --> k : Fin 3  ⊢ ∫ (x : ℝ), (Set.Ioc (l k) (h k)).indicator (f k) x = F k (h k) - F k (l k)
  · rw [integral_indicator measurableSet_Ioc, ← intervalIntegral.integral_of_le (lh k).le]
    --> ⊢ ∫ (x : ℝ) in l k..h k, f k x = F k (h k) - F k (l k)
    exact intervalIntegral.integral_eq_sub_of_hasDerivAt (fun x _ => d k x) ((c k).intervalIntegrable _ _)
  --> x : Space
  --> ⊢ (Box l h).indicator (fun x => ∏ k, f k (x.ofLp k)) x = ∏ k, (Set.Ioc (l k) (h k)).indicator (f k) (x.ofLp k)
  · simp [Set.indicator_apply, Box, prod_ite_zero]
lemma box_bd {l h : Fin 3 → ℝ} (lh : ∀ k, l k < h k) {U f : Space → ℝ} (Uc : Continuous U) (n : Nice f) {w a b M V I J o : ℝ} (ha : 0 < a) (hw : 0 < w) (wl : ∀ k, w * (h k - l k) < π)
    (hM : ∀ x ∈ Box l h, U x ≤ M) (hV : ∏ k, (h k - l k) = V) (hI : ∫ x in Box l h, U x = I) (hJ : ∫ x in Box l h, U x^2 = J) (hX : 0 < a*w^2/2+b-M)
    (ho : I - b*V + (J-I ^ 2/V)/(a*w^2/2+b-M) ≤ o*V^2) :
    -(o * (∫ x in Box l h, f x)^2) ≤ ∫ x in Box l h, (a * (1/2 * ∑ k, pd k f x * pd k f x) + b * (f x * f x) - U x * f x * f x) := by
  have Vp : 0 < V := hV ▸ prod_pos fun k _ => sub_pos.2 (lh k)
  have v : ∫ x in Box l h, (1:ℝ) = V := by
    rw [← hV, ← Box_prod lh (f := fun _ _ => 1) (F := fun _ x => x) (fun _ => continuous_const) fun _ => hasDerivAt_id']; /-> ⊢ ∫ (x : Space) in Box l h, 1 = ∫ (x : Space) in Box l h, ∏ k, 1 -/ simp
  have fc := n.d.1; have pc (k) := (n.p k).1
  --> fc : Continuous f;  pc : ∀ (k : Fin 3), Continuous (pd k f)
  have P := poin3 (a := 0) (c := 0) (m := w^2) (by positivity) lh (fun k => ⟨fun x => -w * tan (w*(x-(l k+h k)/2)), _, fun x hx => ⟨by
    --> k : Fin 3;  x : ℝ;  hx : x ∈ Set.Icc (l k) (h k)
    --> ⊢ HasDerivAt (fun x => -w * tan (w * (x - (l k + h k) / 2))) (-(w ^ 2 + (fun x => -w * tan (w * (x - (l k + h k) / 2))) x ^ 2 + 2 * 0 * (x - WithLp.ofLp 0 k) * (fun x => -w * tan (w * (x - (l k + h k) / 2))) x)) x
    have c : cos (w*(x-(l k+h k)/2)) ≠ 0 := (cos_pos_of_mem_Ioo ⟨by nlinarith [wl k, hx.1], by nlinarith [wl k, hx.2]⟩).ne'
    refine (((hasDerivAt_tan c).comp x (((hasDerivAt_id' x).sub_const _).const_mul w)).const_mul (-w)).congr_deriv ?_
    --> ⊢ -w * (1 / cos (w * (x - (l k + h k) / 2)) ^ 2 * (w * 1)) = -…
    rw [← inv_one_add_tan_sq c]; simp; ring, rfl⟩⟩) n.g fc pc one_pos (R := fun _ => 1) (by simp)
  --> P : (∫ (x : Space) in Box l h, 1 * f x ^ 2) - (∫ (x : Space) in Box l h, 1 * f x) ^ 2 / ∫ (x : Space) in Box l h, 1 ≤ (∫ (x : Space) in Box l h, 1 * ∑ k, pd k f x ^ 2) / w ^ 2
  simp only [one_mul, v] at P
  --> P : (∫ (x : Space) in Box l h, f x ^ 2) - (∫ (x : Space) in Box l h, f x) ^ 2 / V ≤ (∫ (x : Space) in Box l h, ∑ k, pd k f x ^ 2) / w ^ 2
  have i0 := v ▸ Box_hi l h (f := fun _ => 1) continuous_const
  --> i0 : HI (volume.restrict (Box l h)) (fun x => 1) V
  have i1 := hI ▸ Box_hi l h Uc
  --> i1 : HI (volume.restrict (Box l h)) U I
  have i2 := hJ ▸ Box_hi l h (f := fun x => U x^2) (by fun_prop)
  --> i2 : HI (volume.restrict (Box l h)) (fun x => U x ^ 2) J
  have i3 := Box_hi l h fc
  --> i3 : HI (volume.restrict (Box l h)) f (∫ (x : Space) in Box l h, f x)
  have i4 := Box_hi l h n.d.sq.1
  --> i4 : HI (volume.restrict (Box l h)) (fun x => f x ^ 2) (∫ (x : Space) in Box l h, f x ^ 2)
  have i5 := Box_hi l h (f := fun x => ∑ k, pd k f x^2) (by fun_prop)
  --> i5 : HI (volume.restrict (Box l h)) (fun x => ∑ k, pd k f x ^ 2) (∫ (x : Space) in Box l h, ∑ k, pd k f x ^ 2)
  obtain ⟨m, hm⟩ : ∃ m, ∫ x in Box l h, f x = m * V := ⟨_, (div_mul_cancel₀ _ Vp.ne').symm⟩
  obtain ⟨u, rfl⟩ : ∃ u, I = u * V := ⟨_, (div_mul_cancel₀ _ Vp.ne').symm⟩
  have e (u : ℝ) : (u*V)^2/V = u^2*V := by field_simp
  rw [hm] at i3 P ⊢; rw [e] at P ho; rw [le_div_iff₀ (by positivity)] at P
  --> P : ((∫ (x : Space) in Box l h, f x ^ 2) - m ^ 2 * V) * w ^ 2 ≤ ∫ (x : Space) in Box l h, ∑ k, pd k f x ^ 2
  --> i3 : HI (volume.restrict (Box l h)) f (m * V)
  --> ho : u * V - b * V + (J - u ^ 2 * V) / (a * w ^ 2 / 2 + b - M) ≤ o * V ^ 2  ⊢ -(o * (m * V) ^ 2) ≤ …
  generalize hx : a*w^2/2+b-M = X at *
  --> X : ℝ;  hx : a * w ^ 2 / 2 + b - M = X;  hX : 0 < X
  --> ho : u * V - b * V + (J - u ^ 2 * V) / X ≤ o * V ^ 2
  have := ((((i5.sub (((i4.sub (i3.cm (2*m))).add (i0.cm (m^2))).cm (w^2))).cm (a/2)).sub (((i1.sub (i0.cm b)).add (((i2.sub (i1.cm (2*u))).add (i0.cm (u^2))).cm X⁻¹)).cm (m^2))).sub ((i3.sub (i0.cm m)).cm (2*m*(u-b)))).lae
    (Box_hi l h (f := fun x => a * (1/2 * ∑ k, pd k f x * pd k f x) + b * (f x * f x) - U x * f x * f x) (by fun_prop)) ((ae_restrict_mem (Box_meas l h)).mono fun x hb => by
      --> x : Space;  hb : x ∈ Box l h
      --> ⊢ a / 2 * (∑ k, pd k f x ^ 2 - w ^ 2 * (f x ^ 2 - 2 * m * f x + m ^ 2 * 1)) - m ^ 2 * (U x - b * 1 + X⁻¹ * (U x ^ 2 - 2 * u * U x + u ^ 2 * 1)) - 2 * m * (u - b) * (f x - m * 1) ≤ …
      have h1 : 0 ≤ m^2*(U x-u)^2*X⁻¹ - 2*m*(U x-u)*(f x-m) + (a*w^2/2+b-M)*(f x-m)^2 :=
        (show 0 ≤ (m*(U x-u)-X*(f x-m))^2/X by positivity).trans_eq (by rw [hx]; field_simp; /-> ⊢ (m * (U x - u) - X * (f x - m)) ^ 2 = m * (U x - u) * (m * (U x - u) - X * (f x - m) * 2) + X ^ 2 * (f x - m) ^ 2 -/ ring)
      have h2 := mul_le_mul_of_nonneg_right (hM x hb) (sq_nonneg (f x-m))
      --> h2 : U x * (f x - m) ^ 2 ≤ M * (f x - m) ^ 2
      simp only [Fin.sum_univ_three]; /-> ⊢ a / 2 * (pd 0 f x ^ 2 + pd 1 f x ^ 2 + pd 2 f x ^ 2 - …) - … - 2 * m * (u - b) * (f x - m * 1) ≤ a * (1 / 2 * (pd 0 f x * pd 0 f x + pd 1 f x * pd 1 f x + pd 2 f x * pd 2 f x)) + b * (f x * f x) - U x * f x * f x -/ linarith)
  --> this : a / 2 * ((∫ (x : Space) in Box l h, ∑ k, pd k f x ^ 2) - w ^ 2 * ((∫ (x : Space) in Box l h, f x ^ 2) - 2 * m * (m * V) + m ^ 2 * V)) - m ^ 2 * (u * V - b * V + X⁻¹ * (J - 2 * u * (u * V) + u ^ 2 * V)) - 2 * m * (u - b) * (m * V - m * V) ≤ ∫ (x : Space) in Box l h, a * (1 / 2 * ∑ k, pd k f x * pd k f x) + b * (f x * f x) - U x * f x * f x
  rw [div_eq_mul_inv] at ho
  --> ho : u * V - b * V + (J - u ^ 2 * V) * X⁻¹ ≤ o * V ^ 2
  linarith [mul_le_mul_of_nonneg_right ho (sq_nonneg m), mul_le_mul_of_nonneg_right P ha.le]
lemma n1_cont (t) : Continuous (n1 t) := by unfold n1; fun_prop
lemma cdf_der {t : ℝ} (h : 0 < t) (x) : HasDerivAt (cdf t) (n1 t x) x := by
  refine ((((Continuous.integral_hasStrictDerivAt (f := fun t : ℝ => exp (-t^2)) (by fun_prop) 0 _).hasDerivAt.comp x ((hasDerivAt_id' x).div_const √t)).const_mul (2/√π)).div_const 2).congr_deriv ?_
  rw [n1, div_pow, sq_sqrt h.le, sqrt_mul pi_pos.le, neg_div]; ring
lemma hdf_der {t : ℝ} (h : 0 < t) (x) : HasDerivAt (hdf t) (cdf t x) x := by
  refine (((hasDerivAt_id' x).fun_mul (cdf_der h x)).fun_add ((((((hasDerivAt_id' x).fun_pow 2).fun_neg.div_const t).exp).div_const √(π*t)).const_mul (t/2))).congr_deriv ?_
  simp [n1]; field_simp; ring
lemma Box_G {l h : Fin 3 → ℝ} (lh : ∀ k, l k < h k) {t : ℝ} (ht : 0 < t) (A) :
    HI (volume.restrict (Box l h)) (G t A) (∏ k, (cdf t (h k - A k) - cdf t (l k - A k))) :=
  ⟨(G_dec ht A).int.integrableOn, by
    --> ⊢ ∫ (x : Space) in Box l h, G t A x = ∏ k, (cdf t (h k - A.ofLp k) - cdf t (l k - A.ofLp k))
    simp only [G_prod]
    --> ⊢ ∫ (x : Space) in Box l h, ∏ x_1, n1 t (x.ofLp x_1 - A.ofLp x_1) = ∏ x, (cdf t (h x - A.ofLp x) - cdf t (l x - A.ofLp x))
    exact Box_prod lh (f := fun k x => n1 t (x - A k)) (F := fun k x => cdf t (x - A k)) (fun k => (n1_cont t).comp (by fun_prop)) fun k x => (cdf_der ht _).comp_sub_const _ _⟩
end LiO
end

/-! ## Four -/
noncomputable section
open MeasureTheory Finset Real Filter Topology Numerics
set_option maxHeartbeats 400000
namespace LiO
structure Src (f : Space → ℝ) : Prop where
  i : Integrable f
  b : ∃ C, ∀ x, |f x| ≤ C
variable {f g d : Space → ℝ} {t : ℝ}
lemma Dec.src (h : Dec f) : Src f := ⟨h.int, h.bdd⟩
lemma Src.lin (h : Src f) (i : Src g) (a b : ℝ) : Src fun x => a * f x + b * g x :=
  ⟨(h.i.const_mul a).add (i.i.const_mul b), let ⟨C, c⟩ := h.b; let ⟨D, d⟩ := i.b
    ⟨|a| * C + |b| * D, fun x => (abs_add_le _ _).trans (by rw [abs_mul, abs_mul]; gcongr; /-> ⊢ |f x| ≤ C -/ exacts [c x, d x])⟩⟩
lemma lc_zero (c) (u : ℕ → Space → ℝ) : lc 0 c u = fun x => 0 * u 0 x + 0 * u 0 x := by ext; /-> x✝ : Space  ⊢ lc 0 c u x✝ = 0 * u 0 x✝ + 0 * u 0 x✝ -/ simp [lc]
lemma lc_succ (n c) (u : ℕ → Space → ℝ) : lc (n+1) c u = fun x => 1 * lc n c u x + c n * u n x := by ext; /-> x✝ : Space  ⊢ lc (n + 1) c u x✝ = 1 * lc n c u x✝ + c n * u n x✝ -/ simp [lc, sum_range_succ]
lemma Src.lc {u : ℕ → Space → ℝ} (h : ∀ i, Src (u i)) (n c) : Src (lc n c u) := by
  induction n with
  --> ⊢ Src (LiO.lc 0 c u)
  | zero => rw [lc_zero]; /-> ⊢ Src fun x => 0 * u 0 x + 0 * u 0 x -/ exact (h 0).lin (h 0) _ _
  --> ih : Src (LiO.lc n c u)  ⊢ Src (LiO.lc (n + 1) c u)
  | succ n ih => rw [lc_succ]; /-> ⊢ Src fun x => 1 * LiO.lc n c u x + c n * u n x -/ exact ih.lin (h n) _ _
lemma Src.mul (h : Src f) (c : AEStronglyMeasurable g volume) {C} (b : ∀ x, |g x| ≤ C) : HI volume (fun x => g x * f x) (∫ x, g x * f x) := .of (h.i.bdd_mul c (.of_forall b))
lemma Src.ip (h : Src f) (i : Src g) : HI volume (fun x => f x * g x) (ip f g) := let ⟨_, c⟩ := h.b; i.mul h.i.1 c
abbrev v2 : Measure (Space × Space) := volume.prod volume
def Bt (t : ℝ) (f g : Space → ℝ) : ℝ := if t = 0 then ip f g else ∫ z, G t z.1 z.2 * (f z.1 * g z.2) ∂v2
lemma G_comm (t x y) : G t x y = G t y x := by rw [G, dd_comm, G]
lemma G_bd (h : 0 < t) (x y) : |G t x y| ≤ nd t 0 := (abs_of_nonneg (nd_nn _ _)).trans_le (nd_anti h (dd_pos _ _))
lemma Bt_hi (h : 0 < t) (a : Src f) (b : Src g) : HI v2 (fun z => G t z.1 z.2 * (f z.1 * g z.2)) (Bt t f g) :=
  ⟨(a.i.mul_prod b.i).bdd_mul (Continuous.aestronglyMeasurable (by unfold G nd dd; fun_prop)) (.of_forall fun z => G_bd h z.1 z.2), (if_neg h.ne').symm⟩
lemma Bt_comm (t f g) : Bt t f g = Bt t g f := by
  rw [Bt, Bt, ip_comm, ← integral_prod_swap]; congr 2; ext z; rw [G_comm, mul_comm (f _)]; /-> z : Space × Space  ⊢ G t z.swap.2 z.swap.1 * (g z.swap.2 * f z.swap.1) = G t z.1 z.2 * (g z.1 * f z.2) -/ rfl
lemma Bt_zero (f g) : Bt 0 f g = ip f g := if_pos rfl
lemma Bt_lin (h : 0 ≤ t) (i : Src f) (j : Src g) (k : Src d) (a b) : Bt t (fun x => a * f x + b * g x) d = a * Bt t f d + b * Bt t g d := by
  obtain rfl | h := h.eq_or_lt
  --> h : 0 ≤ 0  ⊢ Bt 0 (fun x => a * f x + b * g x) d = a * Bt 0 f d + b * Bt 0 g d
  · simp only [Bt_zero]; /-> ⊢ ip (fun x => a * f x + b * g x) d = a * ip f d + b * ip g d -/ exact ((((i.ip k).cm a).add ((j.ip k).cm b)).fn fun x => by ring).2
  --> h : 0 < t
  · exact (Bt_hi h (i.lin j a b) k).eq (((Bt_hi h i k).cm a).add ((Bt_hi h j k).cm b)) fun x => by ring
lemma Bt_cv (h : 0 < t) (a : Src f) (b : Src g) : Bt t f g = ip (fun y => ip f (G t y)) g :=
  ((Bt_hi h a b).snd.fn fun y => by simp only [ip, ← integral_mul_const, G_comm t y]; congr 1; ext; ring).2.symm
lemma Bt_G {u : ℝ} (h : 0 ≤ t) (i : 0 < u) (A) (b : Src g) : Bt t (G u A) g = ip (G (u+t) A) g := by
  obtain rfl | h := h.eq_or_lt
  --> h : 0 ≤ 0  ⊢ Bt 0 (G u A) g = ip (G (u + 0) A) g
  · simp [Bt_zero]
  --> h : 0 < t
  · rw [Bt_cv h (G_dec i A).src b]; congr 1; ext y; /-> y : Space  ⊢ ip (G u A) (G t y) = G (u + t) A y -/ exact (G_ov i h A y).2.trans (G_comm _ _ _)
def Ind (l h : Fin 3 → ℝ) : Space → ℝ := (Box l h).indicator fun _ => 1
lemma Ind_src (l h) : Src (Ind l h) := ⟨IntegrableOn.integrable_indicator (Box_hi l h continuous_const).1 (Box_meas l h), 1, fun x => by by_cases e : x ∈ Box l h <;> simp [Ind, e]⟩
lemma Ind_ip (l h f) : ip (Ind l h) f = ∫ x in Box l h, f x := by
  rw [← integral_indicator (Box_meas l h), ip]; congr 1; ext x; /-> x : Space  ⊢ Ind l h x * f x = (Box l h).indicator f x -/ by_cases e : x ∈ Box l h <;> simp [Ind, e]
lemma Bt_box {l h a b : Fin 3 → ℝ} (lh : ∀ k, l k < h k) (ab : ∀ k, a k < b k) (p : 0 < t) :
    Bt t (Ind l h) (Ind a b) = ∏ k, (hdf t (h k - a k) - hdf t (l k - a k) - hdf t (h k - b k) + hdf t (l k - b k)) := by
  have c : Continuous (cdf t) := continuous_iff_continuousAt.2 fun x => (cdf_der p x).continuousAt
  rw [Bt_cv p (Ind_src _ _) (Ind_src _ _), ip_comm]; simp only [Ind_ip, (Box_G lh p _).2]
  --> ⊢ ∫ (y : Space) in Box a b, ∏ x, (cdf t (h x - y.ofLp x) - cdf t (l x - y.ofLp x)) = …
  rw [Box_prod ab (f := fun k x => cdf t (h k - x) - cdf t (l k - x)) (F := fun k x => hdf t (l k - x) - hdf t (h k - x)) (fun k => by fun_prop)
    fun k x => (((hdf_der p _).comp_const_sub _ _).fun_sub ((hdf_der p _).comp_const_sub _ _)).congr_deriv (by ring)]
  --> ⊢ ∏ k, (hdf t (l k - b k) - hdf t (h k - b k) - (hdf t (l k - a k) - hdf t (h k - a k))) = …
  exact prod_congr rfl fun _ _ => by ring
lemma ip_box {l h a b : Fin 3 → ℝ} (lh : ∀ k, l k < h k) (ab : ∀ k, a k < b k) :
    ip (Ind l h) (Ind a b) = ∏ k, (|h k - a k|/2 - |l k - a k|/2 - |h k - b k|/2 + |l k - b k|/2) := by
  classical
  refine ((hi_prod (f := fun k => (Set.Ioc (l k) (h k) ∩ Set.Ioc (a k) (b k)).indicator fun _ => 1) fun k => ?_).fn fun x => ?_).2
  --> k : Fin 3  ⊢ HI volume ((Set.Ioc (l k) (h k) ∩ Set.Ioc (a k) (b k)).indicator fun x => 1) …
  · rw [Set.Ioc_inter_Ioc]
    --> ⊢ HI volume ((Set.Ioc (max (l k) (a k)) (min (h k) (b k))).indicator fun x => 1) …
    refine ⟨continuous_const.integrableOn_Ioc.integrable_indicator measurableSet_Ioc, ?_⟩
    --> ⊢ ∫ (x : ℝ), … (fun x => 1) x = … + |l k - b k| / 2
    rw [integral_indicator_const _ measurableSet_Ioc, volume_real_Ioc, smul_eq_mul]
    --> ⊢ max (min (h k) (b k) - max (l k) (a k)) 0 * 1 = …
    have := lh k; have := ab k; clear lh ab; /-> this✝ : l k < h k;  this : a k < b k -/ grind (splits := 40)
  --> x : Space
  --> ⊢ Ind l h x * Ind a b x = ∏ k, (Set.Ioc (l k) (h k) ∩ Set.Ioc (a k) (b k)).indicator (fun x => 1) (x.ofLp k)
  · simp only [Ind, Set.indicator_apply, prod_ite_zero, Set.mem_inter_iff, mem_univ, true_imp_iff, forall_and, ite_zero_mul_ite_zero, mul_one, prod_const_one]
    --> ⊢ (if x ∈ Box l h ∧ x ∈ Box a b then 1 else 0) = if (∀ (x_1 : Fin 3), x.ofLp x_1 ∈ Set.Ioc (l x_1) (h x_1)) ∧ ∀ (x_1 : Fin 3), x.ofLp x_1 ∈ Set.Ioc (a x_1) (b x_1) then 1 else 0
    exact if_congr Iff.rfl rfl rfl
def ph (k x : Space) : ℝ := ∑ j, k j * (x j - 0)
def Co (f : Space → ℝ) (k : Space) : ℝ := ∫ x, cos (ph k x) * f x
def Si (f : Space → ℝ) (k : Space) : ℝ := ∫ x, sin (ph k x) * f x
def fw (t : ℝ) (k : Space) : ℝ := exp (-(t * (dd k 0/4))) / (2*π)^3
lemma polC (k) : Pol fun x => cos (ph k x) := .bdd (by unfold ph; fun_prop) 1 fun _ => abs_cos_le_one _
lemma polS (k) : Pol fun x => sin (ph k x) := .bdd (by unfold ph; fun_prop) 1 fun _ => abs_sin_le_one _
lemma Src.co (h : Src f) (k) : HI volume (fun x => cos (ph k x) * f x) (Co f k) := h.mul (polC k).1.aestronglyMeasurable fun _ => abs_cos_le_one _
lemma Src.si (h : Src f) (k) : HI volume (fun x => sin (ph k x) * f x) (Si f k) := h.mul (polS k).1.aestronglyMeasurable fun _ => abs_sin_le_one _
lemma G_four (h : 0 < t) (x y) : ∫ k, fw t k * cos (ph k x - ph k y) = G t x y := by
  have b : 0 < ((t/4 : ℝ) : ℂ).re := by rw [Complex.ofReal_re]; /-> ⊢ 0 < t / 4 -/ positivity
  have := integral_re (GaussianFourier.integrable_cexp_neg_mul_sq_norm_add b Complex.I (x-y))
  --> this : ∫ (x_1 : Space), RCLike.re (Complex.exp (-↑(t / 4) * ↑‖x_1‖ ^ 2 + Complex.I * ↑(inner ℝ (x - y) x_1))) = RCLike.re (∫ (x_1 : Space), Complex.exp (-↑(t / 4) * ↑‖x_1‖ ^ 2 + Complex.I * ↑(inner ℝ (x - y) x_1)))
  have e : (π/(t/4))^((3:ℝ)/2) * exp (-dd x y/t) = (2*π)^3 * G t x y := by
    rw [show π/(t/4) = (2*π/√(π*t))^2 by rw [div_pow, sq_sqrt (by positivity)]; field_simp; norm_num, ← rpow_natCast_mul (by positivity), G_comm, G, nd]; norm_num; /-> ⊢ (2 * π / √(π * t)) ^ 3 * rexp (-dd x y / t) = (2 * π) ^ 3 * (rexp (-dd x y / t) / √(π * t) ^ 3) -/ ring
  rw [(GaussianFourier.integral_cexp_neg_mul_sq_norm_add b _ _).trans (c := (((2*π)^3 * G t x y : ℝ) : ℂ)) (by
    --> ⊢ (↑π / ↑(t / 4)) ^ (↑(Module.finrank ℝ Space) / 2) * Complex.exp (Complex.I ^ 2 * ↑‖x - y‖ ^ 2 / (4 * ↑(t / 4))) = ↑((2 * π) ^ 3 * G t x y)
    rw [← e, Complex.ofReal_mul, Complex.ofReal_cpow (by positivity), dd_eq]; simp; left; ring_nf)] at this
  --> this : … = RCLike.re ↑((2 * π) ^ 3 * G t x y)
  refine mul_left_cancel₀ (a := (2*π)^3) (by positivity) (Eq.trans ?_ this)
  --> ⊢ (2 * π) ^ 3 * … = ∫ (x_1 : Space), RCLike.re (Complex.exp (-↑(t / 4) * ↑‖x_1‖ ^ 2 + Complex.I * ↑(inner ℝ (x - y) x_1)))
  rw [← integral_const_mul]; congr 1; ext k
  --> k : Space
  --> ⊢ (2 * π) ^ 3 * (fw t k * cos (ph k x - ph k y)) = RCLike.re (Complex.exp (-↑(t / 4) * ↑‖k‖ ^ 2 + Complex.I * ↑(inner ℝ (x - y) k)))
  rw [RCLike.re_to_complex, Complex.exp_re, ← mul_assoc, fw, mul_div_cancel₀ _ (by positivity), ← Complex.ofReal_pow]
  --> ⊢ rexp (-(t * (dd k 0 / 4))) * cos (ph k x - ph k y) = rexp (-↑(t / 4) * ↑(‖k‖ ^ 2) + Complex.I * ↑(inner ℝ (x - y) k)).re * cos (-↑(t / 4) * ↑(‖k‖ ^ 2) + Complex.I * ↑(inner ℝ (x - y) k)).im
  congr 2
  --> ⊢ -(t * (dd k 0 / 4)) = (-↑(t / 4) * ↑(‖k‖ ^ 2) + Complex.I * ↑(inner ℝ (x - y) k)).re
  · simp [dd_eq, -Complex.ofReal_pow]; /-> ⊢ t * (‖k‖ ^ 2 / 4) = t / 4 * ‖k‖ ^ 2 -/ ring
  --> ⊢ ph k x - ph k y = (-↑(t / 4) * ↑(‖k‖ ^ 2) + Complex.I * ↑(inner ℝ (x - y) k)).im
  · simp [ph, PiLp.inner_apply, Fin.sum_univ_three, -Complex.ofReal_pow]; /-> ⊢ k.ofLp 0 * x.ofLp 0 + k.ofLp 1 * x.ofLp 1 + k.ofLp 2 * x.ofLp 2 - (k.ofLp 0 * y.ofLp 0 + k.ofLp 1 * y.ofLp 1 + k.ofLp 2 * y.ofLp 2) = k.ofLp 0 * (x.ofLp 0 - y.ofLp 0) + k.ofLp 1 * (x.ofLp 1 - y.ofLp 1) + k.ofLp 2 * (x.ofLp 2 - y.ofLp 2) -/ ring
lemma Bt_four (h : 0 < t) (a : Src f) (b : Src g) : HI volume (fun k => fw t k * (Co f k * Co g k + Si f k * Si g k)) (Bt t f g) := by
  have w : Integrable (fw t) := (((G_hi (t := 4/t) (by positivity) 0).cm (1/nd (4/t) 0/(2*π)^3)).fn fun k => by
    --> k : Space  ⊢ fw t k = 1 / nd (4 / t) 0 / (2 * π) ^ 3 * G (4 / t) 0 k
    have := nd_pos (t := 4/t) (by positivity) 0
    --> this : 0 < nd (4 / t) 0
    rw [G, nd_eq _ (dd _ _), fw]; field_simp).1
  have I := HI.of ((w.mul_prod (a.i.mul_prod b.i)).mul_bdd (g := fun w => cos (ph w.1 w.2.1 - ph w.1 w.2.2)) (c := 1)
    (Continuous.aestronglyMeasurable (by unfold ph; fun_prop)) (.of_forall fun _ => abs_cos_le_one _))
  --> I : HI (volume.prod (volume.prod volume)) (fun x => fw t x.1 * (f x.2.1 * g x.2.2) * cos (ph x.1 x.2.1 - ph x.1 x.2.2)) (∫ (x : Space × Space × Space), fw t x.1 * (f x.2.1 * g x.2.2) * cos (ph x.1 x.2.1 - ph x.1 x.2.2) ∂volume.prod (volume.prod volume))
  refine I.fst.to (fun k => Eq.symm ?_) ((Bt_hi h a b).eq I.snd fun z => ?_)
  --> k : Space
  --> ⊢ ∫ (y : Space × Space), fw t (k, y).1 * (f (k, y).2.1 * g (k, y).2.2) * cos (ph (k, y).1 (k, y).2.1 - ph (k, y).1 (k, y).2.2) ∂volume.prod volume = …
  · exact (((((a.co k).prod (b.co k)).add ((a.si k).prod (b.si k))).cm (fw t k)).fn fun z => by simp only [cos_sub]; ring).2
  --> z : Space × Space
  --> ⊢ G t z.1 z.2 * (f z.1 * g z.2) = ∫ (x : Space), fw t (x, z).1 * (f (x, z).2.1 * g (x, z).2.2) * cos (ph (x, z).1 (x, z).2.1 - ph (x, z).1 (x, z).2.2)
  · rw [← G_four h, ← integral_mul_const]; congr 1; ext; /-> x✝ : Space  ⊢ fw t x✝ * cos (ph x✝ z.1 - ph x✝ z.2) * (f z.1 * g z.2) = fw t (x✝, z).1 * (f (x✝, z).2.1 * g (x✝, z).2.2) * cos (ph (x✝, z).1 (x✝, z).2.1 - ph (x✝, z).1 (x✝, z).2.2) -/ ring
lemma Bt_le (h : 0 < t) (a : Src f) : Bt t f f ≤ ip f f := by
  have A : HI v2 (fun z => f z.1 * f z.1 * G t z.1 z.2) _ := (((a.ip a).prod (G_hi h 0)).comp (measurePreserving_prod_sub volume volume)).fn fun z => by simp [G, dd]
  --> A : HI v2 (fun z => f z.1 * f z.1 * G t z.1 z.2) (ip f f * 1)
  linarith [((Bt_hi h a a).cm 2).le (A.add (A.comp Measure.measurePreserving_swap)) fun z => by
    --> z : Space × Space
    --> ⊢ 2 * (G t z.1 z.2 * (f z.1 * f z.2)) ≤ f z.1 * f z.1 * G t z.1 z.2 + f z.swap.1 * f z.swap.1 * G t z.swap.1 z.swap.2
    have : 0 ≤ G t z.1 z.2 * (f z.1 - f z.2)^2 := mul_nonneg (nd_nn _ _) (sq_nonneg _)
    simp only [Prod.swap, G_comm t z.2]; /-> ⊢ 2 * (G t z.1 z.2 * (f z.1 * f z.2)) ≤ f z.1 * f z.1 * G t z.1 z.2 + f z.2 * f z.2 * G t z.1 z.2 -/ linarith]
lemma Bt_mono {u : ℝ} (h : 0 < t) (i : 0 ≤ u) (a : Src f) : Bt (t+u) f f ≤ Bt u f f := by
  obtain rfl | i := i.eq_or_lt
  --> i : 0 ≤ 0  ⊢ Bt (t + 0) f f ≤ Bt 0 f f
  · simpa [Bt_zero] using Bt_le h a
  --> i : 0 < u
  · refine (Bt_four (add_pos h i) a a).le (Bt_four i a a) fun k => mul_le_mul_of_nonneg_right ?_ (by nlinarith)
    --> k : Space  ⊢ fw (t + u) k ≤ fw u k
    have := dd_pos k 0
    --> this : 0 ≤ dd k 0
    unfold fw; gcongr; /-> ⊢ u ≤ t + u -/ linarith
lemma Bt_lim (a : Src f) (b : Dec g) {C} (h : ∀ t, 0 < t → Bt t f g ≤ C) : ip f g ≤ C := by
  obtain ⟨D, d⟩ := b.bdd
  --> D : ℝ;  d : ∀ (x : Space), |g x| ≤ D
  have gc := b.1
  --> gc : Continuous g
  have i := a.i.mul_prod (G_hi one_pos 0).1
  --> i : Integrable (fun z => f z.1 * G 1 0 z.2) (volume.prod volume)
  have m (r : ℝ) := i.mul_bdd (g := fun z => g (z.1 + r • z.2)) (Continuous.aestronglyMeasurable (by fun_prop)) (.of_forall fun _ => d _)
  --> m : ∀ (r : ℝ), Integrable (fun x => f x.1 * G 1 0 x.2 * g (x.1 + r • x.2)) (volume.prod volume)
  have c := continuous_of_dominated (fun r => (m r).1) (fun r => .of_forall fun z => by rw [norm_mul]; exact mul_le_mul_of_nonneg_left (d _) (norm_nonneg _)) (i.norm.mul_const D) (.of_forall fun z => by fun_prop)
  --> c : Continuous fun x => ∫ (a : Space × Space), f a.1 * G 1 0 a.2 * g (a.1 + x • a.2) ∂volume.prod volume
  refine le_trans (le_of_eq ?_) (le_of_tendsto (c.continuousWithinAt (s := Set.Ioi 0) (x := 0)) (eventually_nhdsWithin_of_forall fun r (p : 0 < r) => le_trans (le_of_eq ?_) (h (r^2) (by positivity))))
  --> ⊢ ip f g = (fun x => ∫ (a : Space × Space), f a.1 * G 1 0 a.2 * g (a.1 + x • a.2) ∂volume.prod volume) 0
  · exact (((a.ip b.src).prod (G_hi one_pos 0)).to (fun z => by simp; ring) (mul_one _).symm).2.symm
  --> r : ℝ;  p : 0 < r
  --> ⊢ ∫ (a : Space × Space), f a.1 * G 1 0 a.2 * g (a.1 + r • a.2) ∂volume.prod volume = Bt (r ^ 2) f g
  · refine (HI.of (m r)).fst.eq (Bt_hi (by positivity) a b.src).fst fun x => ?_
    --> x : Space
    --> ⊢ ∫ (y : Space), f (x, y).1 * G 1 0 (x, y).2 * g ((x, y).1 + r • (x, y).2) = ∫ (y : Space), G (r ^ 2) (x, y).1 (x, y).2 * (f (x, y).1 * g (x, y).2) ∂volume
    have := Measure.integral_comp_smul_of_nonneg volume (fun y => G (r^2) x (x+y) * (f x * g (x+y))) r (hR := p.le)
    --> this : ∫ (x_1 : Space), G (r ^ 2) x (x + r • x_1) * (f x * g (x + r • x_1)) = (r ^ Module.finrank ℝ Space)⁻¹ • ∫ (x_1 : Space), G (r ^ 2) x (x + x_1) * (f x * g (x + x_1))
    rw [integral_add_left_eq_self (fun y => G (r^2) x y * (f x * g y)), smul_eq_mul, eq_inv_mul_iff_mul_eq₀ (by positivity), ← integral_const_mul] at this
    --> this : ∫ (a : Space), r ^ Module.finrank ℝ Space * (G (r ^ 2) x (x + r • a) * (f x * g (x + r • a))) = ∫ (x_1 : Space), G (r ^ 2) x x_1 * (f x * g x_1) ∂volume
    refine Eq.trans ?_ this; congr 1; ext z
    --> z : Space
    --> ⊢ f (x, z).1 * G 1 0 (x, z).2 * g ((x, z).1 + r • (x, z).2) = r ^ Module.finrank ℝ Space * (G (r ^ 2) x (x + r • z) * (f x * g (x + r • z)))
    have : dd (x + r • z) x = r^2 * dd z 0 := by simp [dd, Fin.sum_univ_three]; /-> ⊢ (r * z.ofLp 0) ^ 2 + (r * z.ofLp 1) ^ 2 + (r * z.ofLp 2) ^ 2 = r ^ 2 * (z.ofLp 0 ^ 2 + z.ofLp 1 ^ 2 + z.ofLp 2 ^ 2) -/ ring
    simp only [G, nd, this, sqrt_mul pi_pos.le, sqrt_sq p.le, finrank_euclideanSpace_fin, sqrt_one]; /-> ⊢ f x * (rexp (-dd z 0 / 1) / (√π * 1) ^ 3) * g (x + r • z) = r ^ 3 * (rexp (-(r ^ 2 * dd z 0) / r ^ 2) / (√π * r) ^ 3 * (f x * g (x + r • z))) -/ field_simp
lemma four_pd (n : Nice f) (j k) : Co (pd j f) k = k j * Si f k ∧ Si (pd j f) k = -k j * Co f k := by
  have h : HG (ph k) fun j _ => k j := (HG.sum univ fun j => (HG.co j 0).cm (k j)).to fun _ _ => by simp
  --> h : HG (ph k) fun j x => k.ofLp j
  have c : HG (fun x => cos (ph k x)) fun j x => -k j * sin (ph k x) := fun j x => (h j x).cos.congr_deriv (by simp; /-> x : Space  ⊢ sin (ph k x) * k.ofLp j = k.ofLp j * sin (ph k x) -/ ring)
  have s : HG (fun x => sin (ph k x)) fun j x => k j * cos (ph k x) := fun j x => (h j x).sin.congr_deriv (by simp; /-> x : Space  ⊢ cos (ph k x) * k.ofLp j = k.ofLp j * cos (ph k x) -/ ring)
  constructor
  --> ⊢ Co (pd j f) k = k.ofLp j * Si f k
  · exact ((((c.mul n.g).ibp ((polC k).dec n.d) j ((((polS k).cm _).dec n.d).add ((polC k).dec (n.p j)))).add ((n.d.src.si k).cm (k j))).to (fun x => by ring) (by ring)).2
  --> ⊢ Si (pd j f) k = -k.ofLp j * Co f k
  · exact ((((s.mul n.g).ibp ((polS k).dec n.d) j ((((polC k).cm _).dec n.d).add ((polS k).dec (n.p j)))).sub ((n.d.src.co k).cm (k j))).to (fun x => by ring) (by ring)).2
lemma dual {n : ℕ} {c u : ℕ → ℝ} {a b : ℝ} (hc : ∀ l < n, 0 ≤ c l) (hu : ∀ l, 0 ≤ u l) (pa : 0 < a) (pb : 0 < b)
    (m : ∀ s, 0 ≤ s → 1 ≤ (∑ l ∈ range n, c l * exp (-(u l * s))) * (2*a*s+b)) (hf : Nice f) (hd : Src d) :
    ip d f ≤ (NN a b f f + ∑ l ∈ range n, c l * Bt (u l) d d)/2 := by
  refine Bt_lim hd hf.d fun t h => ?_
  --> t : ℝ;  h : 0 < t  ⊢ Bt t d f ≤ (NN a b f f + ∑ l ∈ range n, c l * Bt (u l) d d) / 2
  have s := hf.d.src; have p (j) := (hf.p j).src
  --> s : Src f;  p : ∀ (j : Fin 3), Src (pd j f)
  rw [le_div_iff₀' two_pos]
  --> ⊢ 2 * Bt t d f ≤ NN a b f f + ∑ l ∈ range n, c l * Bt (u l) d d
  refine (((Bt_four h hd s).cm 2).le (((((HI.sum univ fun j => Bt_four h (p j) (p j)).cm (1/2)).cm a).add ((Bt_four h s s).cm b)).add
    (HI.sum (range n) fun l => (Bt_four (add_pos_of_pos_of_nonneg h (hu l)) hd hd).cm (c l))) fun k => ?_).trans ?_
  --> k : Space
  --> ⊢ 2 * (fw t k * (Co d k * Co f k + Si d k * Si f k)) ≤ a * (1 / 2 * ∑ i, fw t k * (Co (pd i f) k * Co (pd i f) k + Si (pd i f) k * Si (pd i f) k)) + b * (fw t k * (Co f k * Co f k + Si f k * Si f k)) + ∑ i ∈ range n, c i * (fw (t + u i) k * (Co d k * Co d k + Si d k * Si d k))
  · have e (z : ℝ) : ∑ l ∈ range n, c l * (fw (t+u l) k * z) = (∑ l ∈ range n, c l * exp (-(u l * (dd k 0/4)))) * (fw t k * z) := by
      rw [sum_mul]; scong; simp only [fw, add_mul, neg_add, exp_add]; /-> x✝ : x✝¹ ∈ range n  ⊢ c x✝¹ * (rexp (-(t * (dd k 0 / 4))) * rexp (-(u x✝¹ * (dd k 0 / 4))) / (2 * π) ^ 3 * z) = c x✝¹ * rexp (-(u x✝¹ * (dd k 0 / 4))) * (rexp (-(t * (dd k 0 / 4))) / (2 * π) ^ 3 * z) -/ ring
    have := dd_pos k 0
    --> this : 0 ≤ dd k 0
    have m := m (dd k 0/4) (by positivity)
    --> m : 1 ≤ (∑ l ∈ range n, c l * rexp (-(u l * (dd k 0 / 4)))) * (2 * a * (dd k 0 / 4) + b)
    rw [e]; generalize ∑ l ∈ range n, c l * exp (-(u l * (dd k 0/4))) = M at m ⊢
    --> M : ℝ;  m : 1 ≤ M * (2 * a * (dd k 0 / 4) + b)
    --> ⊢ … ≤ … + M * (fw t k * (Co d k * Co d k + Si d k * Si d k))
    have w : 0 ≤ fw t k := by unfold fw; /-> ⊢ 0 ≤ rexp (-(t * (dd k 0 / 4))) / (2 * π) ^ 3 -/ positivity
    have q (x y : ℝ) : 2*x*y ≤ (2*a*(dd k 0/4)+b) * y^2 + M * x^2 := by
      have N : 0 < 2*a*(dd k 0/4)+b := by positivity
      generalize 2*a*(dd k 0/4)+b = z at m N
      --> z : ℝ;  m : 1 ≤ M * z;  N : 0 < z  ⊢ 2 * x * y ≤ z * y ^ 2 + M * x ^ 2
      refine le_of_mul_le_mul_left ?_ N
      --> ⊢ z * (2 * x * y) ≤ z * (z * y ^ 2 + M * x ^ 2)
      linarith [sq_nonneg (z*y-x), mul_le_mul_of_nonneg_right m (sq_nonneg x)]
    have := mul_le_mul_of_nonneg_left (add_le_add (q (Co d k) (Co f k)) (q (Si d k) (Si f k))) w
    --> this : fw t k * (2 * Co d k * Co f k + 2 * Si d k * Si f k) ≤ fw t k * ((2 * a * (dd k 0 / 4) + b) * Co f k ^ 2 + M * Co d k ^ 2 + ((2 * a * (dd k 0 / 4) + b) * Si f k ^ 2 + M * Si d k ^ 2))
    simp only [four_pd hf, Fin.sum_univ_three, dd, PiLp.zero_apply] at this ⊢; linarith
  --> ⊢ a * (1 / 2 * ∑ i, Bt t (pd i f) (pd i f)) + b * Bt t f f + ∑ i ∈ range n, c i * Bt (t + u i) d d ≤ …
  · unfold NN kin; gcongr with j _ l k
    --> j : Fin 3;  a✝ : j ∈ univ  ⊢ Bt t (pd j f) (pd j f) ≤ ip (pd j f) (pd j f)
    exacts [Bt_le h (p j), Bt_le h s, hc l (mem_range.1 k), Bt_mono h (hu l) hd]
lemma pol_inv (h : 0 < t) (A) : Pol fun x => (dd x A + t)⁻¹ :=
  have p (x) : 0 < dd x A + t := add_pos_of_nonneg_of_pos (dd_pos x A) h
  .bdd (((Pol.dd A).1.add continuous_const).inv₀ fun x => (p x).ne') t⁻¹ fun x => by
    --> ⊢ |(dd x A + t)⁻¹| ≤ t⁻¹
    rw [abs_of_pos (inv_pos.2 (p x))]; gcongr; /-> ⊢ t ≤ dd x A + t -/ linarith [dd_pos x A]
lemma hardy1 (n : Nice f) (A) (h : 0 < t) : pot (fun x => dd x A * (dd x A + t)⁻¹^2) f f ≤ 8 * kin f f := by
  have p := pol_inv h A
  --> p : Pol fun x => (dd x A + t)⁻¹
  have u := HG.rad (F := fun s => (s+t)⁻¹) (F' := fun s => -1 * (s+t)⁻¹^2) (fun s _ => (((hasDerivAt_id' s).add_const t).fun_inv (by positivity)).congr_deriv (by simp [neg_div])) A
  --> u : HG (fun x => (dd x A + t)⁻¹) fun k x => -1 * (dd x A + t)⁻¹ ^ 2 * (2 * (x.ofLp k - A.ofLp k))
  have ff := n.d.mul n.d
  --> ff : Dec fun x => f x * f x
  have I (k) := ((HG.co k (A k)).mul (u.mul (n.g.mul n.g))).ibp ((Pol.co _ _).dec (p.dec ff)) k
    (((p.dec ff).cm _).add ((Pol.co _ _).dec ((((p.sq.cm _).mul ((Pol.co _ _).cm _)).dec ff).add (p.dec (((n.p k).mul n.d).add (n.d.mul (n.p k)))))))
  --> I : ∀ (k : Fin 3), HI volume (fun x => (if k = k then 1 else 0) * ((dd x A + t)⁻¹ * (f x * f x)) + (x.ofLp k - A.ofLp k) * (-1 * (dd x A + t)⁻¹ ^ 2 * (2 * (x.ofLp k - A.ofLp k)) * (f x * f x) + (dd x A + t)⁻¹ * (pd k f x * f x + f x * pd k f x))) 0
  refine ((((Pol.dd A).mul p.sq).pot n.d n.d).le (((n.kin n).cm 8).add ((HI.sum univ I).cm 2)) fun x => ?_).trans (by simp)
  --> x : Space
  --> ⊢ dd x A * (dd x A + t)⁻¹ ^ 2 * (f x * f x) ≤ 8 * (1 / 2 * ∑ k, pd k f x * pd k f x) + 2 * ∑ i, ((if i = i then 1 else 0) * ((dd x A + t)⁻¹ * (f x * f x)) + (x.ofLp i - A.ofLp i) * (-1 * (dd x A + t)⁻¹ ^ 2 * (2 * (x.ofLp i - A.ofLp i)) * (f x * f x) + (dd x A + t)⁻¹ * (pd i f x * f x + f x * pd i f x)))
  have := dd_pos x A
  --> this : 0 ≤ dd x A
  have a : dd x A * (dd x A + t)⁻¹ ≤ 1 := by rw [mul_inv_le_iff₀ (by positivity)]; /-> ⊢ dd x A ≤ 1 * (dd x A + t) -/ linarith
  have b := mul_le_mul_of_nonneg_right a (show 0 ≤ (dd x A + t)⁻¹ * f x^2 by positivity)
  --> b : dd x A * (dd x A + t)⁻¹ * ((dd x A + t)⁻¹ * f x ^ 2) ≤ 1 * ((dd x A + t)⁻¹ * f x ^ 2)
  generalize (dd x A + t)⁻¹ = z at b ⊢
  --> z : ℝ;  b : dd x A * z * (z * f x ^ 2) ≤ 1 * (z * f x ^ 2)
  --> ⊢ dd x A * z ^ 2 * (f x * f x) ≤ … + 2 * ∑ i, ((if i = i then 1 else 0) * (z * (f x * f x)) + (x.ofLp i - A.ofLp i) * (-1 * z ^ 2 * (2 * (x.ofLp i - A.ofLp i)) * (f x * f x) + z * (pd i f x * f x + f x * pd i f x)))
  have c : 0 ≤ ∑ k, (2*pd k f x + (x k - A k)*z*f x)^2 := by positivity
  simp only [Fin.sum_univ_three, dd, if_true] at b c ⊢; /-> b : ((x.ofLp 0 - A.ofLp 0) ^ 2 + (x.ofLp 1 - A.ofLp 1) ^ 2 + (x.ofLp 2 - A.ofLp 2) ^ 2) * z * (z * f x ^ 2) ≤ 1 * (z * f x ^ 2);  c : 0 ≤ (2 * pd 0 f x + (x.ofLp 0 - A.ofLp 0) * z * f x) ^ 2 + (2 * pd 1 f x + (x.ofLp 1 - A.ofLp 1) * z * f x) ^ 2 + (2 * pd 2 f x + (x.ofLp 2 - A.ofLp 2) * z * f x) ^ 2  ⊢ (long) -/ linarith
end LiO
end

/-! ## Many -/
noncomputable section
open MeasureTheory Finset Real Filter Topology Numerics
set_option maxHeartbeats 400000
namespace LiO
open Function
abbrev X := Fin 19 → Space
instance : (volume : Measure X).IsAddHaarMeasure := Measure.pi.isAddHaarMeasure _
def e0 : Space → ℝ := G 1 0
lemma master (p : Fin 19) {F : X → ℝ} {a} (h : HI volume F a) : HI volume (fun x : X => e0 (x p) * ∫ y, F (update x p y)) a := by
  have m := (volume_preserving_piFinSuccAbove (fun _ : Fin 19 => Space) p).symm
  --> m : MeasurePreserving (⇑(MeasurableEquiv.piFinSuccAbove (fun x => Space) p).symm) volume volume
  have e := (MeasurableEquiv.piFinSuccAbove (fun _ : Fin 19 => Space) p).symm.measurableEmbedding
  --> e : MeasurableEmbedding ⇑(MeasurableEquiv.piFinSuccAbove (fun x => Space) p).symm
  have ex (z) : (MeasurableEquiv.piFinSuccAbove (fun _ : Fin 19 => Space) p).symm z = Fin.insertNth (α := fun _ => Space) p z.1 z.2 := rfl
  --> ex : ∀ (z : Space × (Fin 18 → Space)), (MeasurableEquiv.piFinSuccAbove (fun x => Space) p).symm z = p.insertNth z.1 z.2
  rw [HI, ← m.integrable_comp_emb e, ← m.integral_comp e] at h ⊢
  --> h : Integrable (F ∘ ⇑(MeasurableEquiv.piFinSuccAbove (fun x => Space) p).symm) volume ∧ ∫ (x : Space × (Fin 18 → Space)), F ((MeasurableEquiv.piFinSuccAbove (fun x => Space) p).symm x) ∂volume = a
  --> ⊢ Integrable (… ∘ ⇑(MeasurableEquiv.piFinSuccAbove (fun x => Space) p).symm) volume ∧ ∫ (x : Space × (Fin 18 → Space)), e0 ((MeasurableEquiv.piFinSuccAbove (fun x => Space) p).symm x p) * ∫ (y : Space), F (update ((MeasurableEquiv.piFinSuccAbove (fun x => Space) p).symm x) p y) ∂volume = a
  simp only [comp_def, ex, Fin.insertNth_apply_same, Fin.update_insertNth, Measure.volume_eq_prod] at h ⊢
  --> h : Integrable (fun x => F (p.insertNth x.1 x.2)) (volume.prod volume) ∧ ∫ (x : Space × (Fin 18 → Space)), F (p.insertNth x.1 x.2) ∂volume.prod volume = a
  --> ⊢ Integrable (fun x => e0 x.1 * ∫ (y : Space), F (p.insertNth y x.2)) (volume.prod volume) ∧ ∫ (x : Space × (Fin 18 → Space)), e0 x.1 * ∫ (y : Space), F (p.insertNth y x.2) ∂volume.prod volume = a
  refine ⟨(G_hi one_pos 0).1.mul_prod h.1.integral_prod_right, ?_⟩
  --> ⊢ ∫ (x : Space × (Fin 18 → Space)), e0 x.1 * ∫ (y : Space), F (p.insertNth y x.2) ∂volume.prod volume = a
  rw [integral_prod_mul e0 (fun r : Fin 18 → Space => ∫ y, F (Fin.insertNth (α := fun _ => Space) p y r)), e0, (G_hi one_pos 0).2, one_mul, ← h.2, integral_prod_symm _ h.1]
def sl (p : Fin 19) (ψ : X → ℝ) (x : X) (y : Space) : ℝ := ψ (update x p y)
def E (p : Fin 19) (f g : Space → ℝ) (ψ : X → ℝ) (x : X) : ℝ := f (x p) * ip g (sl p ψ x)
def P (p q : Fin 19) (ψ : X → ℝ) (x : X) : ℝ := ψ (x ∘ Equiv.swap p q)
def Av (p : Fin 19) (ψ : X → ℝ) (Q : (Space → ℝ) → ℝ) (v : ℝ) : Prop := HI volume (fun x : X => e0 (x p) * Q (sl p ψ x)) v
variable {ψ φ : X → ℝ} {f g a b c d : Space → ℝ} {p q : Fin 19}
lemma Dec.sl (h : Dec ψ) (p x) : Dec (sl p ψ x) := h.comp (by fun_prop) fun y => by simpa using norm_le_pi_norm (update x p y) p
lemma Dec.P (h : Dec ψ) (p q) : Dec (P p q ψ) := h.comp (by fun_prop) fun x =>
  (pi_norm_le_iff_of_nonneg (norm_nonneg _)).2 fun i => by simpa using norm_le_pi_norm (x ∘ Equiv.swap p q) (Equiv.swap p q i)
lemma Dec.E (h : Dec ψ) (p) (hf : Dec f) (hg : Dec g) : Dec (E p f g ψ) := by
  have := h.1; have := hg.1
  --> this✝ : Continuous ψ;  this : Continuous g
  constructor
  --> ⊢ Continuous (LiO.E p f g ψ)
  · obtain ⟨C, c⟩ := h.bdd
    --> C : ℝ;  c : ∀ (x : X), |ψ x| ≤ C
    refine (hf.1.comp (continuous_apply p)).mul (continuous_of_dominated (bound := fun y => |g y| * C) (fun x => (hg.mul (h.sl p x)).1.aestronglyMeasurable)
      (fun x => .of_forall fun y => ?_) (hg.int.abs.mul_const C) (.of_forall fun y => by unfold LiO.sl; /-> y : Space  ⊢ Continuous fun x => g y * ψ (update x p y) -/ fun_prop))
    --> x : X;  y : Space  ⊢ ‖g y * LiO.sl p ψ x y‖ ≤ |g y| * C
    rw [norm_eq_abs, abs_mul]; gcongr; /-> ⊢ |LiO.sl p ψ x y| ≤ C -/ exact c _
  --> ⊢ ∀ (k : ℕ), ∃ C, ∀ (x : X), (1 + ‖x‖) ^ k * |LiO.E p f g ψ x| ≤ C
  · intro k
    --> k : ℕ
    obtain ⟨C, c⟩ := hf.2 k; obtain ⟨D, d⟩ := h.2 k
    --> C : ℝ;  c : ∀ (x : Space), (1 + ‖x‖) ^ k * |f x| ≤ C;  D : ℝ
    --> d : ∀ (x : X), (1 + ‖x‖) ^ k * |ψ x| ≤ D
    refine ⟨∫ y, |g y| * (C*D), fun x => ?_⟩
    --> x : X  ⊢ (1 + ‖x‖) ^ k * |LiO.E p f g ψ x| ≤ ∫ (y : Space), |g y| * (C * D)
    rw [← abs_of_nonneg (a := (1+‖x‖)^k) (by positivity), ← abs_mul, LiO.E, LiO.ip, ← integral_const_mul, ← integral_const_mul, ← norm_eq_abs]
    --> ⊢ ‖∫ (a : Space), (1 + ‖x‖) ^ k * (f (x p) * (g a * LiO.sl p ψ x a))‖ ≤ ∫ (y : Space), |g y| * (C * D)
    refine norm_integral_le_of_norm_le (hg.int.abs.mul_const _) (.of_forall fun y => ?_)
    --> y : Space  ⊢ ‖(1 + ‖x‖) ^ k * (f (x p) * (g y * LiO.sl p ψ x y))‖ ≤ |g y| * (C * D)
    have n : ‖x‖ ≤ ‖x p‖ + ‖update x p y‖ := (pi_norm_le_iff_of_nonneg (by positivity)).2 fun i => by
      --> i : Fin 19  ⊢ ‖x i‖ ≤ ‖x p‖ + ‖update x p y‖
      by_cases e : i = p
      --> e : i = p
      · simp [e]
      --> e : ¬i = p
      · exact le_add_of_nonneg_of_le (norm_nonneg _) (by simpa [e] using norm_le_pi_norm (update x p y) i)
    rw [norm_eq_abs, abs_mul, abs_mul, abs_mul, abs_of_nonneg (by positivity)]
    --> ⊢ (1 + ‖x‖) ^ k * (|f (x p)| * (|g y| * |LiO.sl p ψ x y|)) ≤ |g y| * (C * D)
    calc _ ≤ ((1+‖x p‖)*(1+‖update x p y‖))^k * (|f (x p)| * (|g y| * |LiO.sl p ψ x y|)) := by gcongr; /-> ⊢ 1 + ‖x‖ ≤ (1 + ‖x p‖) * (1 + ‖update x p y‖) -/ nlinarith [mul_nonneg (norm_nonneg (x p)) (norm_nonneg (update x p y))]
      _ = |g y| * (((1+‖x p‖)^k * |f (x p)|) * ((1+‖update x p y‖)^k * |LiO.sl p ψ x y|)) := by rw [mul_pow]; /-> ⊢ (1 + ‖x p‖) ^ k * (1 + ‖update x p y‖) ^ k * … = … -/ ring
      _ ≤ _ := mul_le_mul_of_nonneg_left (mul_le_mul (c _) (d _) (by positivity) (le_trans (by positivity) (c 0))) (abs_nonneg _)
lemma sl_E (p f g ψ x) : sl p (E p f g ψ) x = fun y => f y * ip g (sl p ψ x) := by unfold sl E sl; /-> ⊢ (fun y => f (update x p y p) * ip g fun y_1 => ψ (update (update x p y) p y_1)) = fun y => f y * ip g fun y => ψ (update x p y) -/ simp
lemma av_E (h : Dec φ) (i : Dec ψ) (p) (hf : Dec f) (hg : Dec g) :
    HI volume (fun x : X => e0 (x p) * (ip f (sl p φ x) * ip g (sl p ψ x))) (ip φ (E p f g ψ)) :=
  (master p (h.ip (i.E p hf hg))).fn fun x => by
    --> ⊢ e0 (x p) * (ip f (sl p φ x) * ip g (sl p ψ x)) = e0 (x p) * ∫ (y : Space), φ (update x p y) * E p f g ψ (update x p y)
    show _ = _ * ip (sl p φ x) (sl p (E p f g ψ) x)
    --> ⊢ e0 (x p) * (ip f (sl p φ x) * ip g (sl p ψ x)) = e0 (x p) * ip (sl p φ x) (sl p (E p f g ψ) x)
    rw [sl_E, ip_comm f]; congr 1; /-> ⊢ ip (sl p φ x) f * ip g (sl p ψ x) = ip (sl p φ x) fun y => f y * ip g (sl p ψ x) -/ simp only [ip, ← mul_assoc, integral_mul_const]
lemma E_adj (h : Dec φ) (i : Dec ψ) (p) (hf : Dec f) (hg : Dec g) : ip (E p f g φ) ψ = ip φ (E p g f ψ) :=
  (ip_comm _ _).trans ((av_E i h p hf hg).eq (av_E h i p hg hf) fun x => by ring)
lemma E_same (h : Dec φ) (i : Dec ψ) (p) (ha : Dec a) (hb : Dec b) (hc : Dec c) (hd : Dec d) :
    ip (E p c a φ) (E p d b ψ) = ip c d * ip φ (E p a b ψ) := by
  rw [E_adj h (i.E p hd hb) p hc ha]
  --> ⊢ ip φ (E p a c (E p d b ψ)) = ip c d * ip φ (E p a b ψ)
  refine (((h.ip (i.E p ha hb)).cm _).fn fun x => ?_).2
  --> x : X  ⊢ φ x * E p a c (E p d b ψ) x = ip c d * (φ x * E p a b ψ x)
  rw [E, sl_E, E]; simp only [ip, ← mul_assoc, integral_mul_const]; /-> ⊢ (φ x * a (x p) * ∫ (a : Space), c a * d a) * ∫ (x_1 : Space), b x_1 * sl p ψ x x_1 = (∫ (x : Space), c x * d x) * φ x * a (x p) * ∫ (x_1 : Space), b x_1 * sl p ψ x x_1 -/ ring
def Am (p q : Fin 19) (c d : Space → ℝ) (ψ : X → ℝ) (x : X) : ℝ := ∫ y, ∫ z, c y * d z * ψ (update (update x p y) q z)
lemma EE (n : p ≠ q) (x) : E p a c (E q b d ψ) x = a (x p) * b (x q) * Am p q c d ψ x := by
  simp only [E, ip, sl, Am, update_of_ne n.symm, ← integral_const_mul]; congr 1; ext y; congr 1; ext z; /-> y z : Space  ⊢ a (x p) * (c y * (b (x q) * (d z * ψ (update (update x p y) q z)))) = a (x p) * b (x q) * (c y * d z * ψ (update (update x p y) q z)) -/ ring
lemma Am_comm (n : p ≠ q) (h : Dec ψ) (hc : Dec c) (hd : Dec d) (x) : Am p q c d ψ x = Am q p d c ψ x := by
  obtain ⟨C, i⟩ := h.bdd
  --> C : ℝ;  i : ∀ (x : X), |ψ x| ≤ C
  rw [Am, integral_integral_swap]
  --> ⊢ ∫ (y : Space) (x_1 : Space), c x_1 * d y * ψ (update (update x p x_1) q y) = Am q p d c ψ x
  · simp only [Am, update_comm n, mul_comm]
  --> ⊢ Integrable (uncurry fun y z => c y * d z * ψ (update (update x p y) q z)) (volume.prod volume)
  · exact (hc.int.mul_prod hd.int).mul_bdd (c := C) (h.1.comp (by fun_prop)).aestronglyMeasurable (.of_forall fun _ => i _)
lemma Am_P (n : p ≠ q) (h : Dec ψ) (hc : Dec c) (hd : Dec d) (x) : Am p q c d (P p q ψ) x = Am p q d c ψ x := by
  rw [Am_comm n h hd hc]; unfold Am P; congr 1; ext y; congr 1; ext z; congr 2; funext i
  --> y z : Space;  i : Fin 19
  --> ⊢ (update (update x p y) q z ∘ ⇑(Equiv.swap p q)) i = update (update x q y) p z i
  simp only [comp_apply, update_apply, Equiv.swap_apply_def]; /-> ⊢ (if (if i = p then q else if i = q then p else i) = q then z else if (if i = p then q else if i = q then p else i) = p then y else x (if i = p then q else if i = q then p else i)) = if i = p then z else if i = q then y else x i -/ grind
lemma E_comm (n : p ≠ q) (h : Dec ψ) (hc : Dec c) (hd : Dec d) : E p a c (E q b d ψ) = E q b d (E p a c ψ) := by
  ext x; rw [EE n, EE n.symm, Am_comm n h hc hd]; /-> x : X  ⊢ a (x p) * b (x q) * Am q p d c ψ x = b (x q) * a (x p) * Am q p d c ψ x -/ ring
lemma P_P (p q ψ) : P p q (P p q ψ) = ψ := by ext x; /-> x : X  ⊢ P p q (P p q ψ) x = ψ x -/ simp [P, comp_def]
lemma P_adj (p q φ ψ) : ip (P p q φ) ψ = ip φ (P p q ψ) := by
  have := (volume_measurePreserving_piCongrLeft (fun _ : Fin 19 => Space) (Equiv.swap p q)).symm.integral_comp' (fun x => φ x * P p q ψ x)
  --> this : ∫ (x : Fin 19 → Space), φ ((MeasurableEquiv.piCongrLeft (fun x => Space) (Equiv.swap p q)).symm x) * P p q ψ ((MeasurableEquiv.piCongrLeft (fun x => Space) (Equiv.swap p q)).symm x) = ∫ (y : Fin 19 → Space), φ y * P p q ψ y
  conv_lhs => rw [← P_P p q ψ]
  --> ⊢ ip (P p q φ) (P p q (P p q ψ)) = ip φ (P p q ψ)
  exact this
lemma P_E (p q r f g ψ) : P p q (E r f g ψ) = E (Equiv.swap p q r) f g (P p q ψ) := by
  ext x; simp only [P, E, ip, sl, update_comp_equiv]; /-> x : X  ⊢ f ((x ∘ ⇑(Equiv.swap p q)) r) * ∫ (x_1 : Space), g x_1 * ψ (update (x ∘ ⇑(Equiv.swap p q)) r x_1) = f (x ((Equiv.swap p q) r)) * ∫ (x_1 : Space), g x_1 * ψ (update (x ∘ ⇑(Equiv.swap p q)) ((Equiv.symm (Equiv.swap p q)) ((Equiv.swap p q) r)) x_1) -/ simp
lemma E_neg (p f g ψ) : E p f g (fun x => -ψ x) = fun x => -E p f g ψ x := by ext x; /-> x : X  ⊢ E p f g (fun x => -ψ x) x = -E p f g ψ x -/ simp [E, ip, sl, integral_neg]
lemma ip_neg (φ ψ : X → ℝ) : ip φ (fun x => -ψ x) = -ip φ ψ := by simp [ip, integral_neg]
lemma ip_sum {ι : Type} (s : Finset ι) {u : ι → X → ℝ} (h : ∀ i, Dec (u i)) (k : Dec ψ) : ip (fun x => ∑ i ∈ s, u i x) ψ = ∑ i ∈ s, ip (u i) ψ :=
  ((HI.sum s fun a => (h a).ip k).fn fun x => sum_mul _ _ _).2
lemma ip_sum' {ι : Type} (s : Finset ι) {u : ι → X → ℝ} (h : ∀ i, Dec (u i)) (k : Dec ψ) : ip ψ (fun x => ∑ i ∈ s, u i x) = ∑ i ∈ s, ip ψ (u i) := by
  simp only [ip_comm ψ, ip_sum s h k]
lemma ip_sum2 {ι : Type} (s : Finset ι) {u v : ι → X → ℝ} (h : ∀ i, Dec (u i)) (k : ∀ i, Dec (v i)) :
    ip (fun x => ∑ i ∈ s, u i x) (fun x => ∑ i ∈ s, v i x) = ∑ i ∈ s, ∑ j ∈ s, ip (u i) (v j) := by
  rw [ip_sum s h (Dec.sum s k)]; /-> ⊢ (∑ i ∈ s, ip (u i) fun x => ∑ i ∈ s, v i x) = ∑ i ∈ s, ∑ j ∈ s, ip (u i) (v j) -/ simp only [ip_sum' s k (h _)]
def S2 (F : Fin 19 → Fin 19 → ℝ) : ℝ := ∑ p, ∑ q ∈ univ.erase p, F p q
lemma S2_congr {F H} (h : ∀ p q, p ≠ q → F p q = H p q) : S2 F = S2 H :=
  sum_congr rfl fun p _ => sum_congr rfl fun q m => h p q (ne_of_mem_erase m).symm
lemma S2_swap (F) : S2 F = S2 fun p q => F q p := sum_comm' (by simp [eq_comm])
def gam (ψ : X → ℝ) (a b : Space → ℝ) : ℝ := ∑ p, ip ψ (E p a b ψ)
def Gam (ψ : X → ℝ) (a b c d : Space → ℝ) : ℝ := S2 fun p q => ip ψ (E p a c (E q b d ψ))
lemma Gam_swap (h : Dec ψ) (hc : Dec c) (hd : Dec d) : Gam ψ a b c d = Gam ψ b a d c := by
  rw [Gam, S2_swap]; /-> ⊢ (S2 fun p q => ip ψ (E q a c (E p b d ψ))) = Gam ψ b a d c -/ exact S2_congr fun p q n => by rw [E_comm n h hd hc]
lemma Gam_adj (h : Dec ψ) (ha : Dec a) (hb : Dec b) (hc : Dec c) (hd : Dec d) : Gam ψ a b c d = Gam ψ c d a b :=
  S2_congr fun p q n => by rw [ip_comm, E_adj (h.E q hb hd) h p ha hc, E_adj h (h.E p hc ha) q hb hd, E_comm n h ha hb]
def PSD {ι : Type} [Fintype ι] (Z : ι → ι → ℝ) : Prop := ∀ x : ι → ℝ, 0 ≤ ∑ i, ∑ j, Z i j * (x i * x j)
def Gram {ι : Type} [Fintype ι] (K : ι → ι → ℝ) : Prop := ∀ Z, PSD Z → 0 ≤ ∑ i, ∑ j, Z i j * K i j
section
variable {ι : Type} [Fintype ι] {K L : ι → ι → ℝ}
lemma Gram.ip {u : ι → X → ℝ} (h : ∀ i, Dec (u i)) : Gram fun i j => ip (u i) (u j) :=
  fun Z z => (HI.sum univ fun i => HI.sum univ fun j => ((h i).ip (h j)).cm (Z i j)).pos fun x => z _
lemma Gram.add (h : Gram K) (k : Gram L) : Gram fun i j => K i j + L i j := fun Z z => by
  --> ⊢ 0 ≤ ∑ i, ∑ j, Z i j * (fun i j => K i j + L i j) i j
  simpa only [mul_add, sum_add_distrib] using add_nonneg (h Z z) (k Z z)
lemma Gram.cm (h : Gram K) {c : ℝ} (k : 0 ≤ c) : Gram fun i j => c * K i j := fun Z z => by
  --> ⊢ 0 ≤ ∑ i, ∑ j, Z i j * (fun i j => c * K i j) i j
  simpa only [mul_sum, mul_left_comm] using mul_nonneg k (h Z z)
lemma Gram.to (h : Gram K) (e : ∀ i j, K i j = L i j) : Gram L := fun Z z => by simpa only [e] using h Z z
lemma Gram.sum (s : Finset (Fin 19)) {K : Fin 19 → ι → ι → ℝ} (h : ∀ p, Gram (K p)) : Gram fun i j => ∑ p ∈ s, K p i j := by
  induction s using Finset.induction with
  --> ⊢ Gram fun i j => ∑ p ∈ ∅, K p i j
  | empty => simp [Gram]
  --> a : Fin 19;  ha : a ∉ s;  ih : Gram fun i j => ∑ p ∈ s, K p i j
  --> ⊢ Gram fun i j => ∑ p ∈ insert a s, K p i j
  | insert a s ha ih => simpa only [sum_insert ha] using (h a).add ih
lemma unit : ∃ u : Space → ℝ, Dec u ∧ ip u u = 1 := by
  have p := nd_pos (t := 1+1) (by norm_num) (dd 0 0)
  --> p : 0 < nd (1 + 1) (dd 0 0)
  refine ⟨_, (G_dec one_pos 0).cm (√(nd (1+1) (dd 0 0))⁻¹), (((G_ov one_pos one_pos 0 0).cm (nd (1+1) (dd 0 0))⁻¹).to (fun x => ?_) (by field_simp)).2⟩
  --> x : Space
  --> ⊢ (fun x => √(nd (1 + 1) (dd 0 0))⁻¹ * G 1 0 x) x * (fun x => √(nd (1 + 1) (dd 0 0))⁻¹ * G 1 0 x) x = (nd (1 + 1) (dd 0 0))⁻¹ * (G 1 0 x * G 1 0 x)
  rw [mul_mul_mul_comm, mul_self_sqrt (by positivity)]
lemma EE_ip (n : p ≠ q) (h : Dec ψ) (hf : Dec f) (u : ip f f = 1) (ha : Dec a) (hb : Dec b) (hc : Dec c) (hd : Dec d) :
    ip (E p f a (E q f b ψ)) (E p f c (E q f d ψ)) = ip ψ (E p a c (E q b d ψ)) := by
  rw [E_same (h.E q hf hb) (h.E q hf hd) p ha hc hf hf, E_comm n h hc hd, E_same h (h.E p ha hc) q hb hd hf hf, u, E_comm n h hc hd]; /-> ⊢ 1 * (1 * ip ψ (E q b d (E p a c ψ))) = ip ψ (E q b d (E p a c ψ)) -/ ring
lemma gramD (h : Dec ψ) {a b : ι → Space → ℝ} (ha : ∀ i, Dec (a i)) (hb : ∀ i, Dec (b i)) : Gram fun i j => Gam ψ (a i) (b i) (a j) (b j) := by
  obtain ⟨u, d, e⟩ := unit
  --> u : Space → ℝ;  d : Dec u;  e : ip u u = 1
  exact (Gram.sum univ fun p => Gram.sum (univ.erase p) fun q => Gram.ip fun i => (h.E q d (hb i)).E p d (ha i)).to fun i j =>
    S2_congr fun p q n => EE_ip n h d e (ha i) (hb i) (ha j) (hb j)
lemma singlet (h : Dec ψ) (ha : Dec a) (hb : Dec b) (hc : Dec c) (hd : Dec d) :
    ip (fun x => ∑ p, E p c a ψ x) (fun x => ∑ p, E p d b ψ x) = ip c d * gam ψ a b + Gam ψ a d c b := by
  rw [ip_sum2 _ (fun p => h.E p hc ha) fun p => h.E p hd hb, gam, Gam, S2, mul_sum, ← sum_add_distrib]
  --> ⊢ ∑ i, ∑ j, ip (E i c a ψ) (E j d b ψ) = ∑ x, (ip c d * ip ψ (E x a b ψ) + ∑ q ∈ univ.erase x, ip ψ (E x a c (E q d b ψ)))
  refine sum_congr rfl fun p m => ?_
  --> p : Fin 19;  m : p ∈ univ
  --> ⊢ ∑ j, ip (E p c a ψ) (E j d b ψ) = ip c d * ip ψ (E p a b ψ) + ∑ q ∈ univ.erase p, ip ψ (E p a c (E q d b ψ))
  rw [← add_sum_erase _ _ m, E_same h h p ha hb hc hd]; /-> ⊢ ip c d * ip ψ (E p a b ψ) + ∑ x ∈ univ.erase p, ip (E p c a ψ) (E x d b ψ) = … -/ simp only [E_adj h (h.E _ hd hb) p hc ha]
lemma proj (J : Finset (Fin 19)) (hp : p ∉ J) (h : Dec φ) (k : Dec ψ) (s : ∀ q ∈ J, ∀ r ∈ J, q ≠ r → P q r ψ = fun x => -ψ x) :
    ip (fun x => φ x - ∑ q ∈ J, P p q φ x) (fun x => ψ x - ∑ q ∈ J, P p q ψ x) = (J.card+1) * (ip φ ψ - ∑ q ∈ J, ip φ (P p q ψ)) := by
  have a := Dec.sum J (h.P p); have b := Dec.sum J (k.P p)
  --> a : Dec fun x => ∑ i ∈ J, P p i φ x;  b : Dec fun x => ∑ i ∈ J, P p i ψ x
  refine (((((h.ip k).sub (a.ip k)).sub (h.ip b)).add (a.ip b)).to (fun x => by ring) ?_).2
  --> ⊢ … = (ip φ ψ - ip (fun x => ∑ i ∈ J, P p i φ x) ψ - ip φ fun x => ∑ i ∈ J, P p i ψ x) + ip (fun x => ∑ i ∈ J, P p i φ x) fun x => ∑ i ∈ J, P p i ψ x
  have e : ∀ q ∈ J, ∀ r ∈ J, ip (P p q φ) (P p r ψ) = (if q = r then ip φ ψ + ip φ (P p r ψ) else 0) - ip φ (P p r ψ) := fun q hq r hr => by
    --> q : Fin 19;  hq : q ∈ J;  r : Fin 19;  hr : r ∈ J
    --> ⊢ ip (P p q φ) (P p r ψ) = (if q = r then ip φ ψ + ip φ (P p r ψ) else 0) - ip φ (P p r ψ)
    rw [P_adj]; split_ifs with e
    --> e : q = r  ⊢ ip φ (P p q (P p r ψ)) = ip φ ψ + ip φ (P p r ψ) - ip φ (P p r ψ)
    · simp [e, P_P]
    --> e : ¬q = r  ⊢ ip φ (P p q (P p r ψ)) = 0 - ip φ (P p r ψ)
    · rw [zero_sub, ← ip_neg]; congr 1; ext x
      --> x : X  ⊢ P p q (P p r ψ) x = -P p r ψ x
      refine Eq.trans ?_ (congrFun (s q hq r hr e) _)
      --> ⊢ P p q (P p r ψ) x = P q r ψ (x ∘ ⇑(Equiv.swap p r))
      unfold P; congr 1; funext i; simp only [comp_apply]; congr 1
      --> i : Fin 19  ⊢ (Equiv.swap p q) ((Equiv.swap p r) i) = (Equiv.swap p r) ((Equiv.swap q r) i)
      have : p ≠ q := fun e => hp (e ▸ hq)
      have : p ≠ r := fun e => hp (e ▸ hr)
      clear s; simp only [Equiv.swap_apply_def]; /-> ⊢ (if (if i = p then r else if i = r then p else i) = p then q else if (if i = p then r else if i = r then p else i) = q then p else if i = p then r else if i = r then p else i) = if (if i = q then r else if i = r then q else i) = p then r else if (if i = q then r else if i = r then q else i) = r then p else if i = q then r else if i = r then q else i -/ grind
  rw [ip_sum2 J (h.P p) (k.P p), sum_congr rfl fun q hq => sum_congr rfl (e q hq), ip_sum J (h.P p) k, ip_sum' J (k.P p) h]
  --> ⊢ … = ip φ ψ - ∑ i ∈ J, ip (P p i φ) ψ - ∑ i ∈ J, ip φ (P p i ψ) + ∑ q ∈ J, ∑ x ∈ J, ((if q = x then ip φ ψ + ip φ (P p x ψ) else 0) - ip φ (P p x ψ))
  simp [P_adj, sum_add_distrib]; /-> ⊢ … = ip φ ψ - ∑ q ∈ J, ip φ (P p q ψ) - ∑ q ∈ J, ip φ (P p q ψ) + (↑(#J) * ip φ ψ + ∑ q ∈ J, ip φ (P p q ψ) - ↑(#J) * ∑ q ∈ J, ip φ (P p q ψ)) -/ ring
lemma gramT (h : Dec ψ) (pa : Pauli 10 ψ) {c a : ι → Space → ℝ} (hc : ∀ i, Dec (c i)) (ha : ∀ i, Dec (a i)) :
    Gram fun i j => 3 * (ip (c i) (c j) * gam ψ (a i) (a j)) - (Gam ψ (a i) (c j) (c i) (a j) + 2 * Gam ψ (a i) (c j) (a j) (c i)) := by
  let s (p : Fin 19) : ℝ := if p.val < 10 then 1 else -1
  obtain ⟨J, hJ⟩ : ∃ J : Fin 19 → Finset (Fin 19), ∀ p q, q ∈ J p ↔ ¬(p.val < 10 ↔ q.val < 10) := ⟨fun p => univ.filter fun q => ¬(p.val < 10 ↔ q.val < 10), by simp⟩
  have D (i p) := h.E p (hc i) (ha i)
  --> D : ∀ (i : ι) (p : Fin 19), Dec (E p (c i) (a i) ψ)
  have A (p q : Fin 19) (n : p ≠ q) (e) : P p q ψ = fun x => -ψ x := funext (pa p q n e)
  refine ((Gram.ip fun i => Dec.sum univ fun p => (D i p).cm (s p)).add (Gram.sum univ fun p =>
    (Gram.ip fun i => (D i p).sub (Dec.sum (J p) ((D i p).P p))).cm (c := 2/((J p).card+1)) (by positivity))).to fun i j => ?_
  --> i j : ι
  --> ⊢ ((ip (fun x => ∑ i_1, s i_1 * E i_1 (c i) (a i) ψ x) fun x => ∑ i, s i * E i (c j) (a j) ψ x) + ∑ p, 2 / (↑(#(J p)) + 1) * ip (fun x => E p (c i) (a i) ψ x - ∑ i_1 ∈ J p, P p i_1 (E p (c i) (a i) ψ) x) fun x => E p (c j) (a j) ψ x - ∑ i ∈ J p, P p i (E p (c j) (a j) ψ) x) = …
  rw [ip_sum2 _ (fun p => (D i p).cm (s p)) fun p => (D j p).cm (s p)]
  --> ⊢ ((∑ i_1, ∑ j_1, ip (fun x => s i_1 * E i_1 (c i) (a i) ψ x) fun x => s j_1 * E j_1 (c j) (a j) ψ x) + …) = …
  simp only [gam, Gam, S2, mul_sum, ← sum_add_distrib, ← sum_sub_distrib]
  refine sum_congr rfl fun p m => ?_
  --> p : Fin 19;  m : p ∈ univ
  --> ⊢ ((∑ j_1, ip (fun x => s p * E p (c i) (a i) ψ x) …) + …) = 3 * (ip (c i) (c j) * ip ψ (E p (a i) (a j) ψ)) - ∑ x ∈ univ.erase p, (ip ψ (E p (a i) (c i) (E x (c j) (a j) ψ)) + 2 * ip ψ (E p (a i) (a j) (E x (c j) (c i) ψ)))
  have hp : p ∉ J p := by simp [hJ]
  have e (q) : ip (fun x => s p * E p (c i) (a i) ψ x) (fun x => s q * E q (c j) (a j) ψ x) = _ := ((((D i p).ip (D j q)).cm (s p * s q)).fn fun x => by ring).2
  --> e : ∀ (q : Fin 19), (ip (fun x => s p * E p (c i) (a i) ψ x) fun x => s q * E q (c j) (a j) ψ x) = s p * s q * ip (E p (c i) (a i) ψ) (E q (c j) (a j) ψ)
  have s2 (q) : s p * s q = if q ∈ J p then -1 else 1 := by simp only [s, hJ]; /-> ⊢ ((if ↑p < 10 then 1 else -1) * if ↑q < 10 then 1 else -1) = if ¬(↑p < 10 ↔ ↑q < 10) then -1 else 1 -/ split_ifs <;> first | omega | norm_num
  rw [proj (J p) hp (D i p) (D j p) fun q hq r hr n => by
    --> q : Fin 19;  hq : q ∈ J p;  r : Fin 19;  hr : r ∈ J p;  n : q ≠ r
    --> ⊢ P q r (E p (c j) (a j) ψ) = fun x => -E p (c j) (a j) ψ x
    rw [P_E, Equiv.swap_apply_of_ne_of_ne (ne_of_mem_of_not_mem hq hp).symm (ne_of_mem_of_not_mem hr hp).symm, A q r n (by rw [hJ] at hq hr; omega), E_neg],
    ← mul_assoc, div_mul_cancel₀ _ (by positivity), ← add_sum_erase _ _ m, show J p = univ.erase p ∩ J p by ext; simp; grind, ← sum_ite_mem]
  --> ⊢ ((ip … fun x => s p * E p (c j) (a j) ψ x) + ∑ x ∈ univ.erase p, ip (fun x => s p * E p (c i) (a i) ψ x) fun x_1 => s x * E x (c j) (a j) ψ x_1) + 2 * (ip (E p (c i) (a i) ψ) (E p (c j) (a j) ψ) - ∑ i_1 ∈ univ.erase p, if i_1 ∈ J p then ip (E p (c i) (a i) ψ) (P p i_1 (E p (c j) (a j) ψ)) else 0) = …
  simp only [e, s2, if_neg hp, E_same h h p (ha i) (ha j) (hc i) (hc j)]
  --> ⊢ 1 * … + ∑ x ∈ univ.erase p, (if x ∈ J p then -1 else 1) * ip (E p (c i) (a i) ψ) (E x (c j) (a j) ψ) + 2 * (ip (c i) (c j) * ip ψ (E p (a i) (a j) ψ) - ∑ i_1 ∈ univ.erase p, if i_1 ∈ J p then ip (E p (c i) (a i) ψ) (P p i_1 (E p (c j) (a j) ψ)) else 0) = 3 * (ip (c i) (c j) * ip ψ (E p (a i) (a j) ψ)) - …
  have z (x a b c : ℝ) (h : a + c = 2*b) : 1*x+a+2*(x-b) = 3*x-c := by linarith
  apply z; rw [← sum_add_distrib, mul_sum]; refine sum_congr rfl fun q m => ?_
  --> q : Fin 19;  m : q ∈ univ.erase p
  --> ⊢ (if q ∈ J p then -1 else 1) * ip (E p (c i) (a i) ψ) (E q (c j) (a j) ψ) + (ip ψ (E p (a i) (c i) (E q (c j) (a j) ψ)) + 2 * ip ψ (E p (a i) (a j) (E q (c j) (c i) ψ))) = 2 * if q ∈ J p then ip (E p (c i) (a i) ψ) (P p q (E p (c j) (a j) ψ)) else 0
  have n := (ne_of_mem_erase m).symm
  --> n : p ≠ q
  have x : E p (a i) (a j) (E q (c j) (c i) ψ) = E p (a i) (c i) (E q (c j) (a j) (P p q ψ)) := by ext x; /-> x : X  ⊢ E p (a i) (a j) (E q (c j) (c i) ψ) x = E p (a i) (c i) (E q (c j) (a j) (P p q ψ)) x -/ rw [EE n, EE n, Am_P n h (hc i) (ha j)]
  rw [x, E_adj h (D j q) p (hc i) (ha i)]
  --> ⊢ (if q ∈ J p then -1 else 1) * … + (ip ψ (E p (a i) (c i) (E q (c j) (a j) ψ)) + 2 * ip ψ (E p (a i) (c i) (E q (c j) (a j) (P p q ψ)))) = …
  split_ifs with o
  --> o : q ∈ J p  ⊢ -1 * … + … = 2 * …
  · rw [E_adj h ((D j p).P p q) p (hc i) (ha i), P_E, Equiv.swap_apply_left]; /-> ⊢ … = 2 * ip ψ (E p (a i) (c i) (E q (c j) (a j) (P p q ψ))) -/ ring
  --> o : q ∉ J p  ⊢ 1 * … + … = 2 * 0
  · rw [A p q n (by simpa [hJ] using o), E_neg, E_neg, ip_neg]; /-> ⊢ … + (… + 2 * -ip ψ (E p (a i) (c i) (E q (c j) (a j) ψ))) = 2 * 0 -/ ring
end
lemma pauli1 (h : Dec ψ) (pa : Pauli 10 ψ) (u : ip ψ ψ = 1) (hf : Dec f) (J : Finset (Fin 19)) (hJ : ∀ p ∈ J, ∀ q ∈ J, (p.val < 10 ↔ q.val < 10)) :
    ∑ p ∈ J, ip ψ (E p f f ψ) ≤ ip f f := by
  have D (p) := h.E p hf hf
  --> D : ∀ (p : Fin 19), Dec (E p f f ψ)
  have S := Dec.sum J D
  --> S : Dec fun x => ∑ i ∈ J, E i f f ψ x
  have e : ip (fun x => ∑ p ∈ J, E p f f ψ x) (fun x => ∑ p ∈ J, E p f f ψ x) = ip f f * ∑ p ∈ J, ip ψ (E p f f ψ) := by
    rw [ip_sum2 J D D, mul_sum]; refine sum_congr rfl fun p m => ?_
    --> p : Fin 19;  m : p ∈ J  ⊢ ∑ j ∈ J, ip (E p f f ψ) (E j f f ψ) = ip f f * ip ψ (E p f f ψ)
    rw [sum_eq_single_of_mem p m, E_same h h p hf hf hf hf]
    --> ⊢ ∀ b ∈ J, b ≠ p → ip (E p f f ψ) (E b f f ψ) = 0
    intro q k n
    --> q : Fin 19;  k : q ∈ J;  n : q ≠ p  ⊢ ip (E p f f ψ) (E q f f ψ) = 0
    have z (x) : Am p q f f ψ x = 0 := by
      have := Am_P n.symm h hf hf x
      --> this : Am p q f f (P p q ψ) x = Am p q f f ψ x
      simp only [Am, P, pa p q n.symm (hJ p m q k), mul_neg, integral_neg] at this ⊢; /-> this : -∫ (a : Space) (a_1 : Space), f a * f a_1 * ψ (update (update x p a) q a_1) = ∫ (y : Space) (z : Space), f y * f z * ψ (update (update x p y) q z)  ⊢ ∫ (y : Space) (z : Space), f y * f z * ψ (update (update x p y) q z) = 0 -/ linarith
    rw [E_adj h (D q) p hf hf]; /-> ⊢ ip ψ (E p f f (E q f f ψ)) = 0 -/ simp [ip, EE n.symm, z]
  have k (t : ℝ) := ((((h.ip h).cm (t^2)).sub ((h.ip S).cm (2*t))).add (S.ip S)).pos fun x => by linarith [sq_nonneg (t*ψ x - ∑ p ∈ J, E p f f ψ x)]
  --> k : ∀ (t : ℝ), 0 ≤ (t ^ 2 * ip ψ ψ - 2 * t * ip ψ fun x => ∑ i ∈ J, E i f f ψ x) + ip (fun x => ∑ i ∈ J, E i f f ψ x) fun x => ∑ i ∈ J, E i f f ψ x
  simp only [e, u, ip_sum' J D h] at k
  --> k : ∀ (t : ℝ), 0 ≤ t ^ 2 * 1 - 2 * t * ∑ i ∈ J, ip ψ (E i f f ψ) + ip f f * ∑ i ∈ J, ip ψ (E i f f ψ)
  nlinarith [k (∑ p ∈ J, ip ψ (E p f f ψ)), ip_pos f]
/-- The sum of the one-electron form `Q` over all electrons is at most `2c`. -/
def Pay (Q : (Space → ℝ) → ℝ) (c : ℝ) : Prop := ∀ ψ, Dec ψ → Pauli 10 ψ → ip ψ ψ = 1 → ∃ v : Fin 19 → ℝ, (∀ p, Av p ψ Q (v p)) ∧ ∑ p, v p ≤ 2*c
section
variable {Q R : (Space → ℝ) → ℝ} {c d : ℝ}
lemma Av.add (h : Av p ψ Q c) (k : Av p ψ R d) : Av p ψ (fun f => Q f + R f) (c+d) := (HI.add h k).fn fun x => by ring
lemma Av.sub (h : Av p ψ Q c) (k : Av p ψ R d) : Av p ψ (fun f => Q f - R f) (c-d) := (HI.sub h k).fn fun x => by ring
lemma Av.cm (h : Av p ψ Q c) (d : ℝ) : Av p ψ (fun f => d * Q f) (d*c) := (HI.cm h d).fn fun x => by ring
lemma Av.sum {ι : Type} (s : Finset ι) {Q : ι → (Space → ℝ) → ℝ} {c : ι → ℝ} (h : ∀ i, Av p ψ (Q i) (c i)) : Av p ψ (fun f => ∑ i ∈ s, Q i f) (∑ i ∈ s, c i) :=
  (HI.sum s h).fn fun x => mul_sum _ _ _
lemma Pay.sq (hf : Dec f) : Pay (fun g => ip f g ^ 2) (ip f f) := fun ψ h pa u =>
  ⟨fun p => ip ψ (E p f f ψ), fun p => (av_E h h p hf hf).fn fun x => by ring, by
    --> ⊢ ∑ p, (fun p => ip ψ (E p f f ψ)) p ≤ 2 * ip f f
    rw [← sum_filter_add_sum_filter_not _ (fun p : Fin 19 => p.val < 10), two_mul]
    --> ⊢ ∑ x with ↑x < 10, ip ψ (E x f f ψ) + ∑ x with ¬↑x < 10, ip ψ (E x f f ψ) ≤ ip f f + ip f f
    apply add_le_add <;> refine pauli1 h pa u hf _ ?_ <;> simp only [mem_filter] <;> tauto⟩
lemma Pay.add (h : Pay Q c) (k : Pay R d) : Pay (fun f => Q f + R f) (c+d) := fun ψ a b e => by
  --> ⊢ ∃ v, (∀ (p : Fin 19), Av p ψ (fun f => Q f + R f) (v p)) ∧ ∑ p, v p ≤ 2 * (c + d)
  obtain ⟨v, h, i⟩ := h ψ a b e; obtain ⟨w, k, j⟩ := k ψ a b e
  --> v : Fin 19 → ℝ;  h : ∀ (p : Fin 19), Av p ψ Q (v p);  i : ∑ p, v p ≤ 2 * c;  w : Fin 19 → ℝ
  --> k : ∀ (p : Fin 19), Av p ψ R (w p);  j : ∑ p, w p ≤ 2 * d
  exact ⟨fun p => v p + w p, fun p => (h p).add (k p), by rw [sum_add_distrib]; /-> ⊢ ∑ x, v x + ∑ x, w x ≤ 2 * (c + d) -/ linarith⟩
lemma Pay.cm (h : Pay Q c) (k : 0 ≤ d) : Pay (fun f => d * Q f) (d*c) := fun ψ a b e => by
  --> ⊢ ∃ v, (∀ (p : Fin 19), Av p ψ (fun f => d * Q f) (v p)) ∧ ∑ p, v p ≤ 2 * (d * c)
  obtain ⟨v, h, i⟩ := h ψ a b e
  --> v : Fin 19 → ℝ;  h : ∀ (p : Fin 19), Av p ψ Q (v p);  i : ∑ p, v p ≤ 2 * c
  exact ⟨fun p => d * v p, fun p => (h p).cm d, by rw [← mul_sum]; /-> ⊢ d * ∑ i, v i ≤ 2 * (d * c) -/ nlinarith⟩
lemma Pay.to (h : Pay Q c) (k : ∀ f, Dec f → R f = Q f) (l : c ≤ d) : Pay R d := fun ψ a b e => by
  --> ⊢ ∃ v, (∀ (p : Fin 19), Av p ψ R (v p)) ∧ ∑ p, v p ≤ 2 * d
  obtain ⟨v, h, i⟩ := h ψ a b e
  --> v : Fin 19 → ℝ;  h : ∀ (p : Fin 19), Av p ψ Q (v p);  i : ∑ p, v p ≤ 2 * c
  exact ⟨v, fun p => HI.fn (h p) fun x => by rw [k _ (a.sl p x)], by linarith⟩
lemma Pay.sum {ι : Type} (s : Finset ι) {Q : ι → (Space → ℝ) → ℝ} {c : ι → ℝ} (h : ∀ i ∈ s, Pay (Q i) (c i)) : Pay (fun f => ∑ i ∈ s, Q i f) (∑ i ∈ s, c i) := by
  classical
  induction s using Finset.induction with
  --> h : ∀ i ∈ ∅, Pay (Q i) (c i)  ⊢ Pay (fun f => ∑ i ∈ ∅, Q i f) (∑ i ∈ ∅, c i)
  | empty => exact fun _ _ _ _ => ⟨0, fun p => by simp [Av, HI], by simp⟩
  --> a : ι;  ha : a ∉ s;  ih : (∀ i ∈ s, Pay (Q i) (c i)) → Pay (fun f => ∑ i ∈ s, Q i f) (∑ i ∈ s, c i)
  --> h : ∀ i ∈ insert a s, Pay (Q i) (c i)
  --> ⊢ Pay (fun f => ∑ i ∈ insert a s, Q i f) (∑ i ∈ insert a s, c i)
  | insert a s ha ih => simpa only [sum_insert ha] using (h a (by simp)).add (ih fun i m => h i (by simp [m]))
end
lemma pair_int (n : p ≠ q) (h : Dec ψ) {K : Space → Space → ℝ} (hK : Pol fun x : X => K (x p) (x q)) {f' g'} (hf : Dec f) (hg : Dec g) (hf' : Dec f') (hg' : Dec g')
    (ha : Dec a) (hb : Dec b) (hc : Dec c) (hd : Dec d) {k} (hk : ∫ y, ∫ z, f y * f' y * (g z * g' z * K y z) = k) :
    HI volume (fun x => K (x p) (x q) * (E p f a (E q g b ψ) x * E p f' c (E q g' d ψ) x)) (k * ip ψ (E p a c (E q b d ψ))) := by
  have L (F : Space → Space → ℝ) {v} (i : HI volume (fun x : X => F (x p) (x q) * (Am p q a b ψ x * Am p q c d ψ x)) v) :
      HI volume (fun x : X => e0 (x p) * (e0 (x q) * ((∫ y, ∫ z, F y z) * (Am p q a b ψ x * Am p q c d ψ x)))) v := by
    have a1 (a b x y) : Am p q a b ψ (update x p y) = Am p q a b ψ x := by simp [Am]
    have a2 (a b x y) : Am p q a b ψ (update x q y) = Am p q a b ψ x := by simp [Am, update_comm n.symm]
    simpa only [a1, a2, update_self, update_of_ne n, update_of_ne n.symm, integral_mul_const, integral_const_mul] using master p (master q i)
  obtain ⟨u, du, e⟩ := unit
  --> u : Space → ℝ;  du : Dec u;  e : ip u u = 1
  have I := (hK.dec (((h.E q hg hb).E p hf ha).mul ((h.E q hg' hd).E p hf' hc))).hi
  --> I : HI volume (fun x => K (x p) (x q) * (E p f a (E q g b ψ) x * E p f' c (E q g' d ψ) x)) (∫ (x : X), K (x p) (x q) * (E p f a (E q g b ψ) x * E p f' c (E q g' d ψ) x))
  refine ⟨I.1, ?_⟩
  --> ⊢ ∫ (x : X), … x = k * ip ψ (E p a c (E q b d ψ))
  rw [← EE_ip n h du e ha hb hc hd]
  --> ⊢ … = k * ip (E p u a (E q u b ψ)) (E p u c (E q u d ψ))
  refine (L (fun y z => f y * f' y * (g z * g' z * K y z)) (I.fn fun x => by simp only [EE n]; ring)).eq
    ((L (fun y z => u y * u y * (u z * u z)) ((((h.E q du hb).E p du ha).ip ((h.E q du hd).E p du hc)).fn fun x => by simp only [EE n]; ring)).cm k) fun x => ?_
  --> x : X
  --> ⊢ e0 (x p) * (e0 (x q) * ((∫ (y : Space) (z : Space), f y * f' y * (g z * g' z * K y z)) * (Am p q a b ψ x * Am p q c d ψ x))) = k * (e0 (x p) * (e0 (x q) * ((∫ (y : Space) (z : Space), u y * u y * (u z * u z)) * (Am p q a b ψ x * Am p q c d ψ x))))
  rw [ip] at e; rw [hk]; simp only [integral_const_mul, e, mul_one]; /-> e : ∫ (x : Space), u x * u x = 1  ⊢ e0 (x p) * (e0 (x q) * (k * (Am p q a b ψ x * Am p q c d ψ x))) = k * (e0 (x p) * (e0 (x q) * (1 * (Am p q a b ψ x * Am p q c d ψ x)))) -/ ring
def DN (p : Fin 19) (k : Fin 3) (ψ : X → ℝ) (x : X) : ℝ := fderiv ℝ ψ x (Pi.single p (ek k))
lemma sl_hg (h : Differentiable ℝ ψ) (p x) : HG (sl p ψ x) fun k => sl p (DN p k ψ) x := fun k y => by
  --> ⊢ HasDerivAt (fun t => sl p ψ x (y + t • ek k)) ((fun k => sl p (DN p k ψ) x) k y) 0
  have e (t : ℝ) : update x p (y + t • ek k) = update x p y + t • (Pi.single p (ek k) : X) := by
    funext i; /-> i : Fin 19  ⊢ update x p (y + t • ek k) i = (update x p y + t • Pi.single p (ek k)) i -/ by_cases e : i = p <;> simp [e]
  simp only [sl, e]; /-> ⊢ HasDerivAt (fun t => ψ (update x p y + t • Pi.single p (ek k))) (DN p k ψ (update x p y)) 0 -/ exact (h _).hasFDerivAt.hasLineDerivAt _
end LiO
end

/-! ## Tri -/
noncomputable section
open MeasureTheory Finset Real Filter Topology Numerics
set_option maxHeartbeats 400000
namespace LiO
open Function
variable {ψ φ : X → ℝ} {f g a b c d : Space → ℝ} {p q : Fin 19}
def Tr (a b : Space → ℝ) (ψ : X → ℝ) : X → ℝ := fun x => ∑ p, E p a b ψ x
lemma Dec.Tr (h : Dec ψ) (ha : Dec a) (hb : Dec b) : Dec (Tr a b ψ) := Dec.sum _ fun p => h.E p ha hb
lemma ip_Tr (h : Dec φ) (i : Dec ψ) (ha : Dec a) (hb : Dec b) : ip φ (Tr a b ψ) = ∑ p, ip φ (E p a b ψ) := ip_sum' _ (fun p => i.E p ha hb) h
lemma Tr_adj (h : Dec φ) (i : Dec ψ) (ha : Dec a) (hb : Dec b) : ip (Tr a b φ) ψ = ip φ (Tr b a ψ) := by
  rw [ip_comm, ip_Tr i h ha hb, ip_Tr h i hb ha]; /-> ⊢ ∑ p, ip ψ (E p a b φ) = ∑ p, ip φ (E p b a ψ) -/ exact sum_congr rfl fun p _ => by rw [ip_comm, E_adj h i p ha hb]
lemma Tr_two (h : Dec φ) (i : Dec ψ) (ha : Dec a) (hb : Dec b) (hc : Dec c) (hd : Dec d) :
    ip φ (Tr a c (Tr d b ψ)) = ip c d * ip φ (Tr a b ψ) + S2 fun p q => ip φ (E p a c (E q d b ψ)) := by
  rw [← Tr_adj h (i.Tr hd hb) hc ha, ip_Tr h i ha hb]; unfold Tr
  --> ⊢ (ip (fun x => ∑ p, E p c a φ x) fun x => ∑ p, E p d b ψ x) = ip c d * ∑ p, ip φ (E p a b ψ) + …
  rw [ip_sum2 _ (fun p => h.E p hc ha) fun p => i.E p hd hb, S2, mul_sum, ← sum_add_distrib]
  --> ⊢ ∑ i, ∑ j, ip (E i c a φ) (E j d b ψ) = ∑ x, (ip c d * ip φ (E x a b ψ) + ∑ q ∈ univ.erase x, ip φ (E x a c (E q d b ψ)))
  refine sum_congr rfl fun p m => ?_
  --> p : Fin 19;  m : p ∈ univ
  --> ⊢ ∑ j, ip (E p c a φ) (E j d b ψ) = ip c d * ip φ (E p a b ψ) + ∑ q ∈ univ.erase p, ip φ (E p a c (E q d b ψ))
  rw [← add_sum_erase _ _ m, E_same h i p ha hb hc hd]; /-> ⊢ ip c d * ip φ (E p a b ψ) + ∑ x ∈ univ.erase p, ip (E p c a φ) (E x d b ψ) = … -/ simp only [E_adj h (i.E _ hd hb) p hc ha]
lemma Tr_comm (h : Dec φ) (i : Dec ψ) (ha : Dec a) (hb : Dec b) (hc : Dec c) (hd : Dec d) :
    ip φ (Tr a b (Tr c d ψ)) = ip φ (Tr c d (Tr a b ψ)) + ip b c * ip φ (Tr a d ψ) - ip d a * ip φ (Tr c b ψ) := by
  rw [Tr_two h i ha hd hb hc, Tr_two h i hc hb hd ha, S2_swap, S2_congr fun p q n => congrArg (ip φ) (E_comm (a := a) (b := c) n.symm i hb hd)]; /-> ⊢ (ip b c * ip φ (Tr a d ψ) + S2 fun p q => ip φ (E p c d (E q a b ψ))) = (ip d a * ip φ (Tr c b ψ) + S2 fun p q => ip φ (E p c d (E q a b ψ))) + ip b c * ip φ (Tr a d ψ) - ip d a * ip φ (Tr c b ψ) -/ ring
lemma Pauli.Tr (pa : Pauli 10 ψ) (a b) : Pauli 10 (Tr a b ψ) := fun p q n e x => by
  --> ⊢ LiO.Tr a b ψ (x ∘ ⇑(Equiv.swap p q)) = -LiO.Tr a b ψ x
  have A : P p q ψ = fun x => -ψ x := funext (pa p q n e)
  show ∑ r, P p q (E r a b ψ) x = -∑ r, E r a b ψ x
  simp only [P_E, A, E_neg, sum_neg_distrib]; /-> ⊢ -∑ x_1, E ((Equiv.swap p q) x_1) a b ψ x = -∑ r, E r a b ψ x -/ rw [Equiv.sum_comp (Equiv.swap p q) fun r => E r a b ψ x]
def exch (p : Fin 19) (z : Space × X) : Space × X := (z.2 p, update z.2 p z.1)
lemma exch_mp (p) : MeasurePreserving (exch p) (volume.prod volume) (volume.prod volume) := by
  have m := volume_preserving_piFinSuccAbove (fun _ : Fin 19 => Space) p
  --> m : MeasurePreserving (⇑(MeasurableEquiv.piFinSuccAbove (fun x => Space) p)) volume volume
  have I := MeasurePreserving.id (volume : Measure Space)
  --> I : MeasurePreserving id volume volume
  have A := measurePreserving_prodAssoc (volume : Measure Space) (volume : Measure Space) (volume : Measure (Fin 18 → Space))
  --> A : MeasurePreserving (⇑MeasurableEquiv.prodAssoc) ((volume.prod volume).prod volume) (volume.prod (volume.prod volume))
  have T := ((I.prod m.symm).comp (A.comp ((Measure.measurePreserving_swap.prod (MeasurePreserving.id _)).comp A.symm))).comp (I.prod m)
  --> T : MeasurePreserving ((Prod.map id ⇑(MeasurableEquiv.piFinSuccAbove (fun x => Space) p).symm ∘ ⇑MeasurableEquiv.prodAssoc ∘ Prod.map Prod.swap id ∘ ⇑MeasurableEquiv.prodAssoc.symm) ∘ Prod.map id ⇑(MeasurableEquiv.piFinSuccAbove (fun x => Space) p)) (volume.prod volume) (volume.prod volume)
  have e : exch p = fun z => (z.2 p, Fin.insertNth (α := fun _ => Space) p z.1 (Fin.removeNth p z.2)) := by funext z; rw [Fin.insertNth_removeNth]; /-> z : Space × X  ⊢ exch p z = (z.2 p, update z.2 p z.1) -/ rfl
  rw [e]; /-> ⊢ MeasurePreserving (fun z => (z.2 p, p.insertNth z.1 (p.removeNth z.2))) (volume.prod volume) (volume.prod volume) -/ exact T
variable {ι : Type} [Fintype ι]
lemma hole1 {f : ι → Space → ℝ} {φ : ι → X → ℝ} (hf : ∀ k, Dec (f k)) (h : ∀ k, Dec (φ k)) (pa : ∀ k, Pauli 10 (φ k)) (t : ι → ℝ)
    (J : Finset (Fin 19)) (hJ : ∀ p ∈ J, ∀ q ∈ J, (p.val < 10 ↔ q.val < 10)) :
    0 ≤ ∑ k, ∑ l, t k * t l * (ip (f k) (f l) * ip (φ k) (φ l) - ∑ p ∈ J, ip (φ k) (E p (f l) (f k) (φ l))) := by
  let U (k) (z : Space × X) := f k z.1 * φ k z.2
  obtain ⟨Φ, hΦ⟩ : ∃ Φ : Space × X → ℝ, ∀ z, Φ z = ∑ k, t k * U k z := ⟨_, fun _ => rfl⟩
  have a (k l) : HI (volume.prod volume) (fun z => U k z * U l z) (ip (f k) (f l) * ip (φ k) (φ l)) := (((hf k).ip (hf l)).prod ((h k).ip (h l))).fn fun z => by simp only [U]; /-> k l : ι;  z : Space × X  ⊢ f k z.1 * φ k z.2 * (f l z.1 * φ l z.2) = f k z.1 * f l z.1 * (φ k z.2 * φ l z.2) -/ ring
  have b (k l p) : HI (volume.prod volume) (fun z => U k z * U l (exch p z)) (ip (φ k) (E p (f l) (f k) (φ l))) := by
    obtain ⟨C, c⟩ := (hf l).bdd; obtain ⟨D, d⟩ := (h l).bdd
    --> C : ℝ;  c : ∀ (x : Space), |f l x| ≤ C;  D : ℝ;  d : ∀ (x : X), |φ l x| ≤ D
    have I (k) : Integrable (U k) (volume.prod volume) := (hf k).int.mul_prod (h k).int
    have I : Integrable (fun z => U k z * U l (exch p z)) (volume.prod volume) := (I k).mul_bdd (c := C*D) ((exch_mp p).integrable_comp_of_integrable (I l)).1
      (.of_forall fun z => (abs_mul _ _).trans_le (mul_le_mul (c _) (d _) (abs_nonneg _) ((abs_nonneg _).trans (c 0))))
    refine ⟨I, (integral_prod_symm _ I).trans ?_⟩
    --> ⊢ ∫ (y : X) (x : Space), U k (x, y) * U l (exch p (x, y)) = ip (φ k) (E p (f l) (f k) (φ l))
    simp only [ip, E, sl, U, exch, ← integral_const_mul]; congr 1; ext x; congr 1; ext y; /-> x : X;  y : Space  ⊢ f k y * φ k x * (f l (x p) * φ l (update x p y)) = φ k x * (f l (x p) * (f k y * φ l (update x p y))) -/ ring
  have H := (HI.sum univ fun k => HI.sum univ fun l => ((a k l).sub (HI.sum J (b k l))).cm (t k * t l)).fn (g := fun z => Φ z * (Φ z - ∑ p ∈ J, Φ (exch p z))) fun z => by
    --> z : Space × X
    --> ⊢ Φ z * (Φ z - ∑ p ∈ J, Φ (exch p z)) = ∑ i, ∑ i_1, t i * t i_1 * (U i z * U i_1 z - ∑ i_2 ∈ J, U i z * U i_1 (exch i_2 z))
    simp only [hΦ]; rw [sum_comm (s := J), ← sum_sub_distrib, sum_mul_sum]; simp only [← mul_sum (s := J)]; /-> ⊢ ∑ x, ∑ x_1, t x * U x z * (t x_1 * U x_1 z - t x_1 * ∑ i ∈ J, U x_1 (exch i z)) = ∑ x, ∑ x_1, t x * t x_1 * (U x z * U x_1 z - U x z * ∑ i ∈ J, U x_1 (exch i z)) -/ sring
  --> H : HI (volume.prod volume) (fun z => Φ z * (Φ z - ∑ p ∈ J, Φ (exch p z))) (∑ i, ∑ i_1, t i * t i_1 * (ip (f i) (f i_1) * ip (φ i) (φ i_1) - ∑ i_2 ∈ J, ip (φ i) (E i_2 (f i_1) (f i) (φ i_1))))
  have s (z) (p) (m : p ∈ J) : Φ (exch p z) - ∑ q ∈ J, Φ (exch q (exch p z)) = -(Φ z - ∑ q ∈ J, Φ (exch q z)) := by
    have : ∀ q ∈ J.erase p, Φ (exch q (exch p z)) = -Φ (exch q z) := fun q n => by
      --> q : Fin 19;  n : q ∈ J.erase p  ⊢ Φ (exch q (exch p z)) = -Φ (exch q z)
      obtain ⟨n, o⟩ := mem_erase.1 n
      --> n : q ≠ p;  o : q ∈ J
      have e : update (update z.2 p z.1) q (z.2 p) = update z.2 q z.1 ∘ Equiv.swap q p := by
        clear * - n; funext i; simp only [comp_apply, update_apply, Equiv.swap_apply_def]; /-> i : Fin 19  ⊢ (if i = q then z.2 p else if i = p then z.1 else z.2 i) = if (if i = q then p else if i = p then q else i) = q then z.1 else z.2 (if i = q then p else if i = p then q else i) -/ grind
      simp only [hΦ, U, exch, e, pa _ q p n (hJ q o p m), update_of_ne n, mul_neg, sum_neg_distrib]
    rw [← add_sum_erase _ _ m, ← add_sum_erase _ _ m, sum_congr rfl this, sum_neg_distrib, show exch p (exch p z) = z by simp [exch]]; /-> ⊢ Φ (exch p z) - (Φ z + -∑ x ∈ J.erase p, Φ (exch x z)) = -(Φ z - (Φ (exch p z) + ∑ x ∈ J.erase p, Φ (exch x z))) -/ ring
  have := (H.add (HI.sum J fun p => H.comp (exch_mp p))).pos fun z => by
    --> z : Space × X
    --> ⊢ 0 ≤ Φ z * (Φ z - ∑ p ∈ J, Φ (exch p z)) + ∑ i ∈ J, Φ (exch i z) * (Φ (exch i z) - ∑ p ∈ J, Φ (exch p (exch i z)))
    rw [sum_congr rfl fun p m => congrArg (Φ (exch p z) * ·) (s z p m), ← sum_mul]; /-> ⊢ 0 ≤ Φ z * (Φ z - ∑ p ∈ J, Φ (exch p z)) + (∑ i ∈ J, Φ (exch i z)) * -(Φ z - ∑ q ∈ J, Φ (exch q z)) -/ linarith [sq_nonneg (Φ z - ∑ p ∈ J, Φ (exch p z))]
  --> this : 0 ≤ ∑ i, ∑ i_1, t i * t i_1 * (ip (f i) (f i_1) * ip (φ i) (φ i_1) - ∑ i_2 ∈ J, ip (φ i) (E i_2 (f i_1) (f i) (φ i_1))) + ∑ i ∈ J, ∑ i, ∑ i_1, t i * t i_1 * (ip (f i) (f i_1) * ip (φ i) (φ i_1) - ∑ i_2 ∈ J, ip (φ i) (E i_2 (f i_1) (f i) (φ i_1)))
  rw [sum_const, nsmul_eq_mul, ← one_add_mul] at this
  --> this : 0 ≤ (1 + ↑(#J)) * …
  exact nonneg_of_mul_nonneg_right this (by positivity)
lemma hole {f : ι → Space → ℝ} {φ : ι → X → ℝ} (hf : ∀ k, Dec (f k)) (h : ∀ k, Dec (φ k)) (pa : ∀ k, Pauli 10 (φ k)) (t : ι → ℝ) :
    0 ≤ ∑ k, ∑ l, t k * t l * (2 * ip (f k) (f l) * ip (φ k) (φ l) - ip (φ k) (Tr (f l) (f k) (φ l))) := by
  refine (add_nonneg (hole1 hf h pa t (univ.filter fun p => p.val < 10) (by simp only [mem_filter]; tauto)) (hole1 hf h pa t (univ.filter fun p => ¬p.val < 10) (by simp only [mem_filter]; tauto))).trans_eq ?_
  --> ⊢ ∑ k, ∑ l, t k * t l * (ip (f k) (f l) * ip (φ k) (φ l) - ∑ p with ↑p < 10, ip (φ k) (E p (f l) (f k) (φ l))) + ∑ k, ∑ l, t k * t l * (ip (f k) (f l) * ip (φ k) (φ l) - ∑ p with ¬↑p < 10, ip (φ k) (E p (f l) (f k) (φ l))) = …
  simp only [← sum_add_distrib]; refine sum_congr rfl fun k _ => sum_congr rfl fun l _ => ?_
  --> k : ι;  x✝¹ : k ∈ univ;  l : ι;  x✝ : l ∈ univ
  --> ⊢ t k * t l * (ip (f k) (f l) * ip (φ k) (φ l) - ∑ p with ↑p < 10, ip (φ k) (E p (f l) (f k) (φ l))) + t k * t l * (ip (f k) (f l) * ip (φ k) (φ l) - ∑ p with ¬↑p < 10, ip (φ k) (E p (f l) (f k) (φ l))) = t k * t l * (2 * ip (f k) (f l) * ip (φ k) (φ l) - ip (φ k) (Tr (f l) (f k) (φ l)))
  rw [ip_Tr (h k) (h l) (hf l) (hf k), ← sum_filter_add_sum_filter_not univ (fun p : Fin 19 => p.val < 10)]; /-> ⊢ … = t k * t l * (2 * ip (f k) (f l) * ip (φ k) (φ l) - (∑ x with ↑x < 10, ip (φ k) (E x (f l) (f k) (φ l)) + ∑ x with ¬↑x < 10, ip (φ k) (E x (f l) (f k) (φ l)))) -/ ring
/-- The three-index condition `T2`, without spin. -/
lemma tri {κ : Type} [Fintype κ] (h : Dec ψ) (pa : Pauli 10 ψ) {a : κ → Space → ℝ} {b i j : ι → Space → ℝ} (ha : ∀ k, Dec (a k)) (hb : ∀ k, Dec (b k)) (hi : ∀ k, Dec (i k)) (hj : ∀ k, Dec (j k))
    (u : κ → ℝ) (t : ι → ℝ) : 0 ≤ (∑ k, ∑ l, u k * u l * gam ψ (a k) (a l)) + 2 * (∑ k, ∑ l, u k * t l * Gam ψ (a k) (b l) (i l) (j l)) + ∑ k, ∑ l, t k * t l *
      (ip (b k) (b l) * Gam ψ (i k) (j k) (i l) (j l) + 2 * (ip (i k) (i l) * ip (j k) (j l) * gam ψ (b k) (b l)) - ip (j k) (i l) * ip (i k) (j l) * gam ψ (b k) (b l)
      + 2 * (ip (i k) (i l) * Gam ψ (b k) (j l) (j k) (b l)) - 2 * (ip (i k) (j l) * Gam ψ (b k) (i l) (j k) (b l)) - ip (j k) (j l) * Gam ψ (b k) (i l) (b l) (i k)) := by
  have w1 {a b} (ha : Dec a) (hb : Dec b) : ip ψ (Tr a b ψ) = gam ψ a b := ip_Tr h h ha hb
  have w2 {a b c d} (ha : Dec a) (hc : Dec c) (hd : Dec d) (hb : Dec b) : ip ψ (Tr a c (Tr d b ψ)) = ip c d * gam ψ a b + Gam ψ a d c b := by rw [Tr_two h h ha hb hc hd, w1 ha hb]; /-> ⊢ (ip c d * gam ψ a b + S2 fun p q => ip ψ (E p a c (E q d b ψ))) = ip c d * gam ψ a b + Gam ψ a d c b -/ rfl
  let B (v w : Fin 19 → X → ℝ) (r : ℝ) := HI volume (fun x : X => ∑ p, e0 (x p) * (v p x * w p x)) r
  have B0 {f g φ χ} (hf : Dec f) (hg : Dec g) (h : Dec φ) (i : Dec χ) : B (fun p x => ip f (sl p φ x)) (fun p x => ip g (sl p χ x)) (ip φ (Tr f g χ)) :=
    ip_Tr h i hf hg ▸ HI.sum univ fun p => av_E h i p hf hg
  obtain ⟨A, hA⟩ : ∃ A : ι → Fin 19 → X → ℝ, ∀ k p x, A k p x = ip (i k) (sl p (Tr (b k) (j k) ψ) x) - ip (i k) (b k) * ip (j k) (sl p ψ x) := ⟨_, fun _ _ _ => rfl⟩
  have D (k) := h.Tr (hb k) (hj k)
  --> D : ∀ (k : ι), Dec (Tr (b k) (j k) ψ)
  have C (k) := h.Tr (hj k) (hb k)
  --> C : ∀ (k : ι), Dec (Tr (j k) (b k) ψ)
  have B1 {f φ} (hf : Dec f) (d : Dec φ) (l) : B (fun p x => ip f (sl p φ x)) (A l) (ip φ (Tr f (i l) (Tr (b l) (j l) ψ)) - ip (i l) (b l) * ip φ (Tr f (j l) ψ)) :=
    (HI.sub (B0 hf (hi l) d (D l)) (HI.cm (B0 hf (hj l) d h) (ip (i l) (b l)))).fn fun x => by simp only [hA, mul_sum, ← sum_sub_distrib]; /-> f : Space → ℝ;  φ : X → ℝ;  hf : Dec f;  d : Dec φ;  l : ι;  x : X  ⊢ ∑ x_1, e0 (x x_1) * (ip f (sl x_1 φ x) * (ip (i l) (sl x_1 (Tr (b l) (j l) ψ) x) - ip (i l) (b l) * ip (j l) (sl x_1 ψ x))) = ∑ x_1, (e0 (x x_1) * (ip f (sl x_1 φ x) * ip (i l) (sl x_1 (Tr (b l) (j l) ψ) x)) - ip (i l) (b l) * (e0 (x x_1) * (ip f (sl x_1 φ x) * ip (j l) (sl x_1 ψ x)))) -/ sring
  have B2 (k l) : B (fun p x => ip (a k) (sl p ψ x)) (A l) (Gam ψ (a k) (b l) (i l) (j l)) :=
    HI.to (B1 (ha k) h l) (fun _ => rfl) (by rw [w2 (ha k) (hi l) (hb l) (hj l), w1 (ha k) (hj l)]; /-> k : κ;  l : ι  ⊢ Gam ψ (a k) (b l) (i l) (j l) = ip (i l) (b l) * gam ψ (a k) (j l) + Gam ψ (a k) (b l) (i l) (j l) - ip (i l) (b l) * gam ψ (a k) (j l) -/ ring)
  obtain ⟨W, hW⟩ : ∃ W : ι → ι → ℝ, ∀ k l, W k l = ip (i k) (j l) * Gam ψ (b k) (i l) (j k) (b l) := ⟨_, fun _ _ => rfl⟩
  have key (K : ι → ι → ℝ) (B3 : ∀ k l, B (A l) (A k) (K k l + (W k l - W l k) - (2 * ip (i k) (i l) * ip (Tr (j k) (b k) ψ) (Tr (j l) (b l) ψ) - ip (Tr (j k) (b k) ψ) (Tr (i l) (i k) (Tr (j l) (b l) ψ))))) :
      0 ≤ (∑ k, ∑ l, u k * u l * gam ψ (a k) (a l)) + 2 * (∑ k, ∑ l, u k * t l * Gam ψ (a k) (b l) (i l) (j l)) + ∑ k, ∑ l, t k * t l * K k l := by
    have p := (((HI.sum univ fun k => HI.sum univ fun l => HI.cm (B0 (ha k) (ha l) h h) (u k * u l)).add ((HI.sum univ fun k => HI.sum univ fun l => HI.cm (B2 k l) (u k * t l)).cm 2)).add
      (HI.sum univ fun k => HI.sum univ fun l => HI.cm (B3 k l) (t k * t l))).pos fun x => by
        --> x : X
        --> ⊢ 0 ≤ ∑ i, ∑ i_1, u i * u i_1 * ∑ p, e0 (x p) * ((fun p x => ip (a i) (sl p ψ x)) p x * (fun p x => ip (a i_1) (sl p ψ x)) p x) + 2 * ∑ i, ∑ i_1, u i * t i_1 * ∑ p, e0 (x p) * ((fun p x => ip (a i) (sl p ψ x)) p x * A i_1 p x) + ∑ i, ∑ i_1, t i * t i_1 * ∑ p, e0 (x p) * (A i_1 p x * A i p x)
        simp only [mul_sum, sum_comm (α := Fin 19)]; rw [← sum_add_distrib, ← sum_add_distrib]
        --> ⊢ 0 ≤ ∑ x_1, (∑ x_2, ∑ x_3, u x_2 * u x_3 * (e0 (x x_1) * (ip (a x_2) (sl x_1 ψ x) * ip (a x_3) (sl x_1 ψ x))) + ∑ x_2, ∑ i, 2 * (u x_2 * t i * (e0 (x x_1) * (ip (a x_2) (sl x_1 ψ x) * A i x_1 x))) + ∑ x_2, ∑ x_3, t x_2 * t x_3 * (e0 (x x_1) * (A x_3 x_1 x * A x_2 x_1 x)))
        refine sum_nonneg fun p _ => (mul_nonneg (a := e0 (x p)) (nd_nn _ _) (sq_nonneg (∑ k, u k * ip (a k) (sl p ψ x) + ∑ k, t k * A k p x))).trans_eq ?_
        --> p : Fin 19;  x✝ : p ∈ univ
        --> ⊢ e0 (x p) * (∑ k, u k * ip (a k) (sl p ψ x) + ∑ k, t k * A k p x) ^ 2 = ∑ x_1, ∑ x_2, u x_1 * u x_2 * (e0 (x p) * (ip (a x_1) (sl p ψ x) * ip (a x_2) (sl p ψ x))) + ∑ x_1, ∑ i, 2 * (u x_1 * t i * (e0 (x p) * (ip (a x_1) (sl p ψ x) * A i p x))) + ∑ x_1, ∑ x_2, t x_1 * t x_2 * (e0 (x p) * (A x_2 p x * A x_1 p x))
        rw [add_sq, sq, sq, mul_assoc 2, sum_mul_sum, sum_mul_sum, sum_mul_sum]; simp only [mul_add, mul_sum]
        --> ⊢ ∑ x_1, ∑ i, e0 (x p) * (u x_1 * ip (a x_1) (sl p ψ x) * (u i * ip (a i) (sl p ψ x))) + ∑ x_1, ∑ i, e0 (x p) * (2 * (u x_1 * ip (a x_1) (sl p ψ x) * (t i * A i p x))) + ∑ x_1, ∑ i, e0 (x p) * (t x_1 * A x_1 p x * (t i * A i p x)) = …
        refine congrArg₂ _ (congrArg₂ _ ?_ ?_) ?_ <;> sring
    --> p : 0 ≤ ∑ i, ∑ i_1, u i * u i_1 * ip ψ (Tr (a i) (a i_1) ψ) + 2 * ∑ i_1, ∑ i_2, u i_1 * t i_2 * Gam ψ (a i_1) (b i_2) (i i_2) (j i_2) + ∑ i_1, ∑ i_2, t i_1 * t i_2 * (K i_1 i_2 + (W i_1 i_2 - W i_2 i_1) - (2 * ip (i i_1) (i i_2) * ip (Tr (j i_1) (b i_1) ψ) (Tr (j i_2) (b i_2) ψ) - ip (Tr (j i_1) (b i_1) ψ) (Tr (i i_2) (i i_1) (Tr (j i_2) (b i_2) ψ))))
    have q := hole hi C (fun k => Pauli.Tr pa _ _) t
    --> q : 0 ≤ ∑ k, ∑ l, t k * t l * (2 * ip (i k) (i l) * ip (Tr (j k) (b k) ψ) (Tr (j l) (b l) ψ) - ip (Tr (j k) (b k) ψ) (Tr (i l) (i k) (Tr (j l) (b l) ψ)))
    have r : ∑ k, ∑ l, t k * t l * W k l = ∑ k, ∑ l, t k * t l * W l k := by rw [sum_comm]; /-> ⊢ ∑ y, ∑ x, t x * t y * W x y = ∑ k, ∑ l, t k * t l * W l k -/ sring
    simp only [w1 (ha _) (ha _), mul_sub, mul_add, sum_sub_distrib, sum_add_distrib] at p q; linarith
  refine key _ fun k l => (HI.sub (B1 (hi l) (D l) k) (HI.cm (B1 (hj l) h k) (ip (i l) (b l)))).to (fun x => by simp only [hA l, mul_sum, ← sum_sub_distrib]; sring) ?_
  --> k l : ι
  --> ⊢ … - … + (W k l - W l k) - (2 * ip (i k) (i l) * ip (Tr (j k) (b k) ψ) (Tr (j l) (b l) ψ) - ip (Tr (j k) (b k) ψ) (Tr (i l) (i k) (Tr (j l) (b l) ψ))) = ip (Tr (b l) (j l) ψ) (Tr (i l) (i k) (Tr (b k) (j k) ψ)) - ip (i k) (b k) * ip (Tr (b l) (j l) ψ) (Tr (i l) (j k) ψ) - ip (i l) (b l) * (ip ψ (Tr (j l) (i k) (Tr (b k) (j k) ψ)) - ip (i k) (b k) * ip ψ (Tr (j l) (j k) ψ))
  have e := Tr_comm (D l) h (hi l) (hi k) (hb k) (hj k)
  --> e : ip (Tr (b l) (j l) ψ) (Tr (i l) (i k) (Tr (b k) (j k) ψ)) = ip (Tr (b l) (j l) ψ) (Tr (b k) (j k) (Tr (i l) (i k) ψ)) + ip (i k) (b k) * ip (Tr (b l) (j l) ψ) (Tr (i l) (j k) ψ) - ip (j k) (i l) * ip (Tr (b l) (j l) ψ) (Tr (b k) (i k) ψ)
  have f := Tr_comm h (h.Tr (hi l) (hi k)) (hj l) (hb l) (hb k) (hj k)
  --> f : ip ψ (Tr (j l) (b l) (Tr (b k) (j k) (Tr (i l) (i k) ψ))) = ip ψ (Tr (b k) (j k) (Tr (j l) (b l) (Tr (i l) (i k) ψ))) + ip (b l) (b k) * ip ψ (Tr (j l) (j k) (Tr (i l) (i k) ψ)) - ip (j k) (j l) * ip ψ (Tr (b k) (b l) (Tr (i l) (i k) ψ))
  have g := Tr_comm (C k) h (hj l) (hb l) (hi l) (hi k)
  --> g : ip (Tr (j k) (b k) ψ) (Tr (j l) (b l) (Tr (i l) (i k) ψ)) = ip (Tr (j k) (b k) ψ) (Tr (i l) (i k) (Tr (j l) (b l) ψ)) + ip (b l) (i l) * ip (Tr (j k) (b k) ψ) (Tr (j l) (i k) ψ) - ip (i k) (j l) * ip (Tr (j k) (b k) ψ) (Tr (i l) (b l) ψ)
  rw [← Tr_adj h ((h.Tr (hi l) (hi k)).Tr (hb k) (hj k)) (hb l) (hj l), ← Tr_adj h ((h.Tr (hi l) (hi k)).Tr (hj l) (hb l)) (hj k) (hb k)] at f
  --> f : ip (Tr (b l) (j l) ψ) (Tr (b k) (j k) (Tr (i l) (i k) ψ)) = ip (Tr (j k) (b k) ψ) (Tr (j l) (b l) (Tr (i l) (i k) ψ)) + … - …
  have s {a b c d} (ha : Dec a) (hb : Dec b) (hc : Dec c) (hd : Dec d) : ip (Tr c a ψ) (Tr d b ψ) = ip c d * gam ψ a b + Gam ψ a d c b := singlet h ha hb hc hd
  rw [e, f, g]; simp only [s, w2, w1, hi, hj, hb, hW]
  have o {a b c d} (hc : Dec c) (hd : Dec d) := Gam_swap (a := a) (b := b) h hc hd
  --> o : ∀ {a b c d : Space → ℝ}, Dec c → Dec d → Gam ψ a b c d = Gam ψ b a d c  ⊢ (long)
  rw [Gam_adj h (hb l) (hi k) (hj l) (hb k), Gam_adj h (hi k) (hj k) (hi l) (hj l)]
  simp only [o (a := j l) (b := b k), o (a := j l) (b := i l), hi, hj, hb, ip_comm (b _) (i _), ip_comm (j _) (i _), ip_comm (b l) (b k)]; ring
end LiO
end

/-! ## Rad -/
noncomputable section
open MeasureTheory Finset Real Filter Topology Numerics
set_option maxHeartbeats 400000
namespace LiO
def gg (a : ℕ) : Space → ℝ := G (SG a) (pt (PX a))
lemma SG_pos (a) : 0 < SG a := exp_pos _
lemma PW_pos (a b) : 0 < PW a b := div_pos (mul_pos (SG_pos a) (SG_pos b)) (add_pos (SG_pos a) (SG_pos b))
lemma gg_nice (a) : Nice (gg a) := G_nice (SG_pos a) _
lemma gg_dec (a) : Dec (gg a) := (gg_nice a).d
lemma gg_ip (a b) : ip (gg a) (gg b) = OV a b := (G_ov (SG_pos a) (SG_pos b) _ _).2.trans (by rw [dd_pt]; /-> ⊢ nd (SG a + SG b) (∑ k ∈ range 3, (PX a k - PX b k) ^ 2) = OV a b -/ rfl)
lemma gg_kin (a b) : kin (gg a) (gg b) = KE a b := (G_kin (SG_pos a) (SG_pos b) _ _).trans (by rw [dd_pt]; /-> ⊢ nd (SG a + SG b) (∑ k ∈ range 3, (PX a k - PX b k) ^ 2) * (3 / (SG a + SG b) - (2 * ∑ k ∈ range 3, (PX a k - PX b k) ^ 2) / (SG a + SG b) ^ 2) = KE a b -/ rfl)
lemma gg_NN (t k a b) : NN t k (gg a) (gg b) = t * KE a b + k * OV a b := by rw [NN, gg_ip, gg_kin]
lemma gg_mul (a b x) : gg a x * gg b x = OV a b * G (PW a b) (pt (PC a b)) x := (G_mul (SG_pos a) (SG_pos b) _ _ x).trans (by rw [dd_pt]; /-> ⊢ nd (SG a + SG b) (∑ k ∈ range 3, (PX a k - PX b k) ^ 2) * G (SG a * SG b / (SG a + SG b)) (mid (SG a) (SG b) (pt (PX a)) (pt (PX b))) x = OV a b * G (PW a b) (pt (PC a b)) x -/ rfl)
lemma gg_lc (n c d) : ip (lc n c gg) (lc n d gg) = ∑ b ∈ range n, d b * ∑ a ∈ range n, c a * OV a b := by
  rw [ip_lc' gg_dec (Dec.lc gg_dec _ _)]; /-> ⊢ ∑ a ∈ range n, d a * ip (lc n c gg) (gg a) = ∑ b ∈ range n, d b * ∑ a ∈ range n, c a * OV a b -/ simp only [ip_lc gg_dec (gg_dec _), gg_ip]
def orb (i : ℕ) : Space → ℝ := lc nn (OC i) gg
lemma orb_dec (i) : Dec (orb i) := Dec.lc gg_dec _ _
lemma DL_eq (k i) : DL k i = if k = i then 1 else 0 := by simp [DL, eq_comm]
lemma lin_DL {n k : ℕ} (h : k < n) (x) : lin n (DL k) x = x k := by simp [lin, DL_eq, h]
lemma bf_DL (n x) : bf n n DL x x = ∑ i ∈ range n, x i ^ 2 := by rw [funext₂ DL_eq, bf_diag]; /-> ⊢ ∑ i ∈ range n, 1 * x i ^ 2 = ∑ i ∈ range n, x i ^ 2 -/ simp
lemma GW_pos (a k) : 0 < GW a k := by unfold GW; /-> ⊢ 0 < if a < 12 then rexp («GL» 12 k) + rexp (RL a) else rexp («GL» a k) -/ split_ifs <;> positivity
lemma GA_pos (a k) : 0 < GA a k := one_div_pos.2 (GW_pos a k)
def gs (c a : ℕ) (s : ℝ) : ℝ := ∑ k ∈ range (GN a), GC c k * nd (GW a k) s
lemma gv_eq (c a e s) : gv c a e 0 s = ∑ k ∈ range (GN a), GC c k * GA a k ^ e * nd (GW a k) s := by
  unfold gv; scong; rw [nd_eq _ s, GM, sub_zero, GA]; /-> x✝ : x✝¹ ∈ range (GN a)  ⊢ GC c x✝¹ * ((1 / GW a x✝¹) ^ e * nd (GW a x✝¹) 0) * rexp (-(1 / GW a x✝¹ * s)) = GC c x✝¹ * (1 / GW a x✝¹) ^ e * (nd (GW a x✝¹) 0 * rexp (-(1 / GW a x✝¹ * s))) -/ ring
lemma gv0 (c a s) : gv c a 0 0 s = gs c a s := by simp [gv_eq, gs]
lemma gv_b (b c a e s) : gv c a e 0 s = exp (-(b*s)) * gv c a e b s := by
  simp only [gv, mul_sum]; scong; rw [mul_left_comm, ← exp_add]; congr 2; /-> x✝ : x✝¹ ∈ range (GN a)  ⊢ -((GA a x✝¹ - 0) * s) = -(b * s) + -((GA a x✝¹ - b) * s) -/ ring
lemma gv_der (c a s) : HasDerivAt (gv c a 0 0) (-1 * gv c a 1 0 s) s := by
  rw [funext (gv0 c a), gv_eq, mul_sum]
  --> ⊢ HasDerivAt (gs c a) (∑ i ∈ range (GN a), -1 * (GC c i * GA a i ^ 1 * nd (GW a i) s)) s
  exact HasDerivAt.fun_sum fun k _ => ((nd_der _ s).const_mul _).congr_deriv (by rw [GA]; /-> k : ℕ;  x✝ : k ∈ range (GN a)  ⊢ GC c k * (-(1 / GW a k) * nd (GW a k) s) = -1 * (GC c k * (1 / GW a k) ^ 1 * nd (GW a k) s) -/ ring)
lemma gv_dec (c a e A) : Dec fun x => gv c a e 0 (dd x A) := by
  simp only [gv_eq]; /-> ⊢ Dec fun x => ∑ k ∈ range (GN a), GC c k * GA a k ^ e * nd (GW a k) (dd x A) -/ exact Dec.sum _ fun k => (G_dec (GW_pos a k) A).cm _
lemma gs_dec (c a A) : Dec fun x => gs c a (dd x A) := Dec.sum _ fun k => (G_dec (GW_pos a k) A).cm _
def Enc (v m r : ℝ) : Prop := |v - m| ≤ r
section
variable {v m r w n t : ℝ}
lemma Enc.add (h : Enc v m r) (i : Enc w n t) : Enc (v+w) (m+n) (r+t) := by
  rw [Enc, add_sub_add_comm]; exact (abs_add_le _ _).trans (add_le_add h i)
lemma Enc.cm (h : Enc v m r) (c : ℝ) : Enc (c*v) (c*m) (|c| * r) := by
  rw [Enc, ← mul_sub, abs_mul]; exact mul_le_mul_of_nonneg_left h (abs_nonneg _)
lemma Enc.mul (h : Enc v m r) (i : Enc w n t) : Enc (v*w) (m*n) (mr m r n t) := by
  rw [Enc, show v*w-m*n = (m*w-m*n) + (v-m)*w by ring]
  refine (abs_add_le _ _).trans (add_le_add (i.cm m) ?_)
  rw [abs_mul]; exact mul_le_mul h (by unfold Enc at i; linarith [abs_sub_abs_le_abs_sub w n]) (abs_nonneg _) ((abs_nonneg _).trans h)
lemma Enc.rfl : Enc v v 0 := by simp [Enc]
end
structure Cell (n i : ℕ) (s : ℝ) : Prop where
  lt : i < n+1
  lo : sg n i ≤ s
  hi : i < n → s ≤ sg n (i+1)
lemma sg_nn (n i) : 0 ≤ sg n i := by unfold sg; /-> ⊢ 0 ≤ if i = 0 then 0 else rexp (-4 + 9 * (↑(2 * i) / ↑n - 1.03) + 15 * (↑(2 * i) / ↑n - 1.03) ^ 5) -/ split_ifs <;> positivity
variable {n i : ℕ} {s : ℝ}
lemma cell_ex (n) (h : 0 ≤ s) : ∃ i, Cell n i s := by
  have (m : ℕ) : ∃ i < m+1, sg n i ≤ s ∧ (i < m → s ≤ sg n (i+1)) := by
    induction m with
    --> ⊢ ∃ i < 0 + 1, sg n i ≤ s ∧ (i < 0 → s ≤ sg n (i + 1))
    | zero => exact ⟨0, by simp, by simpa [sg] using h⟩
    | succ m ih =>
      --> ih : ∃ i < m + 1, sg n i ≤ s ∧ (i < m → s ≤ sg n (i + 1))
      --> ⊢ ∃ i < m + 1 + 1, sg n i ≤ s ∧ (i < m + 1 → s ≤ sg n (i + 1))
      obtain ⟨i, a, b, c⟩ := ih
      --> i : ℕ;  a : i < m + 1;  b : sg n i ≤ s;  c : i < m → s ≤ sg n (i + 1)
      obtain l | l := le_or_gt s (sg n (i+1))
      --> l : s ≤ sg n (i + 1)
      · exact ⟨i, by omega, b, fun _ => l⟩
      --> l : sg n (i + 1) < s
      · exact ⟨i+1, by omega, l.le, fun k => absurd (c (by omega)) l.not_ge⟩
  obtain ⟨i, a, b, c⟩ := this n; /-> i : ℕ;  a : i < n + 1;  b : sg n i ≤ s;  c : i < n → s ≤ sg n (i + 1) -/ exact ⟨i, a, b, c⟩
lemma gv_enc (C : Cell n i s) (c e) {a b} (h : ∀ k < GN a, b < GA a k) : Enc (gv c a e b s) (gm c a e b n i) (gr c a e b n i) := by
  let f (k) := GC c k * GM a e k * exp (-((GA a k - b) * sg n i))
  obtain ⟨x, p, rfl⟩ : ∃ x, 0 ≤ x ∧ s = sg n i + x := ⟨s - sg n i, sub_nonneg.2 C.lo, by ring⟩
  --> ⊢ Enc (gv c a e b (sg n i + x)) (gm c a e b n i) (gr c a e b n i)
  have E : gv c a e b (sg n i + x) - gm c a e b n i = ∑ k ∈ range (GN a), f k * (exp (-((GA a k - b) * x)) - 1) := by
    simp only [gm, gv, ← sum_sub_distrib, mul_add, neg_add, exp_add, f]; /-> ⊢ ∑ x_1 ∈ range (GN a), (GC c x_1 * GM a e x_1 * (rexp (-((GA a x_1 - b) * sg n i)) * rexp (-((GA a x_1 - b) * x))) - GC c x_1 * GM a e x_1 * rexp (-((GA a x_1 - b) * sg n i))) = ∑ x_1 ∈ range (GN a), GC c x_1 * GM a e x_1 * rexp (-((GA a x_1 - b) * sg n i)) * (rexp (-((GA a x_1 - b) * x)) - 1) -/ sring
  have q (k) (l : k < GN a) : 0 ≤ (GA a k - b) * x := mul_nonneg (sub_pos.2 (h k l)).le p
  rw [Enc, E, gr]; dsimp only; split_ifs with l
  --> l : i < n
  --> ⊢ |∑ k ∈ range (GN a), f k * (rexp (-((GA a k - b) * x)) - 1)| ≤ |∑ k ∈ range (GN a), GC c k * GM a e k * rexp (-((GA a k - b) * sg n i)) * (GA a k - b)| * (sg n (i + 1) - sg n i) + (∑ k ∈ range (GN a), |GC c k * GM a e k * rexp (-((GA a k - b) * sg n i))| * (GA a k - b) ^ 2) * (sg n (i + 1) - sg n i) ^ 2
  · have x1 : x ≤ sg n (i+1) - sg n i := by linarith [C.hi l]
    rw [show ∑ k ∈ range (GN a), f k * (exp (-((GA a k - b) * x)) - 1) = (∑ k ∈ range (GN a), f k * (GA a k - b)) * (-x) + ∑ k ∈ range (GN a), f k * (exp (-((GA a k - b) * x)) - 1 + (GA a k - b) * x) by
      rw [sum_mul, ← sum_add_distrib]; /-> ⊢ … = ∑ x_1 ∈ range (GN a), (f x_1 * (GA a x_1 - b) * -x + f x_1 * (rexp (-((GA a x_1 - b) * x)) - 1 + (GA a x_1 - b) * x)) -/ sring]
    --> ⊢ |(∑ k ∈ range (GN a), f k * (GA a k - b)) * -x + ∑ k ∈ range (GN a), f k * (rexp (-((GA a k - b) * x)) - 1 + (GA a k - b) * x)| ≤ …
    refine (abs_add_le _ _).trans (add_le_add (by rw [abs_mul, abs_neg, abs_of_nonneg p]; gcongr) ?_)
    --> ⊢ |∑ k ∈ range (GN a), f k * (rexp (-((GA a k - b) * x)) - 1 + (GA a k - b) * x)| ≤ (∑ k ∈ range (GN a), |GC c k * GM a e k * rexp (-((GA a k - b) * sg n i))| * (GA a k - b) ^ 2) * (sg n (i + 1) - sg n i) ^ 2
    rw [sum_mul]; refine (abs_sum_le_sum_abs _ _).trans (rle fun k l => ?_)
    --> k : ℕ;  l : k < GN a  ⊢ |…| ≤ … * (sg n (i + 1) - sg n i) ^ 2
    rw [abs_mul, mul_assoc (|f k|), ← mul_pow]; refine mul_le_mul_of_nonneg_left (le_trans ?_ (pow_le_pow_left₀ (q k l) (mul_le_mul_of_nonneg_left x1 (sub_pos.2 (h k l)).le) 2)) (abs_nonneg _)
    --> ⊢ |rexp (-((GA a k - b) * x)) - 1 + (GA a k - b) * x| ≤ ((GA a k - b) * x) ^ 2
    have q := q k l; generalize (GA a k - b) * x = y at q
    --> y : ℝ;  q : 0 ≤ y  ⊢ |rexp (-y) - 1 + y| ≤ y ^ 2
    rw [abs_of_nonneg (by linarith [add_one_le_exp (-y)])]
    --> ⊢ rexp (-y) - 1 + y ≤ y ^ 2
    have := mul_le_mul_of_nonneg_left (add_one_le_exp y) (exp_pos (-y)).le
    --> this : rexp (-y) * (y + 1) ≤ rexp (-y) * rexp y
    rw [← exp_add, neg_add_cancel, exp_zero] at this
    --> this : rexp (-y) * (y + 1) ≤ 1
    refine le_of_mul_le_mul_left ?_ (show 0 < y+1 by positivity); /-> ⊢ (y + 1) * (rexp (-y) - 1 + y) ≤ (y + 1) * y ^ 2 -/ linarith [pow_nonneg q 3]
  --> l : ¬i < n
  --> ⊢ |∑ k ∈ range (GN a), f k * (rexp (-((GA a k - b) * x)) - 1)| ≤ ∑ k ∈ range (GN a), |GC c k * GM a e k * rexp (-((GA a k - b) * sg n i))|
  · refine (abs_sum_le_sum_abs _ _).trans (rle fun k l => ?_)
    --> k : ℕ;  l : k < GN a
    --> ⊢ |f k * (rexp (-((GA a k - b) * x)) - 1)| ≤ |GC c k * GM a e k * rexp (-((GA a k - b) * sg n i))|
    rw [abs_mul]; refine mul_le_of_le_one_right (abs_nonneg _) (abs_le.2 ⟨by simp [exp_nonneg], ?_⟩)
    --> ⊢ rexp (-((GA a k - b) * x)) - 1 ≤ 1
    linarith [exp_le_one_iff.2 (neg_nonpos.2 (q k l))]
lemma hv_enc (C : Cell n i s) {w} (l : w ≤ 2) (c e) {a b} (h : ∀ k < GN a, b < GA a k) : Enc (√s^w * gv c a e b s) (hm w c a e b n i) (hr w c a e b n i) := by
  have lo := C.lo; have p := (sg_nn n i).trans lo
  --> lo : sg n i ≤ s;  p : 0 ≤ s
  by_cases o : i < n
  --> o : i < n
  · have hi := C.hi o
    --> hi : s ≤ sg n (i + 1)
    have : Enc (√s^w) (√(sg n i)^w) (√(sg n (i+1))^w - √(sg n i)^w) := by rw [Enc, abs_of_nonneg (sub_nonneg.2 (by gcongr))]; /-> ⊢ √s ^ w - √(sg n i) ^ w ≤ √(sg n (i + 1)) ^ w - √(sg n i) ^ w -/ gcongr
    have := this.mul (gv_enc C c e h)
    --> this : Enc (√s ^ w * gv c a e b s) (√(sg n i) ^ w * gm c a e b n i) (mr (√(sg n i) ^ w) … (gm c a e b n i) (gr c a e b n i))
    rw [hm, hr, if_pos o, if_pos o]; split_ifs with z
    --> z : w = 0
    --> ⊢ Enc (√s ^ w * gv c a e b s) (√(sg n i) ^ w * gm c a e b n i) (mr (√(sg n i) ^ w) (√(sg n (i + 1)) ^ w - √(sg n i) ^ w) 0 (gr c a e b n i))
    · simpa [z, mr] using this
    --> z : ¬w = 0
    --> ⊢ Enc (√s ^ w * gv c a e b s) (√(sg n i) ^ w * gm c a e b n i) (mr (√(sg n i) ^ w) (√(sg n (i + 1)) ^ w - √(sg n i) ^ w) (gm c a e b n i) (gr c a e b n i))
    · exact this
  --> o : ¬i < n
  · rw [hm, hr, if_neg o, if_neg o, Enc, sub_zero, gv, mul_sum]
    --> ⊢ |∑ i ∈ range (GN a), √s ^ w * (GC c i * GM a e i * rexp (-((GA a i - b) * s)))| ≤ ∑ k ∈ range (GN a), |GC c k * GM a e k| * ((1 + 2 / (GA a k - b)) * rexp (-((GA a k - b) * sg n i / 2)))
    refine (abs_sum_le_sum_abs _ _).trans (rle fun k m => ?_)
    --> k : ℕ;  m : k < GN a  ⊢ |√s ^ w * (GC c k * GM a e k * rexp (-((GA a k - b) * s)))| ≤ …
    have q := sub_pos.2 (h k m); generalize GA a k - b = y at q
    --> y : ℝ;  q : 0 < y
    --> ⊢ |√s ^ w * (GC c k * GM a e k * rexp (-(y * s)))| ≤ |GC c k * GM a e k| * ((1 + 2 / y) * rexp (-(y * sg n i / 2)))
    rw [mul_left_comm, abs_mul, abs_of_nonneg (a := √s^w * _) (by positivity)]
    --> ⊢ |GC c k * GM a e k| * (√s ^ w * rexp (-(y * s))) ≤ …
    refine mul_le_mul_of_nonneg_left ?_ (abs_nonneg _)
    --> ⊢ √s ^ w * rexp (-(y * s)) ≤ (1 + 2 / y) * rexp (-(y * sg n i / 2))
    have : √s^w ≤ 1+s := by have := sq_sqrt p; /-> this : √s ^ 2 = s -/ interval_cases w <;> nlinarith [sq_nonneg (√s-1)]
    have : √s^w ≤ (1+2/y) * (y*s/2+1) := by
      have : (1+2/y) * (y*s/2+1) = 1+s+(2/y+y*s/2) := by field_simp; /-> ⊢ (y + 2) * (y * s + 2) = 2 * y * (1 + s) + (2 ^ 2 + y ^ 2 * s) -/ ring
      have : 0 ≤ 2/y+y*s/2 := by positivity
      linarith
    calc _ ≤ (1+2/y) * exp (y*s/2) * exp (-(y*s)) := by gcongr; /-> ⊢ √s ^ w ≤ (1 + 2 / y) * rexp (y * s / 2) -/ exact this.trans (by gcongr; /-> ⊢ y * s / 2 + 1 ≤ rexp (y * s / 2) -/ exact add_one_le_exp _)
      _ ≤ _ := by rw [mul_assoc, ← exp_add]; gcongr; /-> ⊢ y * s / 2 + -(y * s) ≤ -(y * sg n i / 2) -/ nlinarith
lemma glo_le (C : Cell n i s) (q c a) : glo q c a n i ≤ q * gs c a s := by
  have := (abs_le.1 ((gv_enc C c 0 fun k _ => GA_pos a k).cm q)).1
  --> this : -(|q| * gr c a 0 0 n i) ≤ q * gv c a 0 0 s - q * gm c a 0 0 n i
  rw [glo, ← gv0]; /-> ⊢ q * gm c a 0 0 n i - |q| * gr c a 0 0 n i ≤ q * gv c a 0 0 s -/ linarith
lemma ri_le (C : Cell n i s) (p : 0 < s) : ri n i ≤ 1/√s := by
  unfold ri; split_ifs with l
  --> l : i < n  ⊢ 1 / √(sg n (i + 1)) ≤ 1 / √s
  · have := C.hi l; /-> this : s ≤ sg n (i + 1) -/ gcongr
  --> l : ¬i < n  ⊢ 0 ≤ 1 / √s
  · positivity
variable (F : Facts)
include F
lemma hardy_le (C : Cell n i s) {z x : ℝ} (h : 0 ≤ hardy z x (sg n i)) : z/√s ≤ x + eH/8 * s⁻¹ := by
  have e := F.pos.1; have lo := C.lo
  --> e : 0 < eH;  lo : sg n i ≤ s
  obtain ⟨r, p, rfl⟩ : ∃ r, 0 ≤ r ∧ r^2 = s := ⟨_, sqrt_nonneg s, sq_sqrt ((sg_nn n i).trans lo)⟩
  --> ⊢ z / √(r ^ 2) ≤ x + eH / 8 * (r ^ 2)⁻¹
  rw [hardy, le_min_iff, sub_nonneg] at h; obtain ⟨a, b⟩ := h
  --> a : 0 ≤ x;  b : z ^ 2 ≤ max (x ^ 2 * sg n i) (eH * x / 2)
  obtain rfl | q := p.eq_or_lt
  --> p : 0 ≤ 0;  C : Cell n i (0 ^ 2);  lo : sg n i ≤ 0 ^ 2  ⊢ z / √(0 ^ 2) ≤ x + eH / 8 * (0 ^ 2)⁻¹
  · simpa using a
  --> q : 0 < r
  rw [sqrt_sq p, div_le_iff₀ q]
  --> ⊢ z ≤ (x + eH / 8 * (r ^ 2)⁻¹) * r
  refine le_of_sq_le_sq (b.trans (max_le ?_ ?_)) (by positivity)
  --> ⊢ x ^ 2 * sg n i ≤ ((x + eH / 8 * (r ^ 2)⁻¹) * r) ^ 2
  · rw [mul_pow]; gcongr; /-> ⊢ 0 ≤ sg n i -/ exacts [sg_nn _ _, le_add_of_nonneg_right (by positivity)]
  --> ⊢ eH * x / 2 ≤ ((x + eH / 8 * (r ^ 2)⁻¹) * r) ^ 2
  · rw [← sub_nonneg]; /-> ⊢ 0 ≤ ((x + eH / 8 * (r ^ 2)⁻¹) * r) ^ 2 - eH * x / 2 -/ exact (sq_nonneg (x*r-eH/8/r)).trans_eq (by field_simp; /-> ⊢ (x * r ^ 2 * 8 - eH) ^ 2 * 2 = (x * r ^ 2 * 8 + eH) ^ 2 * 2 - x * r ^ 2 * eH * 8 ^ 2 -/ ring)
lemma radU {a} (l : a < 3) (p : 0 ≤ s) : ZN a/√s ≤ cU a + gs (17+a) (17+a) s + ∑ l ∈ range 4, RQ (a*4+l) * gs 12 (a*4+l) s + eH/8 * s⁻¹ := by
  obtain ⟨i, C⟩ := cell_ex gN1 p
  --> i : ℕ;  C : Cell gN1 i s
  refine (hardy_le F C (F.rU a l i C.lt)).trans ?_
  --> ⊢ cU a + glo 1 (17 + a) (17 + a) gN1 i + ∑ l ∈ range 4, glo (RQ (a * 4 + l)) 12 (a * 4 + l) gN1 i + eH / 8 * s⁻¹ ≤ …
  gcongr; /-> ⊢ glo 1 (17 + a) (17 + a) gN1 i ≤ gs (17 + a) (17 + a) s -/ exacts [(glo_le C _ _ _).trans_eq (one_mul _), glo_le C _ _ _]
lemma radV (p : 0 ≤ s) : 1/√s ≤ cV + gs 16 16 s + gs 13 12 s + eH/8 * s⁻¹ := by
  obtain ⟨i, C⟩ := cell_ex gN2 p
  --> i : ℕ;  C : Cell gN2 i s
  linarith [hardy_le F C (F.rV i C.lt), glo_le C 1 16 16, glo_le C 1 13 12]
lemma radG {a} (l : a < 3) (p : 0 < s) : gs (20+a) (20+a) s + ∑ l ∈ range 4, RQ (a*4+l) * gs 13 (a*4+l) s ≤ ZN a * (1/√s) + cG a := by
  obtain ⟨i, C⟩ := cell_ex gN2 p.le
  --> i : ℕ;  C : Cell gN2 i s
  have := rle (n := 4) fun l _ => glo_le C (-RQ (a*4+l)) 13 (a*4+l)
  --> this : ∑ i_1 ∈ range 4, glo (-RQ (a * 4 + i_1)) 13 (a * 4 + i_1) gN2 i ≤ ∑ i ∈ range 4, -RQ (a * 4 + i) * gs 13 (a * 4 + i) s
  simp only [neg_mul, sum_neg_distrib] at this
  --> this : … ≤ -∑ x ∈ range 4, RQ (a * 4 + x) * gs 13 (a * 4 + x) s
  linarith [F.rG a l i C.lt, glo_le C (-1) (20+a) (20+a), mul_le_mul_of_nonneg_left (ri_le C p) (show 0 ≤ ZN a from Nat.cast_nonneg _)]
lemma radK (p : 0 < s) (x y : ℝ) : 2*x*y - (kc0 + gs 14 14 s) * y^2 ≤ (1/√s - gs 12 12 s + FL) * x^2 := by
  obtain ⟨i, C⟩ := cell_ex gN1 p.le
  --> i : ℕ;  C : Cell gN1 i s
  obtain ⟨a, b⟩ := F.rK i C.lt
  --> a : 0 < kc0 + glo 1 14 14 gN1 i
  --> b : 1 ≤ (kc0 + glo 1 14 14 gN1 i) * (ri gN1 i + glo (-1) 12 12 gN1 i + FL)
  refine le_trans (b := 2*x*y - (kc0 + glo 1 14 14 gN1 i) * y^2) (by gcongr; linarith [glo_le C 1 14 14]) (le_trans (b := (ri gN1 i + glo (-1) 12 12 gN1 i + FL) * x^2) ?_
    (mul_le_mul_of_nonneg_right (by linarith [glo_le C (-1) 12 12, ri_le C p]) (sq_nonneg _)))
  --> ⊢ 2 * x * y - (kc0 + glo 1 14 14 gN1 i) * y ^ 2 ≤ (ri gN1 i + glo (-1) 12 12 gN1 i + FL) * x ^ 2
  refine le_of_mul_le_mul_left ?_ a
  --> ⊢ (kc0 + glo 1 14 14 gN1 i) * (2 * x * y - (kc0 + glo 1 14 14 gN1 i) * y ^ 2) ≤ (kc0 + glo 1 14 14 gN1 i) * (… * x ^ 2)
  linarith [sq_nonneg ((kc0 + glo 1 14 14 gN1 i)*y-x), mul_le_mul_of_nonneg_right b (sq_nonneg x)]
lemma rad0 (s) (p : 0 ≤ s) : 1 ≤ (∑ l ∈ range (GN 15+1), KC l * exp (-(KT l * s))) * (2*th0*s+ka0) := by
  obtain ⟨i, C⟩ := cell_ex (4*gN1) p
  --> i : ℕ;  C : Cell (4 * gN1) i s
  obtain ⟨a, b⟩ := F.r0 i C.lt
  --> a : 0 < gc0 + glo 1 15 15 (4 * gN1) i
  --> b : 1 ≤ (gc0 + glo 1 15 15 (4 * gN1) i) * (2 * th0 * sg (4 * gN1) i + ka0)
  obtain ⟨-, -, -, t, -, k, -⟩ := F.pos
  --> t : 0 < th0;  k : 0 < ka0
  have e : gc0 + glo 1 15 15 (4*gN1) i ≤ ∑ l ∈ range (GN 15+1), KC l * exp (-(KT l * s)) := by
    rw [sum_range_succ', add_comm]; /-> ⊢ glo 1 15 15 (4 * gN1) i + gc0 ≤ ∑ k ∈ range (GN 15), KC (k + 1) * rexp (-(KT (k + 1) * s)) + KC 0 * rexp (-(KT 0 * s)) -/ simpa [KC, KT, ← gv0, gv] using glo_le C 1 15 15
  have := C.lo; have := sg_nn (4*gN1) i
  --> this✝ : sg (4 * gN1) i ≤ s;  this : 0 ≤ sg (4 * gN1) i
  exact b.trans (mul_le_mul e (by gcongr) (by positivity) (a.le.trans e))
end LiO
end

/-! ## Des -/
noncomputable section
open MeasureTheory Finset Real Filter Topology Numerics
set_option maxHeartbeats 400000
namespace LiO
lemma gersh {n} {v m r : ℕ → ℕ → ℝ} (e : ∀ a b, Enc (v a b) (m a b) (r a b))
    (h : psd n fun a b => m a b - if a = b then (∑ l ∈ range n, (r a l + r l a))/2 else 0) (x) : 0 ≤ bf n n v x x := by
  refine (h x).trans ?_
  --> ⊢ ∑ i ∈ range n, ∑ j ∈ range n, x i * (fun a b => m a b - if a = b then (∑ l ∈ range n, (r a l + r l a)) / 2 else 0) i j * x j ≤ bf n n v x x
  rw [← bf, bf_sub, bf_diag]
  --> ⊢ bf n n m x x - ∑ i ∈ range n, (∑ l ∈ range n, (r i l + r l i)) / 2 * x i ^ 2 ≤ bf n n v x x
  have : ∑ a ∈ range n, (∑ l ∈ range n, (r a l + r l a))/2 * x a^2 = ∑ a ∈ range n, ∑ b ∈ range n, (r a b/2 * x a^2 + r a b/2 * x b^2) := by
    simp only [sum_add_distrib, add_div, add_mul, sum_div, sum_mul]; congr 1; /-> ⊢ ∑ x_1 ∈ range n, ∑ i ∈ range n, r i x_1 / 2 * x x_1 ^ 2 = ∑ x_1 ∈ range n, ∑ x_2 ∈ range n, r x_1 x_2 / 2 * x x_2 ^ 2 -/ exact sum_comm
  simp only [this, bf, ← sum_sub_distrib]
  --> ⊢ ∑ x_1 ∈ range n, ∑ x_2 ∈ range n, (x x_1 * m x_1 x_2 * x x_2 - (r x_1 x_2 / 2 * x x_1 ^ 2 + r x_1 x_2 / 2 * x x_2 ^ 2)) ≤ ∑ i ∈ range n, ∑ j ∈ range n, x i * v i j * x j
  refine rle fun a _ => rle fun b _ => ?_
  --> a : ℕ;  x✝¹ : a < n;  b : ℕ;  x✝ : b < n
  --> ⊢ x a * m a b * x b - (r a b / 2 * x a ^ 2 + r a b / 2 * x b ^ 2) ≤ x a * v a b * x b
  obtain ⟨p, q⟩ := abs_le.1 (e a b)
  --> p : -r a b ≤ v a b - m a b;  q : v a b - m a b ≤ r a b
  linarith [mul_le_mul_of_nonneg_right p (sq_nonneg (x a+x b)), mul_le_mul_of_nonneg_right q (sq_nonneg (x a-x b))]
def MF (q : ℝ → ℕ → ℕ → ℕ → ℝ) (p : ℝ → ℕ → ℕ → ℝ) (k : ℝ → ℝ) (t : ℝ) (j : ℕ) : ℝ :=
  if j = 0 then k kap + q (-1) 0 12 0 + p 1 0 0 + p (-2*t) 1 1 + q 3 0 7 0 + q (-2) 2 7 1
  else if j = 5 then q (-2) 0 12 0 + q 6 0 8 0 + q (-4) 2 8 1
  else if j = 6 then k Dfl + q (-1) 0 12 0 + q 1 0 3 0 + q 3 0 10 0 + q (-2) 2 10 1
  else if j = 10 then q 2 0 2 0 + p (-2) 0 2 + q 6 0 9 0 + q (-4) 2 9 1
  else if j = 11 then q 2 0 2 0 + q 2 0 4 0 + q 6 0 11 0 + q (-4) 2 11 1
  else if j = 12 then k Dfs + q 1 0 6 0
  else if j = 15 then q 2 1 7 0 + p (2*t) 1 0
  else if j = 16 ∨ j = 20 then q 2 1 8 0
  else if j = 17 then q 2 1 9 0
  else if j = 18 then k (thp/2) + p (-t/2) 0 0
  else if j = 21 then q 2 1 10 0
  else if j = 22 then q 2 1 11 0
  else if j = 24 then k (Dfg/2) + q 1 0 5 0 else k 0
lemma Enc.ite {c : Prop} [Decidable c] {v m r w n t} (h : Enc v m r) (i : Enc w n t) : Enc (if c then v else w) (if c then m else n) (if c then r else t) := by split_ifs <;> assumption
lemma MF_enc {q q' q'' p p' p'' k k' k''} (a : ∀ x w j e, w ≤ 2 ∧ j < 13 → Enc (q x w j e) (q' x w j e) (q'' x w j e)) (b : ∀ x u v, Enc (p x u v) (p' x u v) (p'' x u v))
    (c : ∀ x, Enc (k x) (k' x) (k'' x)) (t j) : Enc (MF q p k t j) (MF q' p' k' t j) (MF q'' p'' k'' t j) := by
  unfold MF; repeat' with_reducible first | apply Enc.ite | apply Enc.add | apply a | apply b | apply c
  --> ⊢ 0 ≤ 2 ∧ 12 < 13
  all_goals decide
def PQ (g : ℕ → ℕ → ℝ) (e t r a b c u v : ℝ) : ℝ :=
  e * (kap*a^2 + Dfl*b^2 + Dfs*c^2 + thp/2*u^2 + Dfg/2*v^2) - g 12 0*(a+b)^2 + 2*g 2 0*c*(a+b) + g 3 0*b^2 + 2*g 4 0*b*c + g 5 0*v^2 + g 6 0*c^2
  + g 1 0*((g 0 0*a)^2 - 2*c*g 0 0*a - t/2*(g 0 0*u - 2*r*g 0 1*a)^2) + 3*(g 7 0*a^2 + 2*g 8 0*a*b + 2*g 9 0*a*c + g 10 0*b^2 + 2*g 11 0*b*c)
  - 2*r^2*(g 7 1*a^2 + 2*g 8 1*a*b + 2*g 9 1*a*c + g 10 1*b^2 + 2*g 11 1*b*c) + 2*r*(g 7 0*a*u + g 8 0*(u*b+a*v) + g 9 0*u*c + g 10 0*b*v + g 11 0*v*c)
def dg (d : ℕ) (s : ℝ) (j e : ℕ) : ℝ := gv (DI d j) (DJ d j) e 0 s
lemma PQ_pos (F : Facts) {d} (l : d < nD) {s} (p : 0 ≤ s) (a b c u v) : 0 ≤ PQ (dg d s) (exp (-(Db*s))) (GW (DI d 1) 0) √s a b c u v := by
  obtain ⟨i, C⟩ := cell_ex gN3 p
  --> i : ℕ;  C : Cell gN3 i s
  obtain ⟨g, hg⟩ : ∃ g : ℕ → ℕ → ℝ, ∀ j e, g j e = gv (DI d j) (DJ d j) e (DB j) s := ⟨_, fun _ _ => rfl⟩
  have q (x w j e) (h : w ≤ 2 ∧ j < 13) : Enc (x * (√s^w * g j e)) (qm d i x w j e) (qr d i x w j e) := by
    rw [hg]; /-> ⊢ Enc (x * (√s ^ w * gv (DI d j) (DJ d j) e (DB j) s)) (qm d i x w j e) (qr d i x w j e) -/ exact (hv_enc C h.1 _ e (F.dexp d l j h.2)).cm x
  have U (u) : Enc (if u < 2 then 1 * (√s^u * g 0 u) else 1) (um d i u) (ur d i u) := by
    unfold um ur; split_ifs; /-> h✝ : u < 2  ⊢ Enc (1 * (√s ^ u * g 0 u)) (qm d i 1 u 0 u) (qr d i 1 u 0 u) -/ exacts [q _ _ _ _ (by omega), .rfl]
  have := gersh (m := fun a b => Mm d i (5*a+b)) (r := fun a b => Mr d i (5*a+b))
    (fun a b => MF_enc (p' := pm d i) (p'' := pr d i) (k := fun x => x) (k' := km) (k'' := kr) q (fun x u v => (q x 0 1 0 (by decide)).mul ((U u).mul (U v))) (fun x => .rfl) (GW (DI d 1) 0) (5*a+b))
    (F.dpsd d l i C.lt) fun k => if k = 0 then a else if k = 1 then b else if k = 2 then c else if k = 3 then u else v
  refine (mul_nonneg (exp_pos (-(Db*s))).le this).trans_eq ?_
  have e (j e) : dg d s j e = exp (-(DB j*s)) * g j e := by rw [hg]; /-> ⊢ dg d s j e = rexp (-(DB j * s)) * gv (DI d j) (DJ d j) e (DB j) s -/ exact gv_b _ _ _ _ _
  simp only [bf, sum_range_succ, sum_range_zero, Nat.reduceMul, Nat.reduceAdd, ↓reduceIte, Nat.reduceEqDiff]
  simp only [MF, PQ, e, DB, Nat.reduceLT, ↓reduceIte, Nat.reduceEqDiff, or_false, or_true, zero_mul, neg_zero, exp_zero, mul_zero, add_zero]; ring
lemma unit_vec (x p : Space) : ∃ n : Fin 3 → ℝ, ∑ k, n k^2 = 1 ∧ ∀ k, x k - p k = √(dd x p) * n k := by
  obtain e | h := (dd_pos x p).eq_or_lt
  --> e : 0 = dd x p
  · obtain rfl : x = p := by simpa [dd_eq, sub_eq_zero] using e.symm
    --> ⊢ ∃ n, ∑ k, n k ^ 2 = 1 ∧ ∀ (k : Fin 3), x.ofLp k - x.ofLp k = √(dd x x) * n k
    exact ⟨![1,0,0], by simp [Fin.sum_univ_three]⟩
  --> h : 0 < dd x p
  · exact ⟨fun k => (x k - p k)/√(dd x p), by simp only [div_pow, ← sum_div, sq_sqrt h.le]; exact div_self h.ne', fun k => by field_simp⟩
lemma dg_hg (d j p) : HG (fun x => dg d (dd x p) j 0) fun k x => -1 * dg d (dd x p) j 1 * (2*(x k - p k)) := HG.rad (fun s _ => gv_der _ _ s) p
lemma dg_dec (d j e p) : Dec fun x => dg d (dd x p) j e := gv_dec _ _ _ _
lemma fld (d j p) {u v v'} (a : Nice u) (b : HG v v') (c : Pol v) (e : ∀ k, Pol (v' k)) :
    HI volume (fun x => ∑ k, ((dg d (dd x p) j 0 - 2*(x k - p k)^2*dg d (dd x p) j 1) * (u x * v x) + (x k - p k) * dg d (dd x p) j 0 * (pd k u x * v x + u x * v' k x))) 0 := by
  have D := (dg_dec d j 0 p).mul (a.d.mp c)
  --> D : Dec fun x => dg d (dd x p) j 0 * (u x * v x)
  refine (HI.sum univ fun k => ((HG.co k (p k)).mul ((dg_hg d j p).mul (a.g.mul b))).ibp ((Pol.co _ _).dec D) k
    ((D.cm _).add ((Pol.co _ _).dec (((((dg_dec d j 1 p).cm _).mp ((Pol.co _ _).cm _)).mul (a.d.mp c)).add ((dg_dec d j 0 p).mul (((a.p k).mp c).add (a.d.mp (e k)))))))).to (fun x => ?_) (by simp)
  --> x : Space
  --> ⊢ … = ∑ i, ((if i = i then 1 else 0) * (dg d (dd x p) j 0 * (u x * v x)) + (x.ofLp i - p.ofLp i) * (-1 * dg d (dd x p) j 1 * (2 * (x.ofLp i - p.ofLp i)) * (u x * v x) + dg d (dd x p) j 0 * (pd i u x * v x + u x * v' i x)))
  simp only [if_true]; /-> ⊢ ∑ x_1, ((dg d (dd x p) j 0 - 2 * (x.ofLp x_1 - p.ofLp x_1) ^ 2 * dg d (dd x p) j 1) * (u x * v x) + (x.ofLp x_1 - p.ofLp x_1) * dg d (dd x p) j 0 * (pd x_1 u x * v x + u x * v' x_1 x)) = ∑ x_1, (1 * (dg d (dd x p) j 0 * (u x * v x)) + (x.ofLp x_1 - p.ofLp x_1) * (-1 * dg d (dd x p) j 1 * (2 * (x.ofLp x_1 - p.ofLp x_1)) * (u x * v x) + dg d (dd x p) j 0 * (pd x_1 u x * v x + u x * v' x_1 x))) -/ sring
def WW (d j : ℕ) (χ : Space → ℝ) (σ : ℝ) (x : Space) : ℝ := DT d j * (χ x * χ x) + DG d j * ∑ k, pd k χ x * pd k χ x + DK d j * (2*σ * χ x) + DK d j^2/DT d j * σ^2
def TT (d j : ℕ) (χ : Space → ℝ) (σ : ℝ) (p : Space) : ℝ := ∫ x, G (DW d j) p x * WW d j χ σ x
lemma DW_pos (d j) : 0 < DW d j := GW_pos _ _
lemma Nice.TT {χ} (h : Nice χ) (d j σ p) : HI volume (fun x => G (DW d j) p x * WW d j χ σ x) (TT d j χ σ p) :=
  ((G_dec (DW_pos d j) p).mp (((((h.d.mul h.d).cm _).add ((Dec.sum _ fun k => (h.p k).mul (h.p k)).cm _)).add ((h.d.cm _).cm _)).pol.add (.const _))).hi
def yy (d : ℕ) (p x : Space) : ℝ := GC (DI d 2) 0 * G (GW (DI d 2) 0) p x
lemma yy_dec (d p) : Dec (yy d p) := (G_dec (GW_pos _ _) p).cm _
def VV (p x : Space) : ℝ := gs 16 16 (dd x p)
lemma U1 (F : Facts) {d} (l : d < nD) (p) {f χ} (nf : Nice f) (nc : Nice χ) : ∃ σ, pot (VV p) f f ≤ NN thp kap (fun x => f x - χ x) (fun x => f x - χ x) + NN Dfg Dfl χ χ
    + 2*σ*ip (yy d p) f + ∑ j ∈ range (DM d), TT d j χ σ p - Dz d * σ^2 := by
  obtain ⟨pb, -, n1, n2, pc, -, p1, p2⟩ := F.dpos d l
  --> pb : 0 < Db;  n1 : GN (DI d 1) = 1;  n2 : GN (DI d 2) = 1;  pc : 0 ≤ GC (DI d 1) 0;  p1 : 0 ≤ Dfl
  --> p2 : 0 ≤ Dfg
  have ne := nf.sub nc
  --> ne : Nice fun x => f x - χ x
  generalize he : (fun x => f x - χ x) = η at ne
  --> η : Space → ℝ;  he : (fun x => f x - χ x) = η;  ne : Nice η
  --> ⊢ ∃ σ, pot (VV p) f f ≤ NN thp kap η η + NN Dfg Dfl χ χ + 2 * σ * ip (yy d p) f + ∑ j ∈ range (DM d), TT d j χ σ p - Dz d * σ ^ 2
  obtain ⟨σ, v, pv, P⟩ := gpoin (GW_pos (DI d 1) 0) p ((dg_hg d 0 p).mul ne.g) ((dg_dec d 0 0 p).mul ne.d).pol
    fun k => (((((dg_dec d 0 1 p).cm _).mp ((Pol.co _ _).cm _)).mul ne.d).add ((dg_dec d 0 0 p).mul (ne.p k))).pol
  --> σ v : ℝ;  pv : 0 ≤ v
  --> P : HI volume (fun x => G (GW (DI d 1) 0) p x * (GW (DI d 1) 0 / 2 * ∑ k, (-1 * dg d (dd x p) 0 1 * (2 * (x.ofLp k - p.ofLp k)) * η x + dg d (dd x p) 0 0 * pd k η x) ^ 2 - ((dg d (dd x p) 0 0 * η x) ^ 2 - 2 * σ * (dg d (dd x p) 0 0 * η x)))) (v + σ ^ 2)
  use σ
  --> ⊢ pot (VV p) f f ≤ NN thp kap η η + NN Dfg Dfl χ χ + 2 * σ * ip (yy d p) f + ∑ j ∈ range (DM d), TT d j χ σ p - Dz d * σ ^ 2
  have A (j) {u v} (a : Nice u) (b : Nice v) := fld d j p a b.g b.d.pol fun k => (b.p k).pol
  --> A : ∀ (j : ℕ) {u v : Space → ℝ}, Nice u → Nice v → HI volume (fun x => ∑ k, ((dg d (dd x p) j 0 - 2 * (x.ofLp k - p.ofLp k) ^ 2 * dg d (dd x p) j 1) * (u x * v x) + (x.ofLp k - p.ofLp k) * dg d (dd x p) j 0 * (pd k u x * v x + u x * pd k v x))) 0
  have B (j) {u} (a : Nice u) := fld d j p a (HG.const σ) (.const _) fun k => .const _
  --> B : ∀ (j : ℕ) {u : Space → ℝ}, Nice u → HI volume (fun x => ∑ k, ((dg d (dd x p) j 0 - 2 * (x.ofLp k - p.ofLp k) ^ 2 * dg d (dd x p) j 1) * (u x * σ) + (x.ofLp k - p.ofLp k) * dg d (dd x p) j 0 * (pd k u x * σ + u x * 0))) 0
  have T : HI volume (fun x => dg d (dd x p) 3 0 * (χ x * χ x) + dg d (dd x p) 5 0 * ∑ k, pd k χ x * pd k χ x + dg d (dd x p) 4 0 * (2*σ*χ x)) _ :=
    ((HI.sum (range (DM d)) fun j => nc.TT d j σ p).sub ((HI.sum (range (DM d)) fun j => (G_hi (DW_pos d j) p).cm (DK d j^2/DT d j)).cm (σ^2))).fn fun x => by
      --> x : Space
      --> ⊢ dg d (dd x p) 3 0 * (χ x * χ x) + dg d (dd x p) 5 0 * ∑ k, pd k χ x * pd k χ x + dg d (dd x p) 4 0 * (2 * σ * χ x) = ∑ i ∈ range (DM d), G (DW d i) p x * WW d i χ σ x - σ ^ 2 * ∑ i ∈ range (DM d), DK d i ^ 2 / DT d i * G (DW d i) p x
      simp only [WW]; generalize ∑ k, pd k χ x * pd k χ x = z
      --> z : ℝ
      --> ⊢ dg d (dd x p) 3 0 * (χ x * χ x) + dg d (dd x p) 5 0 * z + dg d (dd x p) 4 0 * (2 * σ * χ x) = ∑ i ∈ range (DM d), G (DW d i) p x * (DT d i * (χ x * χ x) + DG d i * z + DK d i * (2 * σ * χ x) + DK d i ^ 2 / DT d i * σ ^ 2) - …
      simp only [dg, gv0, gs, DJ, DM, DT, DG, DK, DW, G, ↓reduceIte, Nat.reduceEqDiff, or_false, or_true, sum_mul, mul_sum, ← sum_add_distrib, ← sum_sub_distrib]; sring
  --> T : HI volume (fun x => dg d (dd x p) 3 0 * (χ x * χ x) + dg d (dd x p) 5 0 * ∑ k, pd k χ x * pd k χ x + dg d (dd x p) 4 0 * (2 * σ * χ x)) (∑ i ∈ range (DM d), TT d i χ σ p - σ ^ 2 * ∑ i ∈ range (DM d), DK d i ^ 2 / DT d i * 1)
  have Z : HI volume (fun x => dg d (dd x p) 6 0) _ := (HI.sum (range (GN (DI d 6))) fun j => (G_hi (GW_pos (DI d 6) j) p).cm (GC (DI d 6) j)).fn fun x => gv0 _ _ _
  --> Z : HI volume (fun x => dg d (dd x p) 6 0) (∑ i ∈ range (GN (DI d 6)), GC (DI d 6) i * 1)
  have E : HI volume (fun x => exp (-(Db * dd x p))) _ := ((G_hi (one_div_pos.2 pb) p).cm (nd (1/Db) 0)⁻¹).fn fun x => by
    --> x : Space  ⊢ rexp (-(Db * dd x p)) = (nd (1 / Db) 0)⁻¹ * G (1 / Db) p x
    rw [G, nd_eq _ (dd _ _), inv_mul_cancel_left₀ (nd_pos (one_div_pos.2 pb) 0).ne', one_div_one_div]
  --> E : HI volume (fun x => rexp (-(Db * dd x p))) ((nd (1 / Db) 0)⁻¹ * 1)
  refine (((gs_dec 16 16 p).pol.pot nf.d nf.d).le ((((((((ne.NN ne thp kap).add (nc.NN nc Dfg Dfl)).add (((yy_dec d p).ip nf.d).cm (2*σ))).add T).add (Z.cm (σ^2))).add (E.cm (Dfs*σ^2))).sub (P.cm (GC (DI d 1) 0))).add
    (((A 7 ne ne).add (A 10 nc nc)).add ((((A 8 ne nc).add (B 9 ne)).add (B 11 nc)).cm 2))) fun x => ?_).trans ?_
  --> x : Space  ⊢ (long)
  · obtain ⟨n, u, e⟩ := unit_vec x p
    --> n : Fin 3 → ℝ;  u : ∑ k, n k ^ 2 = 1;  e : ∀ (k : Fin 3), x.ofLp k - p.ofLp k = √(dd x p) * n k
    --> ⊢ (long)
    have Q := sum_nonneg (s := univ) fun k _ => PQ_pos F l (dd_pos x p) (n k * η x) (n k * χ x) (n k * σ) (pd k η x) (pd k χ x)
    --> Q : 0 ≤ ∑ i, PQ (dg d (dd x p)) (rexp (-(Db * dd x p))) (GW (DI d 1) 0) (√(dd x p)) (n i * η x) (n i * χ x) (n i * σ) (pd i η x) (pd i χ x)
    --> ⊢ (long)
    have e1 : dg d (dd x p) 1 0 = GC (DI d 1) 0 * G (GW (DI d 1) 0) p x := by simp [dg, gv0, gs, DJ, n1, G]
    have e2 : yy d p x = dg d (dd x p) 2 0 := by simp [dg, gv0, gs, DJ, n2, G, yy]
    have e3 : gs 16 16 (dd x p) = dg d (dd x p) 12 0 := (gv0 _ _ _).symm
    have e4 : f x = η x + χ x := by simp [← he]
    have b : 0 ≤ (1-exp (-(Db * dd x p))) * (Dfl * χ x^2 + Dfg/2 * ∑ k, pd k χ x^2 + kap * η x^2 + thp/2 * ∑ k, pd k η x^2) :=
      have ⟨_, _, _, _, _, _⟩ := F.pos
      mul_nonneg (sub_nonneg.2 (exp_le_one_iff.2 (neg_nonpos.2 (mul_nonneg pb.le (dd_pos _ _))))) (by positivity)
    rw [← sub_nonneg]; refine (add_nonneg Q b).trans_eq ?_
    linear_combination (norm := skip) PQ (dg d (dd x p)) (exp (-(Db * dd x p))) 0 0 (η x) (χ x) σ 0 0 * u
    simp only [PQ, e, e1, e2, e3, e4, Fin.sum_univ_three]
    generalize dg d (dd x p) = g; /-> g : ℕ → ℕ → ℝ  ⊢ (long) -/ ring
  --> ⊢ … + (∑ i ∈ range (DM d), TT d i χ σ p - σ ^ 2 * ∑ i ∈ range (DM d), DK d i ^ 2 / DT d i * 1) + σ ^ 2 * ∑ i ∈ range (GN (DI d 6)), GC (DI d 6) i * 1 + Dfs * σ ^ 2 * ((nd (1 / Db) 0)⁻¹ * 1) - GC (DI d 1) 0 * (v + σ ^ 2) + (0 + 0 + 2 * (0 + 0 + 0)) ≤ NN thp kap η η + NN Dfg Dfl χ χ + 2 * σ * ip (yy d p) f + ∑ j ∈ range (DM d), TT d j χ σ p - Dz d * σ ^ 2
  · simp only [Dz, mul_one, div_eq_mul_inv Dfs]; /-> ⊢ … + (∑ i ∈ range (DM d), TT d i χ σ p - σ ^ 2 * ∑ x ∈ range (DM d), DK d x ^ 2 / DT d x) + σ ^ 2 * ∑ x ∈ range (GN (DI d 6)), GC (DI d 6) x + Dfs * σ ^ 2 * (nd (1 / Db) 0)⁻¹ - GC (DI d 1) 0 * (v + σ ^ 2) + (0 + 0 + 2 * (0 + 0 + 0)) ≤ … + ∑ i ∈ range (DM d), TT d i χ σ p - (GC (DI d 1) 0 - ∑ x ∈ range (GN (DI d 6)), GC (DI d 6) x - Dfs * (nd (1 / Db) 0)⁻¹ + ∑ x ∈ range (DM d), DK d x ^ 2 / DT d x) * σ ^ 2 -/ linarith [mul_nonneg pc pv]
end LiO
end

/-! ## Two -/
noncomputable section
open MeasureTheory Finset Real Filter Topology Numerics
set_option maxHeartbeats 400000
namespace LiO
def PP : Finset (ℕ × ℕ) := range nn ×ˢ range nn
lemma mem_PP {z} : z ∈ PP ↔ z.1 < nn ∧ z.2 < nn := by simp [PP]
def act (h : ℕ) (z : ℕ × ℕ) : ℕ × ℕ := (ha h z.1 z.2, ha h z.2 z.1)
def K2 (z w : ℕ × ℕ) : ℝ := K4 z.1 z.2 w.1 w.2
lemma Kf_hi {t u : ℝ} (h : 0 < t) (i : 0 ≤ u) (A y) : HI volume (fun z => G t A z * Kf u (dd y z)) (Kf (t+u) (dd A y)) :=
  (((G_hi h A).cm kc0).add (HI.sum (range (GN 14)) fun k => (G_ov h (add_pos_of_nonneg_of_pos i (GW_pos 14 k)) A y).cm (GC 14 k))).to
    (fun z => by rw [Kf, mul_add, mul_comm, mul_sum, dd_comm]; congr 1; unfold G; sring) (by simp [Kf, add_assoc])
lemma K4t_eq (a b c d) : K4t a b c d = K4 a b c d := by
  have w (a b) (h : KOk a b = 1) : PW (KRa (KCl a b)) (KRb (KCl a b)) = PW a b := by
    rw [KOk] at h; split_ifs at h with e
    --> e : LA (KRa (KCl a b)) = LA a ∧ LA (KRb (KCl a b)) = LA b;  h : 1 = 1
    simp only [PW, SG, e.1, e.2]
  rw [K4t]; split_ifs with e
  swap; /-> e : ¬(KOk a c = 1 ∧ KOk b d = 1)  ⊢ K4 a b c d = K4 a b c d -/ rfl
  --> e : KOk a c = 1 ∧ KOk b d = 1  ⊢ OV a c * OV b d * KVt (KCl a c) (KCl b d) (-PD a c b d) = K4 a b c d
  rw [KVt, K4, Kf]; refine congrArg _ (congrArg _ (rcongr fun k _ => ?_))
  --> k : ℕ;  x✝ : k < GN 14
  --> ⊢ KZt (KCl a c) (KCl b d) k * rexp (-PD a c b d * KYt (KCl a c) (KCl b d) k) = GC 14 k * nd (PW a c + PW b d + GW 14 k) (PD a c b d)
  rw [KZt, KYt, w a c e.1, w b d e.2, nd, mul_one_div]; /-> ⊢ GC 14 k / √(π * (PW a c + PW b d + GW 14 k)) ^ 3 * rexp (-PD a c b d / (PW a c + PW b d + GW 14 k)) = GC 14 k * (rexp (-PD a c b d / (PW a c + PW b d + GW 14 k)) / √(π * (PW a c + PW b d + GW 14 k)) ^ 3) -/ exact div_mul_comm _ _ _ |>.trans (mul_comm _ _)
lemma K4_int (a b c d) : ∫ y, ∫ z, gg a y * gg c y * (gg b z * gg d z * Kf 0 (dd y z)) = K4 a b c d := by
  simp only [gg_mul]; simp only [mul_assoc (OV b d), integral_const_mul, (Kf_hi (PW_pos b d) le_rfl _ _).2, add_zero]
  --> ⊢ ∫ (y : Space), OV a c * G (PW a c) (pt (PC a c)) y * (OV b d * Kf (PW b d) (dd (pt (PC b d)) y)) = K4 a b c d
  exact (((Kf_hi (PW_pos a c) (PW_pos b d).le (pt (PC a c)) (pt (PC b d))).cm (OV a c * OV b d)).to (fun _ => by ring) (by rw [dd_pt]; rfl)).2
lemma K2_comm (z w) : K2 z w = K2 w z := by rw [K2, K2, ← K4_int, ← K4_int]; congr 1; ext y; congr 1; ext x; /-> y x : Space  ⊢ gg z.1 y * gg w.1 y * (gg z.2 x * gg w.2 x * Kf 0 (dd y x)) = gg w.1 y * gg z.1 y * (gg w.2 x * gg z.2 x * Kf 0 (dd y x)) -/ ring
lemma K4_swap (a b c d) : K4 a b c d = K4 b a d c := by rw [K4, K4, PD, PD, ← dd_pt, ← dd_pt, dd_comm, mul_comm (OV _ _), add_comm]
lemma XF_eq (u y z) : ∑ w ∈ PP, XP u w.1 w.2 * (gg w.1 y * gg w.2 z) = ∑ w ∈ PP, XI u w.1 w.2 * (orb w.1 y * orb w.2 z) := by
  have a (a b) : XP u a b = ∑ w ∈ PP, XI u w.1 w.2 * (OC w.1 a * OC w.2 b) := by simp only [XP, X1, PP, sum_product, mul_sum]; /-> ⊢ ∑ i ∈ range nn, ∑ i_1 ∈ range nn, OC i a * (XI u i i_1 * OC i_1 b) = ∑ x ∈ range nn, ∑ x_1 ∈ range nn, XI u x x_1 * (OC x a * OC x_1 b) -/ sring
  have b (i j) : orb i y * orb j z = ∑ w ∈ PP, OC i w.1 * OC j w.2 * (gg w.1 y * gg w.2 z) := by simp only [orb, lc, sum_mul_sum, PP, sum_product]; /-> ⊢ ∑ i_1 ∈ range nn, ∑ j_1 ∈ range nn, OC i i_1 * gg i_1 y * (OC j j_1 * gg j_1 z) = ∑ x ∈ range nn, ∑ x_1 ∈ range nn, OC i x * OC j x_1 * (gg x y * gg x_1 z) -/ sring
  simp only [a, b, sum_mul, mul_sum]; rw [sum_comm]; /-> ⊢ ∑ y_1 ∈ PP, ∑ x ∈ PP, XI u y_1.1 y_1.2 * (OC y_1.1 x.1 * OC y_1.2 x.2) * (gg x.1 y * gg x.2 z) = ∑ x ∈ PP, ∑ i ∈ PP, XI u x.1 x.2 * (OC x.1 i.1 * OC x.2 i.2 * (gg i.1 y * gg i.2 z)) -/ sring
def S4 (f : ℕ → ℕ → ℕ → ℕ → ℝ) : ℝ := ∑ a ∈ range nn, ∑ b ∈ range nn, ∑ c ∈ range nn, ∑ d ∈ range nn, f a b c d
lemma S4_PP (f) : S4 f = ∑ z ∈ PP, ∑ w ∈ PP, f z.1 z.2 w.1 w.2 := by simp only [S4, PP, sum_product]
abbrev I2 := Fin nn × Fin nn
lemma S4_I (f) : S4 f = ∑ z : I2, ∑ w : I2, f z.1 z.2 w.1 w.2 := by simp only [S4, Fintype.sum_prod_type, sum_range]
lemma sw1 (f) : S4 f = S4 fun a b c d => f b a c d := sum_comm
lemma sw2 (f) : S4 f = S4 fun a b c d => f a c b d := rcongr fun _ _ => sum_comm
lemma sw3 (f) : S4 f = S4 fun a b c d => f a b d c := rcongr fun _ _ => rcongr fun _ _ => sum_comm
lemma swA (f) : S4 f = S4 fun a b c d => f c a d b := (sw1 _).trans ((sw3 _).trans (sw2 _))
lemma S4_add (f g) : S4 f + S4 g = S4 fun a b c d => f a b c d + g a b c d := by simp only [S4, sum_add_distrib]
lemma S4_eq {f g} (h : ∀ a b c d, f a b c d = g a b c d) : S4 f = S4 g := by simp only [S4, h]
lemma blk_psd {ι : Type} [Fintype ι] (B P : ι → ℕ) {N : ℕ → ℕ} {M : ℕ → ℕ → ℕ → ℝ} (h : ∀ t < 4, psd (N t) (M t)) (l : ∀ i, B i < 4 → P i < N (B i)) :
    PSD fun i j => if B i = B j ∧ B i < 4 then M (B i) (P i) (P j) else 0 := fun x => by
  --> ⊢ 0 ≤ ∑ i, ∑ j, (fun i j => if B i = B j ∧ B i < 4 then M (B i) (P i) (P j) else 0) i j * (x i * x j)
  let c (t i k) : ℝ := if k = P i then (if B i = t then x i else 0) else 0
  refine (sum_nonneg (s := range 4) fun t m => h t (mem_range.1 m) fun k => ∑ i, c t i k).trans_eq ?_
  --> ⊢ ∑ i ∈ range 4, ∑ i_1 ∈ range (N i), ∑ j ∈ range (N i), (∑ i_2, c i i_2 i_1) * M i i_1 j * ∑ i_2, c i i_2 j = …
  simp only [sum_mul (s := univ)]; simp only [mul_sum, sum_comm (s := range _) (t := (univ : Finset ι))]
  --> ⊢ ∑ x, ∑ y, ∑ x_1 ∈ range 4, ∑ x_2 ∈ range (N x_1), ∑ x_3 ∈ range (N x_1), c x_1 x x_2 * M x_1 x_2 x_3 * c x_1 y x_3 = ∑ x_1, ∑ x_2, (if B x_1 = B x_2 ∧ B x_1 < 4 then M (B x_1) (P x_1) (P x_2) else 0) * (x x_1 * x x_2)
  refine sum_congr rfl fun i _ => sum_congr rfl fun j _ => ?_
  --> i : ι;  x✝¹ : i ∈ univ;  j : ι;  x✝ : j ∈ univ
  --> ⊢ ∑ x ∈ range 4, ∑ x_1 ∈ range (N x), ∑ x_2 ∈ range (N x), c x i x_1 * M x x_1 x_2 * c x j x_2 = (if B i = B j ∧ B i < 4 then M (B i) (P i) (P j) else 0) * (x i * x j)
  split_ifs with e
  --> e : B i = B j ∧ B i < 4  ⊢ … = M (B i) (P i) (P j) * (x i * x j)
  · have a := l i e.2; have b := l j (by omega); rw [← e.1] at b
    --> a : P i < N (B i);  b : P j < N (B i)
    rw [sum_eq_single_of_mem (B i) (mem_range.2 e.2) fun t _ n => by simp [c, n.symm]]
    --> ⊢ ∑ x ∈ range (N (B i)), ∑ x_1 ∈ range (N (B i)), c (B i) i x * M (B i) x x_1 * c (B i) j x_1 = M (B i) (P i) (P j) * (x i * x j)
    simp [c, ← e.1, a, b]; /-> ⊢ x i * M (B i) (P i) (P j) * x j = M (B i) (P i) (P j) * (x i * x j) -/ ring
  --> e : ¬(B i = B j ∧ B i < 4)
  --> ⊢ ∑ x ∈ range 4, ∑ x_1 ∈ range (N x), ∑ x_2 ∈ range (N x), c x i x_1 * M x x_1 x_2 * c x j x_2 = 0 * (x i * x j)
  · rw [zero_mul]; refine sum_eq_zero fun t m => ?_
    --> t : ℕ;  m : t ∈ range 4
    --> ⊢ ∑ x ∈ range (N t), ∑ x_1 ∈ range (N t), c t i x * M t x x_1 * c t j x_1 = 0
    obtain n | n : B i ≠ t ∨ B j ≠ t := by rw [mem_range] at m; /-> m : t < 4 -/ omega
    all_goals simp [c, n]
variable (F : Facts)
include F
lemma act_mem {h z} (l : h < 8) (m : z ∈ PP) : act h z ∈ PP ∧ act h (act h z) = z := by
  obtain ⟨a, b, -⟩ := F.perm h l _ (mem_PP.1 m).1; obtain ⟨c, d, -⟩ := F.perm h l _ (mem_PP.1 m).2
  --> a : PM h z.1 < nn;  b : PM h (PM h z.1) = z.1;  c : PM h z.2 < nn;  d : PM h (PM h z.2) = z.2
  by_cases e : SW h = 0 <;> simp [act, ha, mem_PP, *]
lemma act_K {h z w} (l : h < 8) (m : z ∈ PP) (n : w ∈ PP) : K2 (act h z) (act h w) = K2 z w := by
  rw [mem_PP] at m n
  --> m : z.1 < nn ∧ z.2 < nn;  n : w.1 < nn ∧ w.2 < nn
  have s (a) (k : a < nn) : SG (PM h a) = SG a := congrArg exp (F.perm h l a k).2.2.1
  have x (a) (k : a < nn) (j) (o : j < 3) : PX (PM h a) j = SN h j * PX a j := by rw [PX, ((F.perm h l a k).2.2.2 j o).2, PX, mul_div_assoc]
  have u (j) (o : j < 3) := ((F.perm h l _ m.1).2.2.2 j o).1
  --> u : ∀ j < 3, SN h j * SN h j = 1
  have D (a b) (i : a < nn) (k : b < nn) : DD (PM h a) (PM h b) = DD a b := rcongr fun j o => by
    --> a b : ℕ;  i : a < nn;  k : b < nn;  j : ℕ;  o : j < 3
    --> ⊢ (PX (PM h a) j - PX (PM h b) j) ^ 2 = (PX a j - PX b j) ^ 2
    rw [x a i j o, x b k j o]; /-> ⊢ (SN h j * PX a j - SN h j * PX b j) ^ 2 = (PX a j - PX b j) ^ 2 -/ linear_combination (PX a j - PX b j)^2 * u j o
  have K (a b c d) (i : a < nn) (k : b < nn) (p : c < nn) (q : d < nn) : K4 (PM h a) (PM h b) (PM h c) (PM h d) = K4 a b c d := by
    have : PD (PM h a) (PM h c) (PM h b) (PM h d) = PD a c b d := rcongr fun j o => by
      --> j : ℕ;  o : j < 3
      --> ⊢ (PC (PM h a) (PM h c) j - PC (PM h b) (PM h d) j) ^ 2 = (PC a c j - PC b d j) ^ 2
      rw [← one_mul ((PC a c j - _)^2), ← u j o]; simp only [PC, s, x, i, k, p, q, o]; /-> ⊢ ((SG c * (SN h j * PX a j) + SG a * (SN h j * PX c j)) / (SG a + SG c) - (SG d * (SN h j * PX b j) + SG b * (SN h j * PX d j)) / (SG b + SG d)) ^ 2 = SN h j * SN h j * ((SG c * PX a j + SG a * PX c j) / (SG a + SG c) - (SG d * PX b j + SG b * PX d j) / (SG b + SG d)) ^ 2 -/ ring
    simp only [K4, this, OV, PW, D, s, i, k, p, q]
  by_cases e : SW h = 0 <;> simp [K2, act, ha, e, K, m, n]
  --> e : ¬SW h = 0  ⊢ K4 z.2 z.1 w.2 w.1 = K4 z.1 z.2 w.1 w.2
  exact K4_swap _ _ _ _
lemma cover (f : ℕ × ℕ → ℝ) : ∑ z ∈ PP, f z = ∑ r ∈ range nR, ∑ h ∈ range 8, RW r * f (act h (RA r, RB r)) := by
  trans ∑ z ∈ PP, ∑ r ∈ range nR, ∑ h ∈ range 8, if act h (RA r, RB r) = z then RW r * f z else 0
  --> ⊢ ∑ z ∈ PP, f z = ∑ z ∈ PP, ∑ r ∈ range nR, ∑ h ∈ range 8, if act h (RA r, RB r) = z then RW r * f z else 0
  · refine sum_congr rfl fun z m => ?_
    --> z : ℕ × ℕ;  m : z ∈ PP
    --> ⊢ f z = ∑ r ∈ range nR, ∑ h ∈ range 8, if act h (RA r, RB r) = z then RW r * f z else 0
    conv_lhs => rw [← one_mul (f z), ← F.cover _ (mem_PP.1 m).1 _ (mem_PP.1 m).2]
    --> ⊢ (∑ r ∈ range nR, RW r * ↑(∑ h ∈ range 8, if ha h (RA r) (RB r) = z.1 ∧ ha h (RB r) (RA r) = z.2 then 1 else 0)) * f z = …
    simp only [Nat.cast_sum, mul_sum, sum_mul]; scong; /-> x✝³ : ℕ;  x✝² : x✝³ ∈ range nR;  x✝¹ : ℕ;  x✝ : x✝¹ ∈ range 8  ⊢ RW x✝³ * ↑(if ha x✝¹ (RA x✝³) (RB x✝³) = z.1 ∧ ha x✝¹ (RB x✝³) (RA x✝³) = z.2 then 1 else 0) * f z = if act x✝¹ (RA x✝³, RB x✝³) = z then RW x✝³ * f z else 0 -/ simp [act, Prod.ext_iff]
  --> ⊢ (∑ z ∈ PP, ∑ r ∈ range nR, ∑ h ∈ range 8, if act h (RA r, RB r) = z then RW r * f z else 0) = …
  · rw [sum_comm]; refine rcongr fun r a => ?_
    --> r : ℕ;  a : r < nR  ⊢ (∑ x ∈ PP, ∑ h ∈ range 8, if act h (RA r, RB r) = x then RW r * f x else 0) = …
    rw [sum_comm]; refine rcongr fun h b => ?_
    --> h : ℕ;  b : h < 8
    --> ⊢ (∑ x ∈ PP, if act h (RA r, RB r) = x then RW r * f x else 0) = RW r * f (act h (RA r, RB r))
    rw [sum_ite_eq, if_pos (act_mem F b (mem_PP.2 (F.rep r a))).1]
lemma KK_eq {u v} (a : u < nK) (b : v < nK) : KK u v = ∑ z ∈ PP, XP u z.1 z.2 * ∑ w ∈ PP, K2 z w * XP v w.1 w.2 := by
  have X {u h z} (a : u < nK) (l : h < 8) (m : z ∈ PP) : XP u (act h z).1 (act h z).2 = CH (CT u) h * XP u z.1 z.2 := F.xsym u a h l _ (mem_PP.1 m).1 _ (mem_PP.1 m).2
  have R {r} (l : r < nR) : (RA r, RB r) ∈ PP := mem_PP.2 (F.rep r l)
  rw [cover F, KK, ite_eq_right_iff.2 fun h => by rw [h, zero_mul], KS, mul_sum]; refine rcongr fun r i => ?_
  --> r : ℕ;  i : r < nR
  --> ⊢ (∑ h ∈ range 8, CH (CT u) h * CH (CT v) h) * (XW u r * KY r v) = ∑ h ∈ range 8, RW r * (XP u (act h (RA r, RB r)).1 (act h (RA r, RB r)).2 * ∑ w ∈ PP, K2 (act h (RA r, RB r)) w * XP v w.1 w.2)
  rw [sum_mul]; refine rcongr fun h l => ?_
  --> h : ℕ;  l : h < 8  ⊢ CH (CT u) h * CH (CT v) h * (XW u r * KY r v) = …
  have e : ∑ w ∈ PP, CH (CT v) h * (K2 (RA r, RB r) w * XP v w.1 w.2) = ∑ w ∈ PP, K2 (act h (RA r, RB r)) w * XP v w.1 w.2 :=
    sum_nbij' (act h) (act h) (fun _ m => (act_mem F l m).1) (fun _ m => (act_mem F l m).1) (fun _ m => (act_mem F l m).2) (fun _ m => (act_mem F l m).2)
      fun w m => by rw [act_K F l (R i) m, X b l m]; /-> w : ℕ × ℕ;  m : w ∈ PP  ⊢ CH (CT v) h * (K2 (RA r, RB r) w * XP v w.1 w.2) = K2 (RA r, RB r) w * (CH (CT v) h * XP v w.1 w.2) -/ ring
  have y : ∑ w ∈ PP, K2 (RA r, RB r) w * XP v w.1 w.2 = KY r v := by
    rw [cover F, KY]; refine rcongr fun q j => ?_
    --> q : ℕ;  j : q < nR
    --> ⊢ ∑ h ∈ range 8, RW q * (K2 (RA r, RB r) (act h (RA q, RB q)) * XP v (act h (RA q, RB q)).1 (act h (RA q, RB q)).2) = KB (CT v) r q * XW v q
    rw [KB, sum_mul]; refine rcongr fun h l => ?_
    --> l✝ : h✝ < 8
    --> e : ∑ w ∈ PP, CH (CT v) h✝ * (K2 (RA r, RB r) w * XP v w.1 w.2) = ∑ w ∈ PP, K2 (act h✝ (RA r, RB r)) w * XP v w.1 w.2
    --> ⊢ … = CH (CT v) h * K8 (max r q) (min r q) h * XW v q
    have : K8 (max r q) (min r q) h = K2 (RA r, RB r) (act h (RA q, RB q)) := by
      rw [K8, if_pos min_le_max, K4t_eq]
      --> ⊢ K4 (RA (max r q)) (RB (max r q)) (ha h (RA (min r q)) (RB (min r q))) (ha h (RB (min r q)) (RA (min r q))) = …
      obtain o | o := le_total q r
      --> o : q ≤ r
      · rw [max_eq_left o, min_eq_right o]; /-> ⊢ K4 (RA r) (RB r) (ha h (RA q) (RB q)) (ha h (RB q) (RA q)) = K2 (RA r, RB r) (act h (RA q, RB q)) -/ rfl
      --> o : r ≤ q
      · rw [max_eq_right o, min_eq_left o, ← act_K F l (R i) (act_mem F l (R j)).1, (act_mem F l (R j)).2, K2_comm]; /-> ⊢ K4 (RA q) (RB q) (ha h (RA r) (RB r)) (ha h (RB r) (RA r)) = K2 (RA q, RB q) (act h (RA r, RB r)) -/ rfl
    rw [this, X b l (R j), XW]; /-> ⊢ RW q * (… * (CH (CT v) h * XP v (RA q, RB q).1 (RA q, RB q).2)) = CH (CT v) h * K2 (RA r, RB r) (act h (RA q, RB q)) * (RW q * XP v (RA q) (RB q)) -/ ring
  rw [← e, ← mul_sum, y, X a l (R i), XW]; /-> ⊢ CH (CT u) h * CH (CT v) h * (RW r * XP u (RA r) (RB r) * KY r v) = RW r * (CH (CT u) h * XP u (RA r, RB r).1 (RA r, RB r).2 * (CH (CT v) h * KY r v)) -/ ring
lemma O3_eq {i j} (a : i < nn) (b : j < nn) : O2 i j = O3 i j := by
  have e (h) (l : h < 8) : CH (IR i) h * CH (IR j) h * O2 i j = O2 i j := by
    have P {a} (m : a ∈ range nn) := F.perm h l a (mem_range.1 m)
    --> P : ∀ {a : ℕ}, a ∈ range nn → PM h a < nn ∧ PM h (PM h a) = a ∧ LA (PM h a) = LA a ∧ ∀ k < 3, SN h k * SN h k = 1 ∧ PO (PM h a) k = SN h k * PO a k
    have S {f g : ℕ → ℝ} (e : ∀ a ∈ range nn, f a = g (PM h a)) : ∑ a ∈ range nn, f a = ∑ a ∈ range nn, g a :=
      sum_nbij' (PM h) (PM h) (fun _ m => mem_range.2 (P m).1) (fun _ m => mem_range.2 (P m).1) (fun _ m => (P m).2.1) (fun _ m => (P m).2.1) e
    simp only [O2, O1, mul_sum]; refine S fun x m => S fun y n => ?_
    --> x : ℕ;  m : x ∈ range nn;  y : ℕ;  n : y ∈ range nn
    --> ⊢ CH (IR i) h * CH (IR j) h * (OC j x * (OC i y * OV y x)) = OC j (PM h x) * (OC i (PM h y) * OV (PM h y) (PM h x))
    have D : DD (PM h y) (PM h x) = DD y x := rcongr fun k o => by
      --> k : ℕ;  o : k < 3  ⊢ (PX (PM h y) k - PX (PM h x) k) ^ 2 = (PX y k - PX x k) ^ 2
      simp only [PX, ((P m).2.2.2 k o).2, ((P n).2.2.2 k o).2]; /-> ⊢ (SN h k * PO y k / 1000 - SN h k * PO x k / 1000) ^ 2 = (PO y k / 1000 - PO x k / 1000) ^ 2 -/ linear_combination (PO y k / 1000 - PO x k / 1000)^2 * ((P m).2.2.2 k o).1
    simp only [OV, D, SG, (P m).2.2.1, (P n).2.2.1, F.osym.2 h l i a y (mem_range.1 n), F.osym.2 h l j b x (mem_range.1 m)]; /-> ⊢ CH (IR i) h * CH (IR j) h * (OC j x * (OC i y * nd (rexp (LA y) + rexp (LA x)) (DD y x))) = CH (IR j) h * OC j x * (CH (IR i) h * OC i y * nd (rexp (LA y) + rexp (LA x)) (DD y x)) -/ ring
  rw [O3, KS, div_mul_eq_mul_div, sum_mul, rcongr e]; /-> ⊢ O2 i j = (∑ i_1 ∈ range 8, O2 i j) / 8 -/ simp
lemma R4_zero {a b c d} (i : a < nn) (j : b < nn) (k : c < nn) (l : d < nn) (h : ¬(EB a b = EB c d ∧ EB a b < 4)) : R4 a b c d = 0 := by
  have := F.esym a i b j; have := F.esym c k d l
  --> this✝ : EB a b = EB b a;  this : EB c d = EB d c
  have z (a b c d) (h : a < nn ∧ b < a+1 ∧ c < a+1 ∧ d < a+1 ∧ ¬(EB a b = EB c d ∧ EB a b < 4)) := (F.rzero a h.1 b h.2.1 c h.2.2.1 d h.2.2.2.1).resolve_left h.2.2.2.2
  --> z : ∀ (a b c d : ℕ), a < nn ∧ b < a + 1 ∧ c < a + 1 ∧ d < a + 1 ∧ ¬(EB a b = EB c d ∧ EB a b < 4) → R4 a b c d = 0
  simp only [R4] at z ⊢
  --> z : ∀ (a b c d : ℕ), … → R1 a b c d + R1 b a d c + R1 c d a b + R1 d c b a = 0
  --> ⊢ R1 a b c d + R1 b a d c + R1 c d a b + R1 d c b a = 0
  obtain o | o | o | o : (b ≤ a ∧ c ≤ a ∧ d ≤ a) ∨ (a ≤ b ∧ c ≤ b ∧ d ≤ b) ∨ (a ≤ c ∧ b ≤ c ∧ d ≤ c) ∨ (a ≤ d ∧ b ≤ d ∧ c ≤ d) := by omega
  · linarith [z a b c d (by omega)]
  · linarith [z b a d c (by omega)]
  · linarith [z c d a b (by omega)]
  · linarith [z d c b a (by omega)]
lemma cutsum (f : ℕ → ℝ) : ∑ a ∈ range nn, (if a < no then f a else 0) = ∑ a ∈ range no, f a := by
  rw [← sum_filter]; congr 1; ext a; have := F.osym.1; simp only [mem_filter, mem_range]; /-> a : ℕ;  this : no ≤ nn  ⊢ a < nn ∧ a < no ↔ a < no -/ omega
macro "sperm " f:term:max g:term:max : tactic => `(tactic| (simp only [← Fintype.sum_prod_type']; exact Fintype.sum_equiv ⟨$f, $g, fun _ => rfl, fun _ => rfl⟩ _ _ fun _ => by dsimp only [Equiv.coe_fn_mk] <;> ring))
lemma TT_eq (γ : ℕ → ℕ → ℝ) (Γ : ℕ → ℕ → ℕ → ℕ → ℝ) :
    ∑ k : Fin nT, ((∑ b : Fin nn, ∑ c : Fin nn, TU b k * TU c k * γ b c) + 2 * (∑ a : Fin nn, ∑ b : Fin nn, ∑ i : Fin no, ∑ j : Fin no, TU a k * TD b i j k * Γ a b i j) +
    ∑ b : Fin nn, ∑ i : Fin no, ∑ j : Fin no, ∑ c : Fin nn, ∑ x : Fin no, ∑ y : Fin no, TD b i j k * TD c x y k * (O3 b c * Γ i j x y + 2 * (O3 i x * O3 j y * γ b c) - O3 j x * O3 i y * γ b c
      + 2 * (O3 i x * Γ b y j c) - 2 * (O3 i y * Γ b x j c) - O3 j y * Γ b x c i)) = (∑ a ∈ range nn, ∑ b ∈ range nn, TN a b * γ a b) + S4 fun a b c d => TZ a b c d * Γ a b c d := by
  simp only [S4, TZ, TN, add_mul, sub_mul, mul_add, mul_sub, sum_add_distrib, sum_sub_distrib, ite_and, ite_mul, zero_mul, sum_ite_irrel, sum_const_zero, cutsum F]
  have sk (U : ℕ → ℕ → ℕ → ℕ → ℝ) (h : ∀ b i j k, Tb b i j k = 0 ∧ Tx b i j k = 0 ∧ Tj b i j k = 0 → U b i j k = 0) (b c : Fin nn) (i j x y : Fin no) :
      (if SC b i j = SC c x y then ∑ k : Fin nT, TD b i j k * U c x y k else 0) = ∑ k : Fin nT, TD b i j k * U c x y k := by
    refine ite_eq_left_iff.2 fun n => (sum_eq_zero fun k m => ?_).symm
    --> n : ¬SC ↑b ↑i ↑j = SC ↑c ↑x ↑y;  k : Fin nT;  m : k ∈ univ  ⊢ TD ↑b ↑i ↑j ↑k * U ↑c ↑x ↑y ↑k = 0
    obtain p | p := F.tsym b b.2 i i.2 j j.2 k k.2
    --> p : SK ↑k = SC ↑b ↑i ↑j
    · rw [h _ _ _ _ ((F.tsym c c.2 x x.2 y y.2 k k.2).resolve_left (by omega)).2, mul_zero]
    --> p : TD ↑b ↑i ↑j ↑k = 0 ∧ Tb ↑b ↑i ↑j ↑k = 0 ∧ Tx ↑b ↑i ↑j ↑k = 0 ∧ Tj ↑b ↑i ↑j ↑k = 0
    · rw [p.1, zero_mul]
  have s1 := sk Tb fun _ _ _ _ h => h.1
  --> s1 : ∀ (b c : Fin nn) (i j x y : Fin no), (if SC ↑b ↑i ↑j = SC ↑c ↑x ↑y then ∑ k, TD ↑b ↑i ↑j ↑k * Tb ↑c ↑x ↑y ↑k else 0) = ∑ k, TD ↑b ↑i ↑j ↑k * Tb ↑c ↑x ↑y ↑k
  --> ⊢ (long)
  have s2 := sk Tx fun _ _ _ _ h => h.2.1
  --> s2 : ∀ (b c : Fin nn) (i j x y : Fin no), (if SC ↑b ↑i ↑j = SC ↑c ↑x ↑y then ∑ k, TD ↑b ↑i ↑j ↑k * Tx ↑c ↑x ↑y ↑k else 0) = ∑ k, TD ↑b ↑i ↑j ↑k * Tx ↑c ↑x ↑y ↑k
  --> ⊢ (long)
  have s3 := sk Tj fun _ _ _ _ h => h.2.2
  --> s3 : ∀ (b c : Fin nn) (i j x y : Fin no), (if SC ↑b ↑i ↑j = SC ↑c ↑x ↑y then ∑ k, TD ↑b ↑i ↑j ↑k * Tj ↑c ↑x ↑y ↑k else 0) = ∑ k, TD ↑b ↑i ↑j ↑k * Tj ↑c ↑x ↑y ↑k
  --> ⊢ (long)
  simp only [TA, TX, TE]; simp only [sum_range]; simp only [s1, s2, s3]; clear sk s1 s2 s3
  simp only [TW, Tx, Tb, Tn, Tj, mul_sub, sub_mul, sum_sub_distrib]
  simp only [mul_sum, sum_mul]; simp only [sum_range]
  have z {a b c d e f g h A B C D E F G H : ℝ} (_ : a = A) (_ : b = B) (_ : c = C) (_ : d = D) (_ : e = E) (_ : f = F) (_ : g = G) (_ : h = H) : a+b+(c+d-e+f-g-h) = A+(D-E)+(C+B+(F-G)-H) := by linarith
  apply z
  --> ⊢ ∑ x, ∑ b, ∑ c, TU ↑b ↑x * TU ↑c ↑x * γ ↑b ↑c = ∑ x, ∑ x_1, ∑ i, TU ↑x ↑i * TU ↑x_1 ↑i * γ ↑x ↑x_1
  · sperm (fun (k,b,c) => (b,c,k)) (fun (b,c,k) => (k,b,c))
  --> ⊢ ∑ x, ∑ x_1, ∑ x_2, ∑ x_3, ∑ i, 2 * (TU ↑x_1 ↑x * TD ↑x_2 ↑x_3 ↑i ↑x * Γ ↑x_1 ↑x_2 ↑x_3 ↑i) = ∑ x, ∑ x_1, ∑ x_2, ∑ x_3, ∑ i, 2 * (TU ↑x ↑i * TD ↑x_1 ↑x_2 ↑x_3 ↑i) * Γ ↑x ↑x_1 ↑x_2 ↑x_3
  · sperm (fun (k,a,b,i,j) => (a,b,i,j,k)) (fun (a,b,i,j,k) => (k,a,b,i,j))
  --> ⊢ ∑ x, ∑ x_1, ∑ x_2, ∑ x_3, ∑ x_4, ∑ x_5, ∑ x_6, TD ↑x_1 ↑x_2 ↑x_3 ↑x * TD ↑x_4 ↑x_5 ↑x_6 ↑x * (O3 ↑x_1 ↑x_4 * Γ ↑x_2 ↑x_3 ↑x_5 ↑x_6) = ∑ x, ∑ x_1, ∑ x_2, ∑ x_3, ∑ x_4, ∑ x_5, ∑ i, TD ↑x_4 ↑x ↑x_1 ↑x_5 * (O3 ↑x_4 ↑i * TD ↑i ↑x_2 ↑x_3 ↑x_5) * Γ ↑x ↑x_1 ↑x_2 ↑x_3
  · sperm (fun (k,b,i,j,c,x,y) => (i,j,x,y,b,k,c)) (fun (i,j,x,y,b,k,c) => (k,b,i,j,c,x,y))
  --> ⊢ ∑ x, ∑ x_1, ∑ x_2, ∑ x_3, ∑ x_4, ∑ x_5, ∑ x_6, TD ↑x_1 ↑x_2 ↑x_3 ↑x * TD ↑x_4 ↑x_5 ↑x_6 ↑x * (2 * (O3 ↑x_2 ↑x_5 * O3 ↑x_3 ↑x_6 * γ ↑x_1 ↑x_4)) = ∑ x, ∑ x_1, ∑ x_2, ∑ x_3, ∑ x_4, ∑ i, ∑ i_1, TD ↑x ↑x_2 ↑x_3 ↑x_4 * (2 * (O3 ↑x_2 ↑i * (O3 ↑x_3 ↑i_1 * TD ↑x_1 ↑i ↑i_1 ↑x_4))) * γ ↑x ↑x_1
  · sperm (fun (k,b,i,j,c,x,y) => (b,c,i,j,k,x,y)) (fun (b,c,i,j,k,x,y) => (k,b,i,j,c,x,y))
  --> ⊢ ∑ x, ∑ x_1, ∑ x_2, ∑ x_3, ∑ x_4, ∑ x_5, ∑ x_6, TD ↑x_1 ↑x_2 ↑x_3 ↑x * TD ↑x_4 ↑x_5 ↑x_6 ↑x * (O3 ↑x_3 ↑x_5 * O3 ↑x_2 ↑x_6 * γ ↑x_1 ↑x_4) = ∑ x, ∑ x_1, ∑ x_2, ∑ x_3, ∑ x_4, ∑ i, ∑ i_1, TD ↑x ↑x_2 ↑x_3 ↑x_4 * (O3 ↑x_3 ↑i * (O3 ↑x_2 ↑i_1 * TD ↑x_1 ↑i ↑i_1 ↑x_4)) * γ ↑x ↑x_1
  · sperm (fun (k,b,i,j,c,x,y) => (b,c,i,j,k,x,y)) (fun (b,c,i,j,k,x,y) => (k,b,i,j,c,x,y))
  --> ⊢ ∑ x, ∑ x_1, ∑ x_2, ∑ x_3, ∑ x_4, ∑ x_5, ∑ x_6, TD ↑x_1 ↑x_2 ↑x_3 ↑x * TD ↑x_4 ↑x_5 ↑x_6 ↑x * (2 * (O3 ↑x_2 ↑x_5 * Γ ↑x_1 ↑x_6 ↑x_3 ↑x_4)) = ∑ x, ∑ x_1, ∑ x_2, ∑ x_3, ∑ x_4, ∑ x_5, ∑ i, 2 * (TD ↑x ↑x_4 ↑x_2 ↑x_5 * (O3 ↑x_4 ↑i * TD ↑x_3 ↑i ↑x_1 ↑x_5)) * Γ ↑x ↑x_1 ↑x_2 ↑x_3
  · sperm (fun (k,b,i,j,c,x,y) => (b,y,j,c,i,k,x)) (fun (b,y,j,c,i,k,x) => (k,b,i,j,c,x,y))
  --> ⊢ ∑ x, ∑ x_1, ∑ x_2, ∑ x_3, ∑ x_4, ∑ x_5, ∑ x_6, TD ↑x_1 ↑x_2 ↑x_3 ↑x * TD ↑x_4 ↑x_5 ↑x_6 ↑x * (2 * (O3 ↑x_2 ↑x_6 * Γ ↑x_1 ↑x_5 ↑x_3 ↑x_4)) = ∑ x, ∑ x_1, ∑ x_2, ∑ x_3, ∑ x_4, ∑ x_5, ∑ i, 2 * (TD ↑x ↑x_4 ↑x_2 ↑x_5 * (O3 ↑x_4 ↑i * TD ↑x_3 ↑x_1 ↑i ↑x_5)) * Γ ↑x ↑x_1 ↑x_2 ↑x_3
  · sperm (fun (k,b,i,j,c,x,y) => (b,x,j,c,i,k,y)) (fun (b,x,j,c,i,k,y) => (k,b,i,j,c,x,y))
  --> ⊢ ∑ x, ∑ x_1, ∑ x_2, ∑ x_3, ∑ x_4, ∑ x_5, ∑ x_6, TD ↑x_1 ↑x_2 ↑x_3 ↑x * TD ↑x_4 ↑x_5 ↑x_6 ↑x * (O3 ↑x_3 ↑x_6 * Γ ↑x_1 ↑x_5 ↑x_4 ↑x_2) = ∑ x, ∑ x_1, ∑ x_2, ∑ x_3, ∑ x_4, ∑ x_5, ∑ i, TD ↑x ↑x_3 ↑x_4 ↑x_5 * (O3 ↑x_4 ↑i * TD ↑x_2 ↑x_1 ↑i ↑x_5) * Γ ↑x ↑x_1 ↑x_2 ↑x_3
  · sperm (fun (k,b,i,j,c,x,y) => (b,x,c,i,j,k,y)) (fun (b,x,c,i,j,k,y) => (k,b,i,j,c,x,y))
variable {ψ : X → ℝ} (D : Dec ψ)
include D
lemma three (pa : Pauli 10 ψ) : 0 ≤ (∑ a ∈ range nn, ∑ b ∈ range nn, TN a b * gam ψ (orb a) (orb b)) + S4 fun a b c d => TZ a b c d * Gam ψ (orb a) (orb b) (orb c) (orb d) := by
  rw [← TT_eq F]; refine sum_nonneg fun k _ => ?_
  --> k : Fin nT;  x✝ : k ∈ univ  ⊢ (long)
  have O {i j} (a : i < nn) (b : j < nn) : ip (orb i) (orb j) = O3 i j := Eq.trans (b := O2 i j) (gg_lc _ _ _) (O3_eq F a b)
  have l (i : Fin no) : i.val < nn := i.2.trans_le F.osym.1
  have := tri (ι := Fin nn × Fin no × Fin no) (κ := Fin nn) D pa (fun a => orb_dec a) (fun z => orb_dec z.1) (fun z => orb_dec z.2.1) (fun z => orb_dec z.2.2) (fun a => TU a k) fun z => TD z.1 z.2.1 z.2.2 k
  simpa only [Fintype.sum_prod_type, O, l, Fin.is_lt] using this
def uu (s : ℝ) : ℝ := 1/√s - gs 12 12 s + FL
lemma bazley {p q : Fin 19} (n : p ≠ q) : ∃ B, HI volume B (2 * S4 fun a b c d => YY a b c d * ip ψ (E p (orb a) (orb c) (E q (orb b) (orb d) ψ))) ∧
    ∀ x, 0 < dd (x p) (x q) → B x ≤ uu (dd (x p) (x q)) * ψ x^2 := by
  let T (u) (z : ℕ × ℕ) (x : X) := ∑ w ∈ PP, XP u w.1 w.2 * E p (gg w.1) (orb z.1) (E q (gg w.2) (orb z.2) ψ) x
  let Γ (z w : ℕ × ℕ) := ip ψ (E p (orb z.1) (orb w.1) (E q (orb z.2) (orb w.2) ψ))
  have k (s) : Kf 0 s = kc0 + gs 14 14 s := by simp [Kf, gs]
  have L1 (u w) : HI volume (fun x => ψ x * T u w x) (∑ z ∈ PP, XI u z.1 z.2 * Γ z w) :=
    (HI.sum PP fun z => (D.ip ((D.E q (orb_dec z.2) (orb_dec w.2)).E p (orb_dec z.1) (orb_dec w.1))).cm (XI u z.1 z.2)).fn fun x => by
      --> u : ℕ;  w : ℕ × ℕ;  x : X
      --> ⊢ ψ x * T u w x = ∑ i ∈ PP, XI u i.1 i.2 * (ψ x * E p (orb i.1) (orb w.1) (E q (orb i.2) (orb w.2) ψ) x)
      have := congrArg (ψ x * Am p q (orb w.1) (orb w.2) ψ x * ·) (XF_eq u (x p) (x q))
      --> this : ψ x * Am p q (orb w.1) (orb w.2) ψ x * ∑ w ∈ PP, XP u w.1 w.2 * (gg w.1 (x p) * gg w.2 (x q)) = ψ x * Am p q (orb w.1) (orb w.2) ψ x * ∑ w ∈ PP, XI u w.1 w.2 * (orb w.1 (x p) * orb w.2 (x q))
      simp only [T, mul_sum, EE n] at this ⊢
      --> this : ∑ i ∈ PP, … * (XP u i.1 i.2 * (gg i.1 (x p) * gg i.2 (x q))) = ∑ i ∈ PP, … * (XI u i.1 i.2 * (orb i.1 (x p) * orb i.2 (x q)))
      --> ⊢ ∑ i ∈ PP, ψ x * (XP u i.1 i.2 * (gg i.1 (x p) * gg i.2 (x q) * Am p q (orb w.1) (orb w.2) ψ x)) = ∑ x_1 ∈ PP, XI u x_1.1 x_1.2 * (ψ x * (orb x_1.1 (x p) * orb x_1.2 (x q) * Am p q (orb w.1) (orb w.2) ψ x))
      refine Eq.trans ?_ (this.trans ?_) <;> sring
  have L2 {u v} (a : u < nK) (b : v < nK) (z w) : HI volume (fun x => Kf 0 (dd (x p) (x q)) * (T u z x * T v w x)) (KK u v * Γ z w) := by
    have P : Pol fun x : X => Kf 0 (dd (x p) (x q)) := by
      simpa [k, dd] using (Pol.const kc0).add ((gs_dec 14 14 0).pcomp (u := fun x : X => x p - x q) (by fun_prop))
    refine (HI.sum PP fun i => HI.sum PP fun j => (pair_int n D (K := fun y z => Kf 0 (dd y z)) P (gg_dec i.1) (gg_dec i.2) (gg_dec j.1) (gg_dec j.2)
      (orb_dec z.1) (orb_dec z.2) (orb_dec w.1) (orb_dec w.2) (K4_int _ _ _ _)).cm (XP u i.1 i.2 * XP v j.1 j.2)).to (fun x => ?_) ?_
    --> x : X
    --> ⊢ … = ∑ i ∈ PP, ∑ i_1 ∈ PP, XP u i.1 i.2 * XP v i_1.1 i_1.2 * (Kf 0 (dd (x p) (x q)) * (E p (gg i.1) (orb z.1) (E q (gg i.2) (orb z.2) ψ) x * E p (gg i_1.1) (orb w.1) (E q (gg i_1.2) (orb w.2) ψ) x))
    · simp only [T, sum_mul_sum]; simp only [mul_sum]; /-> ⊢ ∑ x_1 ∈ PP, ∑ i ∈ PP, Kf 0 (dd (x p) (x q)) * (XP u x_1.1 x_1.2 * E p (gg x_1.1) (orb z.1) (E q (gg x_1.2) (orb z.2) ψ) x * (XP v i.1 i.2 * E p (gg i.1) (orb w.1) (E q (gg i.2) (orb w.2) ψ) x)) = … -/ sring
    --> ⊢ KK u v * Γ z w = ∑ i ∈ PP, ∑ i_1 ∈ PP, XP u i.1 i.2 * XP v i_1.1 i_1.2 * (K4 i.1 i.2 i_1.1 i_1.2 * ip ψ (E p (orb z.1) (orb w.1) (E q (orb z.2) (orb w.2) ψ)))
    · simp only [KK_eq F a b, mul_sum, sum_mul, K2, Γ]; /-> ⊢ ∑ x ∈ PP, ∑ i ∈ PP, XP u x.1 x.2 * (K4 x.1 x.2 i.1 i.2 * XP v i.1 i.2) * … = ∑ i ∈ PP, ∑ i_1 ∈ PP, XP u i.1 i.2 * XP v i_1.1 i_1.2 * (K4 i.1 i.2 i_1.1 i_1.2 * ip ψ (E p (orb z.1) (orb w.1) (E q (orb z.2) (orb w.2) ψ))) -/ sring
  let Φ (x) := ∑ w ∈ PP, ∑ e ∈ range (CN w.1 w.2), CW w.1 w.2 e * T (CI w.1 w.2 e) w x
  have c {w e} (m : w ∈ PP) (l : e ∈ range (CN w.1 w.2)) := F.col _ (mem_PP.1 m).1 _ (mem_PP.1 m).2 e (mem_range.1 l)
  --> c : ∀ {w : ℕ × ℕ} {e : ℕ}, w ∈ PP → e ∈ range (CN w.1 w.2) → CI w.1 w.2 e < nK
  refine ⟨fun x => 2 * ψ x * Φ x - (kc0 + gs 14 14 (dd (x p) (x q))) * Φ x^2, ?_, fun x h => radK F h _ _⟩
  --> ⊢ HI volume (fun x => 2 * ψ x * Φ x - (kc0 + gs 14 14 (dd (x p) (x q))) * Φ x ^ 2) …
  refine (HI.sum' PP fun w m => HI.sum' (range (CN w.1 w.2)) fun e l => (((L1 (CI w.1 w.2 e) w).cm 2).sub
    (HI.sum' PP fun z m' => HI.sum' (range (CN z.1 z.2)) fun e' l' => (L2 (c m' l') (c m l) z w).cm (CW z.1 z.2 e'))).cm (CW w.1 w.2 e)).to (fun x => ?_) ?_
  --> x : X
  --> ⊢ … = ∑ i ∈ PP, ∑ i_1 ∈ range (CN i.1 i.2), CW i.1 i.2 i_1 * (2 * (ψ x * T (CI i.1 i.2 i_1) i x) - ∑ i_2 ∈ PP, ∑ i_3 ∈ range (CN i_2.1 i_2.2), CW i_2.1 i_2.2 i_3 * (Kf 0 (dd (x p) (x q)) * (T (CI i_2.1 i_2.2 i_3) i_2 x * T (CI i.1 i.2 i_1) i x)))
  · have (K t : ℝ) : ∑ w ∈ PP, ∑ e ∈ range (CN w.1 w.2), CW w.1 w.2 e * (K * (T (CI w.1 w.2 e) w x * t)) = K * t * Φ x := by simp only [Φ, mul_sum]; /-> ⊢ … = ∑ x_1 ∈ PP, ∑ i ∈ range (CN x_1.1 x_1.2), K * t * (CW x_1.1 x_1.2 i * T (CI x_1.1 x_1.2 i) x_1 x) -/ sring
    simp only [this, k]; rw [sq, ← mul_assoc, ← sub_mul, mul_sum]
    --> ⊢ ∑ i ∈ PP, (2 * ψ x - (kc0 + gs 14 14 (dd (x p) (x q))) * Φ x) * ∑ e ∈ range (CN i.1 i.2), CW i.1 i.2 e * T (CI i.1 i.2 e) i x = ∑ x_1 ∈ PP, ∑ x_2 ∈ range (CN x_1.1 x_1.2), CW x_1.1 x_1.2 x_2 * (2 * (ψ x * T (CI x_1.1 x_1.2 x_2) x_1 x) - (kc0 + gs 14 14 (dd (x p) (x q))) * T (CI x_1.1 x_1.2 x_2) x_1 x * Φ x)
    refine sum_congr rfl fun _ _ => ?_
    --> x✝¹ : ℕ × ℕ;  x✝ : x✝¹ ∈ PP
    --> ⊢ … * ∑ e ∈ range (CN x✝¹.1 x✝¹.2), CW x✝¹.1 x✝¹.2 e * T (CI x✝¹.1 x✝¹.2 e) x✝¹ x = ∑ x_1 ∈ range (CN x✝¹.1 x✝¹.2), CW x✝¹.1 x✝¹.2 x_1 * (2 * (ψ x * T (CI x✝¹.1 x✝¹.2 x_1) x✝¹ x) - (kc0 + gs 14 14 (dd (x p) (x q))) * T (CI x✝¹.1 x✝¹.2 x_1) x✝¹ x * Φ x)
    rw [mul_sum]; /-> ⊢ ∑ i ∈ range (CN x✝¹.1 x✝¹.2), … * (CW x✝¹.1 x✝¹.2 i * T (CI x✝¹.1 x✝¹.2 i) x✝¹ x) = … -/ sring
  --> ⊢ … = ∑ i ∈ PP, ∑ i_1 ∈ range (CN i.1 i.2), CW i.1 i.2 i_1 * (2 * ∑ z ∈ PP, XI (CI i.1 i.2 i_1) z.1 z.2 * Γ z i - ∑ i_2 ∈ PP, ∑ i_3 ∈ range (CN i_2.1 i_2.2), CW i_2.1 i_2.2 i_3 * (KK (CI i_2.1 i_2.2 i_3) (CI i.1 i.2 i_1) * Γ i_2 i))
  · rw [S4_PP, sum_comm, mul_sum]; refine sum_congr rfl fun w _ => ?_
    --> w : ℕ × ℕ;  x✝ : w ∈ PP
    --> ⊢ 2 * ∑ x ∈ PP, YY x.1 x.2 w.1 w.2 * ip ψ (E p (orb x.1) (orb w.1) (E q (orb x.2) (orb w.2) ψ)) = ∑ i ∈ range (CN w.1 w.2), CW w.1 w.2 i * (2 * ∑ z ∈ PP, XI (CI w.1 w.2 i) z.1 z.2 * Γ z w - ∑ i_1 ∈ PP, ∑ i_2 ∈ range (CN i_1.1 i_1.2), CW i_1.1 i_1.2 i_2 * (KK (CI i_1.1 i_1.2 i_2) (CI w.1 w.2 i) * Γ i_1 w))
    simp only [mul_sum (s := PP), ← sum_sub_distrib]; rw [sum_comm]; refine sum_congr rfl fun z _ => ?_
    --> z : ℕ × ℕ;  x✝ : z ∈ PP
    --> ⊢ 2 * (YY z.1 z.2 w.1 w.2 * ip ψ (E p (orb z.1) (orb w.1) (E q (orb z.2) (orb w.2) ψ))) = ∑ x ∈ range (CN w.1 w.2), CW w.1 w.2 x * (2 * (XI (CI w.1 w.2 x) z.1 z.2 * Γ z w) - ∑ i ∈ range (CN z.1 z.2), CW z.1 z.2 i * (KK (CI z.1 z.2 i) (CI w.1 w.2 x) * Γ z w))
    rw [YY, sum_mul, mul_sum]; refine sum_congr rfl fun e _ => ?_
    --> e : ℕ;  x✝ : e ∈ range (CN w.1 w.2)
    --> ⊢ 2 * (CW w.1 w.2 e * (XI (CI w.1 w.2 e) z.1 z.2 - ∑ l ∈ range (CN z.1 z.2), CW z.1 z.2 l * KK (CI z.1 z.2 l) (CI w.1 w.2 e) / 2) * …) = CW w.1 w.2 e * (2 * (XI (CI w.1 w.2 e) z.1 z.2 * Γ z w) - ∑ i ∈ range (CN z.1 z.2), CW z.1 z.2 i * (KK (CI z.1 z.2 i) (CI w.1 w.2 e) * Γ z w))
    simp only [← mul_assoc, ← sum_mul, ← sum_div, Γ]; /-> ⊢ 2 * CW w.1 w.2 e * (XI (CI w.1 w.2 e) z.1 z.2 - (∑ i ∈ range (CN z.1 z.2), CW z.1 z.2 i * KK (CI z.1 z.2 i) (CI w.1 w.2 e)) / 2) * … = CW w.1 w.2 e * (2 * XI (CI w.1 w.2 e) z.1 z.2 * ip ψ (E p (orb z.1) (orb w.1) (E q (orb z.2) (orb w.2) ψ)) - (∑ i ∈ range (CN z.1 z.2), CW z.1 z.2 i * KK (CI z.1 z.2 i) (CI w.1 w.2 e)) * ip ψ (E p (orb z.1) (orb w.1) (E q (orb z.2) (orb w.2) ψ))) -/ ring
lemma certif (pa : Pauli 10 ψ) (u : ip ψ ψ = 1) : 0 ≤ ZZ 0 0 (ES 0) (ES 0) + (∑ a ∈ range nn, ∑ b ∈ range nn, MM a b * gam ψ (orb a) (orb b))
    + S4 fun a b c d => YY a b c d * Gam ψ (orb a) (orb b) (orb c) (orb d) := by
  obtain ⟨Γ, hΓ⟩ : ∃ Γ : ℕ → ℕ → ℕ → ℕ → ℝ, ∀ a b c d, Gam ψ (orb a) (orb b) (orb c) (orb d) = Γ a b c d := ⟨_, fun _ _ _ _ => rfl⟩
  obtain ⟨γ, hγ⟩ : ∃ γ : ℕ → ℕ → ℝ, ∀ a b, gam ψ (orb a) (orb b) = γ a b := ⟨_, fun _ _ => rfl⟩
  have o := orb_dec
  --> o : ∀ (i : ℕ), Dec (orb i)
  have O (i j) : ip (orb i) (orb j) = O2 i j := gg_lc _ _ _
  have ed (z : I2) (l : EB z.1 z.2 < 4) := (F.edge _ z.1.2 _ z.2.2).resolve_left l.not_ge
  --> ed : ∀ (z : I2), EB ↑z.1 ↑z.2 < 4 → EP ↑z.1 ↑z.2 < ES (EB ↑z.1 ↑z.2) ∧ E1 (EB ↑z.1 ↑z.2) (EP ↑z.1 ↑z.2) = ↑z.1 ∧ E2 (EB ↑z.1 ↑z.2) (EP ↑z.1 ↑z.2) = ↑z.2
  have d : 0 ≤ S4 fun a b c d => R4 a b c d * Γ a b c d := by
    simp only [S4_I, ← hΓ]
    --> ⊢ 0 ≤ ∑ z, ∑ w, R4 ↑z.1 ↑z.2 ↑w.1 ↑w.2 * Gam ψ (orb ↑z.1) (orb ↑z.2) (orb ↑w.1) (orb ↑w.2)
    refine gramD D (fun z : I2 => o z.1) (fun z => o z.2) _ fun x => (blk_psd (fun z : I2 => EB z.1 z.2) (fun z => EP z.1 z.2) F.rpsd (fun z l => (ed z l).1) x).trans_eq ?_
    --> x : I2 → ℝ
    --> ⊢ ∑ i, ∑ j, (fun i j => if EB ↑i.1 ↑i.2 = EB ↑j.1 ↑j.2 ∧ EB ↑i.1 ↑i.2 < 4 then R4 (E1 (EB ↑i.1 ↑i.2) (EP ↑i.1 ↑i.2)) (E2 (EB ↑i.1 ↑i.2) (EP ↑i.1 ↑i.2)) (E1 (EB ↑i.1 ↑i.2) (EP ↑j.1 ↑j.2)) (E2 (EB ↑i.1 ↑i.2) (EP ↑j.1 ↑j.2)) else 0) i j * (x i * x j) = ∑ i, ∑ j, R4 ↑i.1 ↑i.2 ↑j.1 ↑j.2 * (x i * x j)
    refine sum_congr rfl fun z _ => sum_congr rfl fun w _ => ?_
    --> z : I2;  x✝¹ : z ∈ univ;  w : I2;  x✝ : w ∈ univ
    --> ⊢ … z w * (x z * x w) = R4 ↑z.1 ↑z.2 ↑w.1 ↑w.2 * (x z * x w)
    dsimp only; split_ifs with h
    --> h : EB ↑z.1 ↑z.2 = EB ↑w.1 ↑w.2 ∧ EB ↑z.1 ↑z.2 < 4
    --> ⊢ R4 (E1 (EB ↑z.1 ↑z.2) (EP ↑z.1 ↑z.2)) (E2 (EB ↑z.1 ↑z.2) (EP ↑z.1 ↑z.2)) (E1 (EB ↑z.1 ↑z.2) (EP ↑w.1 ↑w.2)) (E2 (EB ↑z.1 ↑z.2) (EP ↑w.1 ↑w.2)) * (x z * x w) = …
    · rw [(ed z h.2).2.1, (ed z h.2).2.2, h.1, (ed w (by omega)).2.1, (ed w (by omega)).2.2]
    --> h : ¬(EB ↑z.1 ↑z.2 = EB ↑w.1 ↑w.2 ∧ EB ↑z.1 ↑z.2 < 4)
    --> ⊢ 0 * (x z * x w) = R4 ↑z.1 ↑z.2 ↑w.1 ↑w.2 * (x z * x w)
    · rw [R4_zero F z.1.2 z.2.2 w.1.2 w.2.2 h]
  have t : 0 ≤ S4 fun c a d b => ZF 1 c a d b * (3 * (O2 c d * γ a b) - (Γ a d c b + 2 * Γ a d b c)) := by
    simp only [S4_I, ← hΓ, ← hγ, ← O]
    --> ⊢ 0 ≤ ∑ z, ∑ w, ZF 1 ↑z.1 ↑z.2 ↑w.1 ↑w.2 * (3 * (ip (orb ↑z.1) (orb ↑w.1) * gam ψ (orb ↑z.2) (orb ↑w.2)) - (Gam ψ (orb ↑z.2) (orb ↑w.1) (orb ↑z.1) (orb ↑w.2) + 2 * Gam ψ (orb ↑z.2) (orb ↑w.1) (orb ↑w.2) (orb ↑z.1)))
    exact gramT D pa (fun z : I2 => o z.1) (fun z => o z.2) _ (blk_psd (fun z : I2 => EB z.1 z.2) (fun z => EP z.1 z.2) (F.zpsd 1 one_lt_two) fun z l => Nat.lt_succ_of_lt (ed z l).1)
  have s : 0 ≤ ZZ 0 0 (ES 0) (ES 0) + 2 * (∑ a ∈ range nn, ∑ b ∈ range nn, Z0 a b * γ a b) + S4 fun c a d b => ZF 0 c a d b * (O2 c d * γ a b + Γ a d c b) := by
    refine (Gram.ip (u := fun i : Option I2 => i.elim ψ fun z x => ∑ p, E p (orb z.1) (orb z.2) ψ x) (by rintro (_|z); exacts [D, Dec.sum _ fun p => D.E p (o _) (o _)]) _
      (blk_psd (fun i : Option I2 => i.elim 0 fun z => EB z.1 z.2) (fun i => i.elim (ES 0) fun z => EP z.1 z.2) (F.zpsd 0 two_pos)
        (by rintro (_|z) l; exacts [Nat.lt_succ_self _, Nat.lt_succ_of_lt (ed z l).1]))).trans_eq ?_
    --> ⊢ ∑ i, ∑ j, (if ((i.elim 0 fun z => EB ↑z.1 ↑z.2) = j.elim 0 fun z => EB ↑z.1 ↑z.2) ∧ (i.elim 0 fun z => EB ↑z.1 ↑z.2) < 4 then ZZ 0 (i.elim 0 fun z => EB ↑z.1 ↑z.2) (i.elim (ES 0) fun z => EP ↑z.1 ↑z.2) (j.elim (ES 0) fun z => EP ↑z.1 ↑z.2) else 0) * (fun i j => ip (i.elim ψ fun z x => ∑ p, E p (orb ↑z.1) (orb ↑z.2) ψ x) (j.elim ψ fun z x => ∑ p, E p (orb ↑z.1) (orb ↑z.2) ψ x)) i j = …
    have g (a b) : ip ψ (fun x => ∑ p, E p (orb a) (orb b) ψ x) = γ a b := (ip_sum' _ (fun p => D.E p (o _) (o _)) D).trans (hγ _ _)
    have e1 (x : ℕ) (f : I2 → ℕ) : (none : Option I2).elim x f = x := rfl
    have e2 (x : ℕ) (f : I2 → ℕ) (z) : (some z : Option I2).elim x f = f z := rfl
    have a (a b) : ite (0 = EB a b ∧ 0 < 4) (ZZ 0 0 (ES 0) (EP a b)) 0 = Z0 a b := by rw [Z0]; /-> ⊢ (if 0 = EB a b ∧ 0 < 4 then ZZ 0 0 (ES 0) (EP a b) else 0) = if EB a b = 0 then ZZ 0 0 (ES 0) (EP a b) else 0 -/ split_ifs <;> first | omega | rfl
    have c (a b c d) : ite (EB a b = EB c d ∧ EB a b < 4) (ZZ 0 (EB a b) (EP a b) (EP c d)) 0 = ZF 0 a b c d := by unfold ZF; /-> ⊢ … = if EB a b = EB c d ∧ EB a b < 4 then ZZ 0 (EB a b) (EP a b) (EP c d) else 0 -/ split_ifs <;> rfl
    have b (a b) : ite (EB a b = 0 ∧ EB a b < 4) (ZZ 0 (EB a b) (EP a b) (ES 0)) 0 = Z0 a b := by
      by_cases e : EB a b = 0 <;> simp [Z0, e, ZZ, max_comm, min_comm]
    simp only [Fintype.sum_option, e1, e2]
    simp only [Option.elim_none, Option.elim_some, ip_comm _ ψ, g, u, a, b, singlet D (o _) (o _) (o _) (o _), hΓ, hγ, O, sum_add_distrib, S4_I, c, sum_range]
    --> ⊢ (if True ∧ 0 < 4 then ZZ 0 0 (ES 0) (ES 0) else 0) * 1 + ∑ x, Z0 ↑x.1 ↑x.2 * γ ↑x.1 ↑x.2 + (∑ x, Z0 ↑x.1 ↑x.2 * γ ↑x.1 ↑x.2 + ∑ x, ∑ x_1, ZF 0 ↑x.1 ↑x.2 ↑x_1.1 ↑x_1.2 * (O2 ↑x.1 ↑x_1.1 * γ ↑x.2 ↑x_1.2 + Γ ↑x.2 ↑x_1.1 ↑x.1 ↑x_1.2)) = ZZ 0 0 (ES 0) (ES 0) + 2 * ∑ i, ∑ i_1, Z0 ↑i ↑i_1 * γ ↑i ↑i_1 + ∑ x, ∑ x_1, ZF 0 ↑x.1 ↑x.2 ↑x_1.1 ↑x_1.2 * (O2 ↑x.1 ↑x_1.1 * γ ↑x.2 ↑x_1.2 + Γ ↑x.2 ↑x_1.1 ↑x.1 ↑x_1.2)
    rw [if_pos (by norm_num)]; simp only [Fintype.sum_prod_type]; /-> ⊢ ZZ 0 0 (ES 0) (ES 0) * 1 + ∑ x, ∑ x_1, Z0 ↑x ↑x_1 * γ ↑x ↑x_1 + (∑ x, ∑ x_1, Z0 ↑x ↑x_1 * γ ↑x ↑x_1 + ∑ x, ∑ x_1, ∑ x_2, ∑ x_3, ZF 0 ↑x ↑x_1 ↑x_2 ↑x_3 * (O2 ↑x ↑x_2 * γ ↑x_1 ↑x_3 + Γ ↑x_1 ↑x_2 ↑x ↑x_3)) = ZZ 0 0 (ES 0) (ES 0) + 2 * ∑ x, ∑ x_1, Z0 ↑x ↑x_1 * γ ↑x ↑x_1 + ∑ x, ∑ x_1, ∑ x_2, ∑ x_3, ZF 0 ↑x ↑x_1 ↑x_2 ↑x_3 * (O2 ↑x ↑x_2 * γ ↑x_1 ↑x_3 + Γ ↑x_1 ↑x_2 ↑x ↑x_3) -/ ring
  have g1 (a b c d) : Γ a b c d = Γ b a d c := by rw [← hΓ, Gam_swap D (o _) (o _), hΓ]
  have g2 (a b c d) : Γ a b c d = Γ c d a b := by rw [← hΓ, Gam_adj D (o _) (o _) (o _) (o _), hΓ]
  have p1 (f) := (sw1 f).trans (sw3 _)
  --> p1 : ∀ (f : ℕ → ℕ → ℕ → ℕ → ℝ), S4 f = S4 fun a b c d => f b a d c
  have p2 (f) := (sw2 f).trans (swA _)
  --> p2 : ∀ (f : ℕ → ℕ → ℕ → ℕ → ℝ), S4 f = S4 fun a b c d => f c d a b
  have r1 := p1 fun a b c d => R1 a b c d * Γ a b c d
  --> r1 : (S4 fun a b c d => R1 a b c d * Γ a b c d) = S4 fun a b c d => R1 b a d c * Γ b a d c
  have r2 := p2 fun a b c d => R1 a b c d * Γ a b c d
  --> r2 : (S4 fun a b c d => R1 a b c d * Γ a b c d) = S4 fun a b c d => R1 c d a b * Γ c d a b
  have r3 := r2.trans (p1 _)
  --> r3 : (S4 fun a b c d => R1 a b c d * Γ a b c d) = S4 fun a b c d => R1 d c b a * Γ d c b a
  have r : 0 ≤ S4 fun a b c d => R1 a b c d * Γ a b c d := by
    have z {x a b c y : ℝ} (_ : x = a) (_ : x = b) (_ : x = c) (_ : 0 ≤ y) (_ : x+a+b+c = y) : 0 ≤ x := by linarith
    refine z r1 r2 r3 d ?_
    --> ⊢ ((((S4 …) + S4 fun a b c d => R1 b a d c * Γ b a d c) + S4 fun a b c d => R1 c d a b * Γ c d a b) + S4 fun a b c d => R1 d c b a * Γ d c b a) = S4 fun a b c d => R4 a b c d * Γ a b c d
    simp only [S4_add]; refine S4_eq fun a b c d => ?_
    --> a b c d : ℕ
    --> ⊢ R1 a b c d * Γ a b c d + R1 b a d c * Γ b a d c + R1 c d a b * Γ c d a b + R1 d c b a * Γ d c b a = R4 a b c d * Γ a b c d
    rw [R4, g1 d c, g2 c d, g1 b a]; /-> ⊢ R1 a b c d * Γ a b c d + R1 b a d c * Γ a b c d + R1 c d a b * Γ a b c d + R1 d c b a * Γ a b c d = (R1 a b c d + R1 b a d c + R1 c d a b + R1 d c b a) * Γ a b c d -/ ring
  have e1 := swA fun c a d b => (ZF 0 c a d b + 3 * ZF 1 c a d b) * O2 c d * γ a b
  --> e1 : (S4 fun c a d b => (ZF 0 c a d b + 3 * ZF 1 c a d b) * O2 c d * γ a b) = S4 fun a b c d => (ZF 0 c a d b + 3 * ZF 1 c a d b) * O2 c d * γ a b
  have e2 := (sw1 fun c a d b => (ZF 0 c a d b - ZF 1 c a d b) * Γ a d c b).trans (sw2 _)
  --> e2 : (S4 fun c a d b => (ZF 0 c a d b - ZF 1 c a d b) * Γ a d c b) = S4 fun a b c d => (ZF 0 c a b d - ZF 1 c a b d) * Γ a b c d
  have e3 := ((sw1 fun c a d b => -2 * ZF 1 c a d b * Γ a d b c).trans (sw2 _)).trans (sw3 _)
  --> e3 : (S4 fun c a d b => -2 * ZF 1 c a d b * Γ a d b c) = S4 fun a b c d => -2 * ZF 1 d a b c * Γ a b c d
  have z {x a y b w c Z m s t r M Y n T : ℝ} (_ : x = a) (_ : y = b) (_ : w = c) (_ : 0 ≤ Z+m+s) (_ : 0 ≤ t) (_ : 0 ≤ r) (_ : 0 ≤ n+T) (_ : x+y+w = s+t) (_ : r+b+c+T = Y) (_ : M = m+a+n) : 0 ≤ Z+M+Y := by linarith
  have T := three F D pa
  --> T : 0 ≤ ∑ a ∈ range nn, ∑ b ∈ range nn, TN a b * gam ψ (orb a) (orb b) + S4 fun a b c d => TZ a b c d * Gam ψ (orb a) (orb b) (orb c) (orb d)
  simp only [hΓ, hγ] at T ⊢
  --> T : 0 ≤ ∑ x ∈ range nn, ∑ x_1 ∈ range nn, TN x x_1 * γ x x_1 + S4 fun a b c d => TZ a b c d * Γ a b c d
  --> ⊢ 0 ≤ ZZ 0 0 (ES 0) (ES 0) + ∑ x ∈ range nn, ∑ x_1 ∈ range nn, MM x x_1 * γ x x_1 + S4 fun a b c d => YY a b c d * Γ a b c d
  refine z e1 e2 e3 s t r T ?_ ?_ ?_
  --> ⊢ (((S4 fun c a d b => (ZF 0 c a d b + 3 * ZF 1 c a d b) * O2 c d * γ a b) + S4 fun c a d b => (ZF 0 c a d b - ZF 1 c a d b) * Γ a d c b) + S4 fun c a d b => -2 * ZF 1 c a d b * Γ a d b c) = (S4 fun c a d b => ZF 0 c a d b * (O2 c d * γ a b + Γ a d c b)) + S4 fun c a d b => ZF 1 c a d b * (3 * (O2 c d * γ a b) - (Γ a d c b + 2 * Γ a d b c))
  · simp only [S4_add]; /-> ⊢ (S4 fun a b c d => (ZF 0 a b c d + 3 * ZF 1 a b c d) * O2 a c * γ b d + (ZF 0 a b c d - ZF 1 a b c d) * Γ b c a d + -2 * ZF 1 a b c d * Γ b c d a) = S4 fun a b c d => ZF 0 a b c d * (O2 a c * γ b d + Γ b c a d) + ZF 1 a b c d * (3 * (O2 a c * γ b d) - (Γ b c a d + 2 * Γ b c d a)) -/ exact S4_eq fun _ _ _ _ => by ring
  --> ⊢ ((((S4 fun a b c d => R1 a b c d * Γ a b c d) + S4 fun a b c d => (ZF 0 c a b d - ZF 1 c a b d) * Γ a b c d) + S4 fun a b c d => -2 * ZF 1 d a b c * Γ a b c d) + S4 fun a b c d => TZ a b c d * Γ a b c d) = …
  · simp only [S4_add, R1]; /-> ⊢ (S4 fun a b c d => (YY a b c d - TZ a b c d - ZF 0 c a b d + ZF 1 c a b d + 2 * ZF 1 d a b c) * Γ a b c d + … + -2 * ZF 1 d a b c * Γ a b c d + TZ a b c d * Γ a b c d) = … -/ exact S4_eq fun _ _ _ _ => by ring
  --> ⊢ … = (2 * ∑ a ∈ range nn, ∑ b ∈ range nn, Z0 a b * γ a b + S4 fun a b c d => (ZF 0 c a d b + 3 * ZF 1 c a d b) * O2 c d * γ a b) + ∑ x ∈ range nn, ∑ x_1 ∈ range nn, TN x x_1 * γ x x_1
  · simp only [S4, ← sum_mul, mul_sum, ← sum_add_distrib, MM]; /-> ⊢ ∑ x ∈ range nn, ∑ x_1 ∈ range nn, (2 * Z0 x x_1 + ∑ c ∈ range nn, ∑ d ∈ range nn, (ZF 0 c x d x_1 + 3 * ZF 1 c x d x_1) * O2 c d + TN x x_1) * γ x x_1 = ∑ x ∈ range nn, ∑ x_1 ∈ range nn, (2 * (Z0 x x_1 * γ x x_1) + (∑ i ∈ range nn, ∑ i_1 ∈ range nn, (ZF 0 i x i_1 x_1 + 3 * ZF 1 i x i_1 x_1) * O2 i i_1) * γ x x_1 + TN x x_1 * γ x x_1) -/ sring
end LiO
end

/-! ## Pot -/
noncomputable section
open MeasureTheory Finset Real Filter Topology Numerics
set_option maxHeartbeats 400000
namespace LiO
def Vn (y : Space) : ℝ := ∑ a ∈ range 3, ZN a / √(dd y (pt (NU a)))
def Vp (p : Space) (x : X) : ℝ := 1/2 * S2 (fun i j => 1/√(dd (x i) (x j))) - ∑ i, (1/√(dd (x i) p) + Vn (x i)) + (Enn + Vn p)
def Kin (i : Fin 19) (ψ : X → ℝ) (x : X) : ℝ := 1/2 * ∑ k, DN i k ψ x * DN i k ψ x
def En (p : Space) (ψ : X → ℝ) (x : X) : ℝ := ∑ i, Kin i ψ x + Vp p x * ψ x^2
def St (ψ : X → ℝ) : Prop := ContDiff ℝ (⊤ : ℕ∞) ψ ∧ HasCompactSupport ψ ∧ Pauli 10 ψ ∧ ∫ x, ψ x ^ 2 = 1
lemma nuclei_eq : nuclei = [(8, pt (NU 0)), (8, pt (NU 1)), (3, pt (NU 2))] := by
  simp only [nuclei, List.cons.injEq, Prod.mk.injEq, true_and, and_true]
  --> ⊢ !₂[-1.279, 0, -0.491] = pt (NU 0) ∧ !₂[1.279, 0, -0.491] = pt (NU 1) ∧ !₂[0, 0, 2.616] = pt (NU 2)
  refine ⟨?_, ?_, ?_⟩ <;> ext k <;> fin_cases k <;> norm_num [NU, NZ]
lemma dd_ne (x y) : 0 < dd x y ↔ x ≠ y := by simp [dd_eq, sq_pos_iff, sub_eq_zero]
lemma off_iff (p : Space) : (∀ n ∈ nuclei, p ≠ n.2) ↔ ∀ a < 3, 0 < dd p (pt (NU a)) := by
  simp only [nuclei_eq, List.forall_mem_cons, dd_ne, Nat.forall_lt_succ_right]; /-> ⊢ (p ≠ pt (NU 0) ∧ p ≠ pt (NU 1) ∧ p ≠ pt (NU 2) ∧ ∀ x ∈ [], p ≠ x.2) ↔ (((∀ m < 0, p ≠ pt (NU m)) ∧ p ≠ pt (NU 0)) ∧ p ≠ pt (NU 1)) ∧ p ≠ pt (NU 2) -/ simp [and_assoc]
lemma S2_half {f : Fin 19 → Fin 19 → ℝ} (h : ∀ i j, f i j = f j i) : S2 f = 2 * ∑ i, ∑ j ∈ Iio i, f i j := by
  have a : ∑ i, ∑ j ∈ Ioi i, f i j = ∑ i, ∑ j ∈ Iio i, f j i := sum_comm' (by simp)
  have b (i : Fin 19) : univ.erase i = Ioi i ∪ Iio i := by ext j; simp only [mem_erase, mem_univ, and_true, mem_union, mem_Ioi, mem_Iio]; /-> j : Fin 19  ⊢ j ≠ i ↔ i < j ∨ j < i -/ omega
  simp only [S2, b, sum_union (disjoint_Ioi_Iio _), sum_add_distrib, a, two_mul]
  --> ⊢ ∑ i, ∑ j < i, f j i + ∑ x, ∑ x_1 < x, f x x_1 = ∑ x, ∑ x_1 < x, f x x_1 + ∑ x, ∑ x_1 < x, f x x_1
  exact congrArg (· + _) (sum_congr rfl fun _ _ => sum_congr rfl fun _ _ => h _ _)
lemma energy_eq (p ψ) : (molecule 19 10 ((1,p) :: nuclei)).energy ψ = ∫ x, En p ψ x := by
  refine integral_congr_ae (.of_forall fun x => congrArg₂ (· + · * ψ x^2) ?_ ?_)
  --> x : Fin 19 → Space  ⊢ kinetic (molecule 19 10 ((1, p) :: nuclei)).mass ψ x = ∑ i, Kin i ψ x
  · refine sum_congr rfl fun i _ => ?_
    --> i : Fin 19;  x✝ : i ∈ univ
    --> ⊢ ∑ k, (fderiv ℝ ψ x) (Pi.single i (EuclideanSpace.single k 1)) ^ 2 / (2 * … i) = Kin i ψ x
    rw [Kin, mul_sum]; scong; simp only [molecule, DN, ek]; /-> x✝¹ : Fin 3;  x✝ : x✝¹ ∈ univ  ⊢ (fderiv ℝ ψ x) (Pi.single i (EuclideanSpace.single x✝¹ 1)) ^ 2 / (2 * 1) = 1 / 2 * ((fderiv ℝ ψ x) (Pi.single i (EuclideanSpace.single x✝¹ 1)) * (fderiv ℝ ψ x) (Pi.single i (EuclideanSpace.single x✝¹ 1))) -/ ring
  --> x : Fin 19 → Space  ⊢ (molecule 19 10 ((1, p) :: nuclei)).potential x = Vp p x
  · have n (x y : Space) : ‖x-y‖ = √(dd x y) := by simp [dd_eq]
    rw [Vp, S2_half fun i j => by rw [dd_comm]]
    --> ⊢ … = 1 / 2 * (2 * ∑ i, ∑ j < i, 1 / √(dd (x i) (x j))) - ∑ i, (1 / √(dd (x i) p) + Vn (x i)) + (Enn + Vn p)
    simp only [molecule, coulomb, nuclei_eq, nuclearRepulsion, List.map, List.sum_cons, List.sum_nil, n, sum_sub_distrib, Enn, ND, ← dd_pt]
    norm_num [Vn, sum_range_succ, ZN, add_assoc]; ring
lemma fatou {f : ℕ → X → ℝ} {g : X → ℝ} {C} (p : ∀ n x, 0 ≤ f n x) (i : ∀ n, Integrable (f n) ∧ ∫ x, f n x ≤ C) (l : ∀ x, Tendsto (f · x) atTop (𝓝 (g x))) : ∃ v, HI volume g v ∧ v ≤ C := by
  have b : ∫⁻ x, .ofReal (g x) ≤ .ofReal C := by
    rw [← lintegral_congr fun x => (ENNReal.tendsto_ofReal (l x)).liminf_eq]
    --> ⊢ ∫⁻ (a : X), liminf (fun a_1 => ENNReal.ofReal (f a_1 a)) atTop ≤ ENNReal.ofReal C
    refine (lintegral_liminf_le' fun n => (i n).1.aemeasurable.ennreal_ofReal).trans (liminf_le_of_frequently_le' (.of_forall fun n => ?_))
    --> n : ℕ  ⊢ ∫⁻ (a : X), ENNReal.ofReal (f n a) ∂volume ≤ ENNReal.ofReal C
    rw [← ofReal_integral_eq_lintegral_ofReal (i n).1 (.of_forall (p n))]; /-> ⊢ ENNReal.ofReal (∫ (x : X), f n x ∂volume) ≤ ENNReal.ofReal C -/ exact ENNReal.ofReal_le_ofReal (i n).2
  have q : 0 ≤ᵐ[volume] g := .of_forall fun x => ge_of_tendsto' (l x) (p · x)
  have I : Integrable g := ⟨aestronglyMeasurable_of_tendsto_ae _ (fun n => (i n).1.1) (.of_forall l), (hasFiniteIntegral_iff_ofReal q).2 (b.trans_lt ENNReal.ofReal_lt_top)⟩
  exact ⟨_, .of I, by rwa [← ofReal_integral_eq_lintegral_ofReal I q, ENNReal.ofReal_le_ofReal_iff ((integral_nonneg (p 0)).trans (i 0).2)] at b⟩
lemma Pol.ev {W : Space → ℝ} (h : Pol W) (i) : Pol fun x : X => W (x i) :=
  let ⟨c, k, C, b⟩ := h; ⟨c.comp (continuous_apply i), k, |C|, fun x => (b _).trans (by gcongr; exacts [le_abs_self _, norm_le_pi_norm x i])⟩
lemma apart : ∀ᵐ x : X, ∀ i j, i ≠ j → 0 < dd (x i) (x j) := by
  simp only [ae_all_iff (ι := Fin 19), eventually_imp_distrib_left, dd_ne]; intro i j n
  --> i j : Fin 19;  n : i ≠ j  ⊢ ∀ᵐ (x : X), x i ≠ x j
  refine measure_eq_zero_iff_ae_notMem.1 (Measure.addHaar_submodule volume (LinearMap.eqLocus (LinearMap.proj i : X →ₗ[ℝ] Space) (LinearMap.proj j)) fun e => ?_)
  --> e : (LinearMap.proj i).eqLocus (LinearMap.proj j) = ⊤  ⊢ False
  simpa [n.symm, ek] using Submodule.eq_top_iff'.1 e (Pi.single i (ek 0))
section
variable {ψ : X → ℝ}
lemma av_pot {W : Space → ℝ} {i a} (h : HI volume (fun x : X => W (x i) * (ψ x * ψ x)) a) : Av i ψ (fun f => pot W f f) a := (master i h).fn fun x => by simp [pot, sl]
variable (h : St ψ)
include h
lemma St.dec : Dec ψ := .cpt h.1.continuous h.2.1
lemma St.dn (i k) : Dec (DN i k ψ) := .cpt ((h.1.continuous_fderiv (by simp)).clm_apply continuous_const) (h.2.1.fderiv_apply ℝ _)
lemma St.nice (i x) : Nice (sl i ψ x) := (sl_hg (h.1.differentiable (by simp)) i x).nice (h.dec.sl i x) fun k => (h.dn i k).sl i x
lemma St.ki (i) : HI volume (Kin i ψ) (∫ x, Kin i ψ x) := ((Dec.sum _ fun k => (h.dn i k).mul (h.dn i k)).cm _).hi
lemma St.avk (i) : Av i ψ (fun f => kin f f) (∫ x, Kin i ψ x) := (master i (h.ki i)).fn fun x => by
  --> ⊢ e0 (x i) * (fun f => kin f f) (sl i ψ x) = e0 (x i) * ∫ (y : Space), Kin i ψ (Function.update x i y)
  dsimp only; rw [← ((h.nice i x).kin (h.nice i x)).2]; simp only [(sl_hg (h.1.differentiable (by simp)) i x).pd]; /-> ⊢ e0 (x i) * ∫ (x_1 : Space), 1 / 2 * ∑ x_2, sl i (DN i x_2 ψ) x x_1 * sl i (DN i x_2 ψ) x x_1 = … -/ rfl
lemma St.hardy (i A) : ∃ v, HI volume (fun x : X => (dd (x i) A)⁻¹ * (ψ x * ψ x)) v ∧ v ≤ 8 * ∫ x, Kin i ψ x := by
  refine fatou (f := fun n x => dd (x i) A * (dd (x i) A + 1/(n+1))⁻¹^2 * (ψ x * ψ x)) (fun n x => mul_nonneg (mul_nonneg (dd_pos _ _) (sq_nonneg _)) (mul_self_nonneg _)) (fun n => ?_) fun x => .mul_const _ ?_
  --> n : ℕ
  --> ⊢ Integrable (fun x => dd (x i) A * (dd (x i) A + 1 / (↑n + 1))⁻¹ ^ 2 * (ψ x * ψ x)) volume ∧ ∫ (x : X), dd (x i) A * (dd (x i) A + 1 / (↑n + 1))⁻¹ ^ 2 * (ψ x * ψ x) ≤ 8 * ∫ (x : X), Kin i ψ x
  · have t : (0:ℝ) < 1/(n+1) := by positivity
    have I := ((((Pol.dd A).mul (pol_inv t A).sq).ev i).dec (h.dec.mul h.dec)).hi
    --> I : HI volume (fun x => dd (x i) A * (dd (x i) A + 1 / (↑n + 1))⁻¹ ^ 2 * (ψ x * ψ x)) (∫ (x : X), dd (x i) A * (dd (x i) A + 1 / (↑n + 1))⁻¹ ^ 2 * (ψ x * ψ x))
    exact ⟨I.1, HI.le (av_pot (W := fun y => dd y A * (dd y A + 1/(n+1))⁻¹^2) I) ((h.avk i).cm 8) fun x => mul_le_mul_of_nonneg_left (hardy1 (h.nice i x) A t) (nd_nn _ _)⟩
  --> x : X
  --> ⊢ Tendsto (fun x_1 => dd (x i) A * (dd (x i) A + 1 / (↑x_1 + 1))⁻¹ ^ 2) atTop (𝓝 (dd (x i) A)⁻¹)
  · generalize dd (x i) A = d; by_cases e : d = 0
    --> d : ℝ;  e : d = 0  ⊢ Tendsto (fun x => d * (d + 1 / (↑x + 1))⁻¹ ^ 2) atTop (𝓝 d⁻¹)
    · simp [e]
    --> d : ℝ;  e : ¬d = 0  ⊢ Tendsto (fun x => d * (d + 1 / (↑x + 1))⁻¹ ^ 2) atTop (𝓝 d⁻¹)
    · rw [show d⁻¹ = d * (d+0)⁻¹^2 by rw [add_zero]; /-> ⊢ d⁻¹ = d * d⁻¹ ^ 2 -/ field_simp]
      --> ⊢ Tendsto (fun x => d * (d + 1 / (↑x + 1))⁻¹ ^ 2) atTop (𝓝 (d * (d + 0)⁻¹ ^ 2))
      exact (((tendsto_one_div_add_atTop_nhds_zero_nat.const_add d).inv₀ (by simpa)).pow 2).const_mul d
lemma St.refl (p : Space) (hp : ∀ a < 3, 0 < dd p (pt (NU a))) : ∃ (q : Space) (φ : _), 0 ≤ q 0 ∧ 0 ≤ q 1 ∧ (∀ a < 3, 0 < dd q (pt (NU a))) ∧ St φ ∧ ∫ x, En q φ x = ∫ x, En p ψ x := by
  obtain ⟨R, r⟩ : ∃ R : Space ≃ₗᵢ[ℝ] Space, ∀ x k, R x k = (if k ≠ 2 ∧ p k < 0 then -1 else 1) * x k :=
    ⟨.piLpCongrRight 2 fun k => if k ≠ 2 ∧ p k < 0 then .neg ℝ else .refl ℝ ℝ, fun x k => by rw [LinearIsometryEquiv.piLpCongrRight_apply]; dsimp only; /-> x : Space;  k : Fin 3  ⊢ (if k ≠ 2 ∧ p.ofLp k < 0 then LinearIsometryEquiv.neg ℝ else LinearIsometryEquiv.refl ℝ ℝ) (x.ofLp k) = (if k ≠ 2 ∧ p.ofLp k < 0 then -1 else 1) * x.ofLp k -/ split_ifs <;> simp⟩
  let T : X ≃L[ℝ] X := .piCongrRight fun _ => R.toContinuousLinearEquiv
  have t (x i) : T x i = R (x i) := rfl
  have m : MeasurePreserving T := volume_preserving_pi fun _ => R.measurePreserving
  have I (f : X → ℝ) := m.integral_comp T.toHomeomorph.measurableEmbedding f
  --> I : ∀ (f : X → ℝ), ∫ (x : X), f (T x) ∂volume = ∫ (y : X), f y ∂volume
  have d1 (x y) : dd (R x) (R y) = dd x y := by simp [dd_eq, ← map_sub]
  have d2 (x y) : dd (R x) y = dd x (R y) := by rw [← d1 x]; congr 1; ext k; rw [r, r]; /-> k : Fin 3  ⊢ y.ofLp k = (if k ≠ 2 ∧ p.ofLp k < 0 then -1 else 1) * ((if k ≠ 2 ∧ p.ofLp k < 0 then -1 else 1) * y.ofLp k) -/ split_ifs <;> simp
  have N : R (pt (NU 2)) = pt (NU 2) ∧ (R (pt (NU 0)) = pt (NU 0) ∧ R (pt (NU 1)) = pt (NU 1) ∨ R (pt (NU 0)) = pt (NU 1) ∧ R (pt (NU 1)) = pt (NU 0)) := by
    by_cases e : p 0 < 0
    --> e : p.ofLp 0 < 0
    on_goal 1 => refine ⟨?_, .inr ⟨?_, ?_⟩⟩
    on_goal 4 => refine ⟨?_, .inl ⟨?_, ?_⟩⟩
    --> ⊢ R (pt (NU 2)) = pt (NU 2)
    all_goals ext k; fin_cases k <;> simp [r, e, NU, NZ, neg_div]
  have V (y) : Vn (R y) = Vn y := by obtain ⟨a, b | b⟩ := N <;> simp [Vn, sum_range_succ, d2, a, b, ZN]; /-> a : R (pt (NU 2)) = pt (NU 2);  b : R (pt (NU 0)) = pt (NU 1) ∧ R (pt (NU 1)) = pt (NU 0)  ⊢ 8 / √(dd y (pt (NU 1))) + 8 / √(dd y (pt (NU 0))) = 8 / √(dd y (pt (NU 0))) + 8 / √(dd y (pt (NU 1))) -/ ring
  refine ⟨R p, ψ ∘ T, ?_, ?_, fun a l => ?_, ⟨h.1.comp T.contDiff, h.2.1.comp_homeomorph T.toHomeomorph, fun i j a b x => h.2.2.1 i j a b (T x), (I (ψ · ^2)).trans h.2.2.2⟩, ?_⟩
  --> ⊢ 0 ≤ (R p).ofLp 0
  · rw [r]; split_ifs with e; /-> e : 0 ≠ 2 ∧ p.ofLp 0 < 0  ⊢ 0 ≤ -1 * p.ofLp 0 -/ exacts [by linarith, by simpa using e]
  --> ⊢ 0 ≤ (R p).ofLp 1
  · rw [r]; split_ifs with e; /-> e : 1 ≠ 2 ∧ p.ofLp 1 < 0  ⊢ 0 ≤ -1 * p.ofLp 1 -/ exacts [by linarith, by simpa using e]
  --> a : ℕ;  l : a < 3  ⊢ 0 < dd (R p) (pt (NU a))
  · obtain ⟨c, b | b⟩ := N <;> interval_cases a <;> simp only [d2, c, b] <;> exact hp _ (by norm_num)
  --> ⊢ ∫ (x : X), En (R p) (ψ ∘ ⇑T) x = ∫ (x : X), En p ψ x
  rw [← I (En p ψ)]; congr 1; ext x
  --> x : X  ⊢ En (R p) (ψ ∘ ⇑T) x = En p ψ (T x)
  have D (i k) : DN i k (ψ ∘ T) x * DN i k (ψ ∘ T) x = DN i k ψ (T x) * DN i k ψ (T x) := by
    have : T (Pi.single i (ek k)) = (if k ≠ 2 ∧ p k < 0 then -1 else 1 : ℝ) • Pi.single i (ek k) := by
      ext j l; rw [t, r, Pi.smul_apply, PiLp.smul_apply]; /-> j : Fin 19;  l : Fin 3  ⊢ (if l ≠ 2 ∧ p.ofLp l < 0 then -1 else 1) * (Pi.single i (ek k) j).ofLp l = … • (Pi.single i (ek k) j).ofLp l -/ by_cases a : j = i <;> by_cases b : l = k <;> simp [a, b, ek]
    rw [DN, T.comp_right_fderiv, ContinuousLinearMap.comp_apply, ContinuousLinearEquiv.coe_coe, this, map_smul, DN]; /-> ⊢ (if k ≠ 2 ∧ p.ofLp k < 0 then -1 else 1) • (fderiv ℝ ψ (T x)) (Pi.single i (ek k)) * (if k ≠ 2 ∧ p.ofLp k < 0 then -1 else 1) • (fderiv ℝ ψ (T x)) (Pi.single i (ek k)) = (fderiv ℝ ψ (T x)) (Pi.single i (ek k)) * (fderiv ℝ ψ (T x)) (Pi.single i (ek k)) -/ split_ifs <;> simp
  simp only [En, Kin, D, Vp, t, d1, V, d2 _ p, Function.comp_apply]
end
def rho (c : ℕ) (y : Space) : ℝ := ∑ l ∈ range 12, RQ l * gs c l (dd y (pt (NU (l/4))))
lemma ons (F : Facts) (p) (x : X) : 0 ≤ 1/2 * S2 (fun i j => gs 12 12 (dd (x i) (x j))) - ∑ i, gs 13 12 (dd (x i) p) - ∑ i, rho 12 (x i) + rho 13 p + Eons := by
  have r (c y) : rho c y = ∑ k ∈ range (GN 12), GC c k * ∑ l ∈ range 12, RQ l * nd (GW 12 k + exp (RL l)) (dd y (pt (NU (l/4)))) := by
    simp only [mul_sum]; rw [sum_comm]; refine rcongr fun l h => ?_
    --> l : ℕ;  h : l < 12
    --> ⊢ RQ l * gs c l (dd y (pt (NU (l / 4)))) = ∑ x ∈ range (GN 12), GC c x * (RQ l * nd (GW 12 x + rexp (RL l)) (dd y (pt (NU (l / 4)))))
    simp only [gs, GN, GW, if_pos h, lt_irrefl, if_false, mul_sum]; /-> ⊢ ∑ i ∈ range (GN0 12), RQ l * (GC c i * nd (rexp («GL» 12 i) + rexp (RL l)) (dd y (pt (NU (l / 4))))) = ∑ x ∈ range (GN0 12), GC c x * (RQ l * nd (rexp («GL» 12 x) + rexp (RL l)) (dd y (pt (NU (l / 4))))) -/ sring
  simp only [r, gs, S2, sum_comm (t := range (GN 12)) (γ := Fin 19), ← mul_sum, Eons, ← dd_pt]
  rw [mul_sum, sum_div, ← sum_sub_distrib, ← sum_sub_distrib, ← sum_add_distrib, ← sum_add_distrib]
  refine sum_nonneg fun k m => ?_
  --> k : ℕ;  m : k ∈ range (GN 12)  ⊢ (long)
  have w := F.wpos k (mem_range.1 m)
  --> w : 0 < GC 12 k  ⊢ (long)
  obtain ⟨u, h, e⟩ : ∃ u, 0 < u ∧ GW 12 k = u+u := ⟨_, half_pos (GW_pos 12 k), by ring⟩
  obtain ⟨c, f⟩ : ∃ c, GC 13 k = c * GC 12 k := ⟨_, (div_mul_cancel₀ _ w.ne').symm⟩
  have g (l) := add_pos h (exp_pos (RL l))
  --> g : ∀ (l : ℕ), 0 < u + rexp (RL l)  ⊢ (long)
  let B (y) := ∑ l ∈ range 12, RQ l * G (u + exp (RL l)) (pt (NU (l/4))) y
  have CB (q) : HI volume (fun y => G u q y * B y) (∑ l ∈ range 12, RQ l * nd (u+u+exp (RL l)) (dd q (pt (NU (l/4))))) :=
    (HI.sum (range 12) fun l => (G_ov h (g l) q (pt (NU (l/4)))).cm (RQ l)).to (fun y => by rw [mul_sum]; sring) (by simp only [add_assoc])
  have BB : HI volume (fun y => B y * B y) (∑ i ∈ range 12, ∑ j ∈ range 12, RQ i * nd (u+u+exp (RL i)+exp (RL j)) (dd (pt (NU (i/4))) (pt (NU (j/4)))) * RQ j) :=
    (HI.sum (range 12) fun i => HI.sum (range 12) fun j => (G_ov (g i) (g j) (pt (NU (i/4))) (pt (NU (j/4)))).cm (RQ i * RQ j)).to (fun y => by rw [sum_mul_sum]; sring) (by scong; /-> x✝² : x✝³ ∈ range 12;  x✝ : x✝¹ ∈ range 12  ⊢ RQ x✝³ * nd (u + u + rexp (RL x✝³) + rexp (RL x✝¹)) (dd (pt (NU (x✝³ / 4))) (pt (NU (x✝¹ / 4)))) * RQ x✝¹ = RQ x✝³ * RQ x✝¹ * nd (u + rexp (RL x✝³) + (u + rexp (RL x✝¹))) (dd (pt (NU (x✝³ / 4))) (pt (NU (x✝¹ / 4)))) -/ ring_nf)
  have := ((((((HI.sum univ fun i => HI.sum univ fun j => G_ov h h (x i) (x j)).add BB).add ((G_ov h h p p).cm (c^2))).sub ((HI.sum univ fun i => CB (x i)).cm 2)).sub
    ((HI.sum univ fun i => G_ov h h (x i) p).cm (2*c))).add ((CB p).cm (2*c))).pos fun y => by
      --> y : Space
      --> ⊢ 0 ≤ ∑ i, ∑ i_1, G u (x i) y * G u (x i_1) y + B y * B y + c ^ 2 * (G u p y * G u p y) - 2 * ∑ i, G u (x i) y * B y - 2 * c * ∑ i, G u (x i) y * G u p y + 2 * c * (G u p y * B y)
      simp only [← mul_sum, ← sum_mul]; /-> ⊢ 0 ≤ (∑ i, G u (x i) y) * ∑ i, G u (x i) y + B y * B y + c ^ 2 * (G u p y * G u p y) - 2 * ((∑ i, G u (x i) y) * B y) - 2 * c * ((∑ i, G u (x i) y) * G u p y) + 2 * c * (G u p y * B y) -/ linarith [sq_nonneg (∑ i, G u (x i) y - B y - c * G u p y)]
  --> this : 0 ≤ ∑ i, ∑ i_1, nd (u + u) (dd (x i) (x i_1)) + ∑ i ∈ range 12, ∑ j ∈ range 12, RQ i * nd (u + u + rexp (RL i) + rexp (RL j)) (dd (pt (NU (i / 4))) (pt (NU (j / 4)))) * RQ j + c ^ 2 * nd (u + u) (dd p p) - 2 * ∑ i, ∑ l ∈ range 12, RQ l * nd (u + u + rexp (RL l)) (dd (x i) (pt (NU (l / 4)))) - 2 * c * ∑ i, nd (u + u) (dd (x i) p) + 2 * c * ∑ l ∈ range 12, RQ l * nd (u + u + rexp (RL l)) (dd p (pt (NU (l / 4))))
  --> ⊢ (long)
  simp only [e, f, sum_erase_eq_sub (mem_univ _), dd_self, sum_sub_distrib, sum_const, card_univ, Fintype.card_fin, nsmul_eq_mul, Nat.cast_ofNat] at this ⊢
  --> this : 0 ≤ … + c ^ 2 * nd (u + u) 0 - … - … + …  ⊢ (long)
  rw [show (c * GC 12 k)^2 / GC 12 k = c^2 * GC 12 k by field_simp]
  linarith [mul_nonneg w.le this]
lemma rho_eq (c y) : rho c y = ∑ a ∈ range 3, ∑ l ∈ range 4, RQ (a*4+l) * gs c (a*4+l) (dd y (pt (NU a))) :=
  (sum_dm _ 3 4).trans (rcongr fun a _ => rcongr fun l _ => by rw [show (a*4+l)/4 = a by omega])
end LiO
end

/-! ## Cou -/
noncomputable section
open MeasureTheory Finset Real Filter Topology Numerics
set_option maxHeartbeats 400000
namespace LiO
lemma cou_eq {t : ℝ} (h : 0 < t) (s) : cou t s = 2/√π * (boys 0 (s/t)/√t) := by
  rw [cou]; split_ifs with l
  --> l : s < 1e-9  ⊢ 2 / √(π * t) * boys 0 (s / t) = 2 / √π * (boys 0 (s / t) / √t)
  · rw [sqrt_mul pi_pos.le]; /-> ⊢ 2 / (√π * √t) * boys 0 (s / t) = 2 / √π * (boys 0 (s / t) / √t) -/ ring
  --> l : ¬s < 1e-9  ⊢ erf √(s / t) / √s = 2 / √π * (boys 0 (s / t) / √t)
  · have p : 0 < s := by linarith
    have := intervalIntegral.mul_integral_comp_mul_left (f := fun t => exp (-t^2)) (a := 0) (b := 1) (c := √(s/t))
    --> this : √(s / t) * ∫ (x : ℝ) in 0..1, rexp (-(√(s / t) * x) ^ 2) = ∫ (x : ℝ) in √(s / t) * 0..√(s / t) * 1, rexp (-x ^ 2)
    simp only [mul_zero, mul_one, mul_pow, sq_sqrt (div_pos p h).le] at this
    --> this : √(s / t) * ∫ (x : ℝ) in 0..1, rexp (-(s / t * x ^ 2)) = ∫ (x : ℝ) in 0..√(s / t), rexp (-x ^ 2)
    rw [erf, ← this, sqrt_div p.le]; simp only [boys, mul_zero, pow_zero, one_mul, neg_mul]; /-> ⊢ 2 / √π * (√s / √t * ∫ (x : ℝ) in 0..1, rexp (-(s / t * x ^ 2))) / √s = 2 / √π * ((∫ (t_1 : ℝ) in 0..1, rexp (-(s / t * t_1 ^ 2))) / √t) -/ field_simp
lemma tonelli {Y Z : Type} [MeasurableSpace Y] [MeasurableSpace Z] {μ : Measure Y} {ν : Measure Z} [SFinite μ] [SFinite ν] (f : Y × Z → ℝ) {g v} (m : Measurable f) (p : ∀ z, 0 ≤ f z)
    (b : HI μ g v) (a : ∀ᵐ y ∂μ, HI ν (fun z => f (y,z)) (g y)) : HI (μ.prod ν) f v := by
  have i := (integrable_prod_iff m.aestronglyMeasurable).2 ⟨a.mono fun _ h => h.1, b.1.congr (a.mono fun y h => by simp only [norm_of_nonneg (p _)]; /-> y : Y;  h : HI ν (fun z => f (y, z)) (g y)  ⊢ g y = ∫ (y_1 : Z), f (y, y_1) ∂ν -/ exact h.2.symm)⟩
  --> i : Integrable f (μ.prod ν)
  exact ⟨i, by rw [integral_prod _ i, ← b.2]; /-> ⊢ ∫ (x : Y), ∫ (y : Z), f (x, y) ∂ν ∂μ = ∫ (x : Y), g x ∂μ -/ exact integral_congr_ae (a.mono fun _ h => h.2)⟩
lemma cou1 {t : ℝ} (h : 0 < t) (A B) : HI volume (fun x => G t A x * (1/√(dd x B))) (cou t (dd A B)) := by
  have P (y) := (Continuous.integral_hasStrictDerivAt (f := fun v : ℝ => exp (-(dd A B/t) * v^2)) (by fun_prop) 0 y).hasDerivAt
  --> P : ∀ (y : ℝ), HasDerivAt (fun u => ∫ (x : ℝ) in 0..u, rexp (-(dd A B / t) * x ^ 2)) (rexp (-(dd A B / t) * y ^ 2)) y
  have D (u) (_ : u ∈ Set.Ici (0:ℝ)) : HasDerivAt (fun u => (∫ v in 0..sin (arctan (√t * u)), exp (-(dd A B/t) * v^2))/√t) (exp (-dd A B * u^2/(1+t*u^2))/√(1+t*u^2)^3) u :=
    (((P _).comp u ((hasDerivAt_id' u).const_mul √t).arctan.sin).div_const √t).congr_deriv (by
      --> u : ℝ;  x✝ : u ∈ Set.Ici 0
      --> ⊢ rexp (-(dd A B / t) * sin (arctan (√t * u)) ^ 2) * (cos (arctan (√t * u)) * (1 / (1 + (√t * u) ^ 2) * (√t * 1))) / √t = rexp (-dd A B * u ^ 2 / (1 + t * u ^ 2)) / √(1 + t * u ^ 2) ^ 3
      have e : 0 ≤ 1+t*u^2 := by positivity
      rw [sin_sq_arctan, cos_arctan, mul_pow, sq_sqrt h.le, pow_succ _ 2, sq_sqrt e]; /-> ⊢ rexp (-(dd A B / t) * (t * u ^ 2 / (1 + t * u ^ 2))) * (1 / √(1 + t * u ^ 2) * (1 / (1 + t * u ^ 2) * (√t * 1))) / √t = … / ((1 + t * u ^ 2) * √(1 + t * u ^ 2)) -/ field_simp)
  have L := ((P _).continuousAt.tendsto.comp ((continuous_sin.tendsto _).comp ((tendsto_arctan_atTop.mono_right nhdsWithin_le_nhds).comp (tendsto_id.const_mul_atTop (sqrt_pos.2 h))))).div_const √t
  --> L : Tendsto (fun a => ((fun u => ∫ (x : ℝ) in 0..u, rexp (-(dd A B / t) * x ^ 2)) ∘ sin ∘ arctan ∘ fun x => √t * id x) a / √t) atTop (𝓝 ((∫ (x : ℝ) in 0..sin (π / 2), rexp (-(dd A B / t) * x ^ 2)) / √t))
  refine ((tonelli (μ := volume.restrict (Set.Ioi (0:ℝ))) (ν := volume) (fun z => G t A z.2 * exp (-dd z.2 B * z.1^2)) (by unfold G nd dd; fun_prop) (fun z => mul_nonneg (nd_nn _ _) (exp_nonneg _))
    ⟨integrableOn_Ioi_deriv_of_nonneg' D (by intros; positivity) L, integral_Ioi_of_hasDerivAt_of_nonneg' D (by intros; positivity) L⟩
    (ae_restrict_of_forall_mem measurableSet_Ioi fun u (p : 0 < u) => ?_)).snd.cm (2/√π)).to (fun x => ?_) (by simp [cou_eq h, boys])
  --> u : ℝ;  p : 0 < u
  --> ⊢ HI volume (fun z => G t A (u, z).2 * rexp (-dd (u, z).2 B * (u, z).1 ^ 2)) (rexp (-dd A B * u ^ 2 / (1 + t * u ^ 2)) / √(1 + t * u ^ 2) ^ 3)
  · have w : 0 < 1/u^2 := by positivity
    have := nd_pos w 0
    --> this : 0 < nd (1 / u ^ 2) 0
    refine ((G_ov h w A B).cm (nd (1/u^2) 0)⁻¹).to (fun x => by rw [G.eq_1 _ B, nd_eq _ (dd _ _)]; field_simp) ?_
    --> ⊢ … / √(1 + t * u ^ 2) ^ 3 = (nd (1 / u ^ 2) 0)⁻¹ * nd (t + 1 / u ^ 2) (dd A B)
    rw [nd, nd, show π * (t+1/u^2) = π * (1/u^2) * (1+t*u^2) by field_simp; ring, sqrt_mul (mul_pos pi_pos w).le, show t+1/u^2 = (1+t*u^2)/u^2 by field_simp; ring, neg_zero, zero_div, exp_zero]; /-> ⊢ … = (1 / √(π * (1 / u ^ 2)) ^ 3)⁻¹ * (rexp (-dd A B / ((1 + t * u ^ 2) / u ^ 2)) / (√(π * (1 / u ^ 2)) * √(1 + t * u ^ 2)) ^ 3) -/ field_simp
  --> x : Space
  --> ⊢ G t A x * (1 / √(dd x B)) = 2 / √π * ∫ (x_1 : ℝ) in Set.Ioi 0, G t A (x_1, x).2 * rexp (-dd (x_1, x).2 B * (x_1, x).1 ^ 2)
  · simp only [integral_const_mul, integral_gaussian_Ioi, sqrt_div pi_pos.le]; /-> ⊢ G t A x * (1 / √(dd x B)) = 2 / √π * (G t A x * (√π / √(dd x B) / 2)) -/ field_simp
lemma cou2 {t u : ℝ} (h : 0 < t) (i : 0 < u) (A B) : HI (volume.prod volume) (fun z => G t A z.1 * G u B z.2 * (1/√(dd z.1 z.2))) (cou (t+u) (dd A B)) := by
  refine ((tonelli (fun z => G t (A-z.1) z.2 * G u B z.2 * (1/√(dd z.1 0))) (by unfold G nd dd; fun_prop) (fun z => by unfold G nd; positivity) (cou1 (add_pos h i) (A-B) 0)
    (.of_forall fun w => ((G_ov h i (A-w) B).cm (1/√(dd w 0))).to (fun _ => mul_comm _ _) ?_)).comp (measurePreserving_sub_prod volume volume)).to (fun z => ?_) ?_
  --> w : Space  ⊢ G (t + u) (A - B) w * (1 / √(dd w 0)) = 1 / √(dd w 0) * nd (t + u) (dd (A - w) B)
  all_goals simp only [G, dd, PiLp.sub_apply, PiLp.zero_apply, Fin.sum_univ_three]; ring_nf
lemma hiN {n} {g : Fin n → Space → ℝ} {b : Fin n → ℝ} (h : ∀ r, HI volume (g r) (b r)) : HI volume (fun x : Fin n → Space => ∏ r, g r (x r)) (∏ r, b r) :=
  ⟨Integrable.fintype_prod fun k => (h k).1, (integral_fintype_prod_volume_eq_prod g).trans (prod_congr rfl fun k _ => (h k).2)⟩
lemma prod_er {n} (p : Fin (n+1)) (f : Fin (n+1) → ℝ) : ∏ r ∈ univ.erase p, f r = ∏ r, f (p.succAbove r) := by
  rw [Fin.univ_succAbove n p, erase_cons, Finset.prod_map]; rfl
lemma hi1 {g : Fin 19 → Space → ℝ} {b : Fin 19 → ℝ} (h : ∀ r, HI volume (g r) (b r)) (p) {f a} (k : HI volume f a) :
    HI volume (fun x : X => f (x p) * ∏ r ∈ univ.erase p, g r (x r)) (a * ∏ r ∈ univ.erase p, b r) := by
  simp only [prod_er]; /-> ⊢ HI volume (fun x => f (x p) * ∏ r, g (p.succAbove r) (x (p.succAbove r))) (a * ∏ r, b (p.succAbove r)) -/ exact (k.prod (hiN fun r => h (p.succAbove r))).comp (volume_preserving_piFinSuccAbove (fun _ : Fin 19 => Space) p)
lemma hi2 {g : Fin 19 → Space → ℝ} {b : Fin 19 → ℝ} (h : ∀ r, HI volume (g r) (b r)) {p q} (n : q ≠ p) {f a} (k : HI (volume.prod volume) f a) :
    HI volume (fun x : X => f (x p, x q) * ∏ r ∈ (univ.erase p).erase q, g r (x r)) (a * ∏ r ∈ (univ.erase p).erase q, b r) := by
  obtain ⟨q, rfl⟩ := Fin.exists_succAbove_eq n
  --> q : Fin 18;  n : p.succAbove q ≠ p
  --> ⊢ HI volume (fun x => f (x p, x (p.succAbove q)) * ∏ r ∈ (univ.erase p).erase (p.succAbove q), g r (x r)) (a * ∏ r ∈ (univ.erase p).erase (p.succAbove q), b r)
  have e (f : Fin 19 → ℝ) : ∏ r ∈ (univ.erase p).erase (p.succAbove q), f r = ∏ r, f (p.succAbove (q.succAbove r)) := by
    rw [Fin.univ_succAbove 18 p, erase_cons, ← Fin.coe_succAboveEmb, ← map_erase, Finset.prod_map, prod_er]
  simp only [e]
  --> ⊢ HI volume (fun x => f (x p, x (p.succAbove q)) * ∏ r, g (p.succAbove (q.succAbove r)) (x (p.succAbove (q.succAbove r)))) (a * ∏ r, b (p.succAbove (q.succAbove r)))
  exact (((k.prod (hiN fun r => h (p.succAbove (q.succAbove r)))).comp (measurePreserving_prodAssoc _ _ _).symm).comp
    ((MeasurePreserving.id volume).prod (volume_preserving_piFinSuccAbove (fun _ : Fin 18 => Space) q))).comp (volume_preserving_piFinSuccAbove (fun _ : Fin 19 => Space) p)
abbrev Pe := Equiv.Perm (Fin 19)
lemma pe1 {σ τ : Pe} (p) (h : ∀ r, r ≠ p → σ r = τ r) : τ = σ := Equiv.ext fun r => by
  --> ⊢ τ r = σ r
  obtain ⟨s, e⟩ := τ.surjective (σ p)
  --> s : Fin 19;  e : τ s = σ p
  obtain rfl : s = p := by_contra fun n => n (σ.injective ((h s n).trans e))
  obtain rfl | n := eq_or_ne r s
  --> h : ∀ (r_1 : Fin 19), r_1 ≠ r → σ r_1 = τ r_1;  e : τ r = σ r
  exacts [e, (h r n).symm]
lemma pe2 {σ τ : Pe} {p q} (h : ∀ r, r ≠ q → r ≠ p → σ r = τ r) : τ = σ ∨ τ = σ * Equiv.swap p q := by
  obtain ⟨s, e⟩ := τ.surjective (σ q)
  --> s : Fin 19;  e : τ s = σ q
  by_cases a : s = q
  --> a : s = q
  · exact .inl (pe1 p fun r n => by obtain rfl | m := eq_or_ne r q; /-> r : Fin 19;  n : r ≠ p;  h : ∀ (r_1 : Fin 19), r_1 ≠ r → r_1 ≠ p → σ r_1 = τ r_1;  e : τ s = σ r;  a : s = r  ⊢ σ r = τ r -/ exacts [by rw [← e, a], h r m n])
  --> a : ¬s = q
  obtain rfl : s = p := by_contra fun n => a (σ.injective ((h s a n).trans e))
  --> ⊢ τ = σ ∨ τ = σ * Equiv.swap s q
  exact .inr (pe1 q fun r n => by obtain rfl | m := eq_or_ne r s; /-> r : Fin 19;  n : r ≠ q;  e : τ r = σ q;  a : ¬r = q;  h : ∀ (r_1 : Fin 19), r_1 ≠ q → r_1 ≠ r → σ r_1 = τ r_1  ⊢ (σ * Equiv.swap r q) r = τ r -/ exacts [by simp [e], by simp [Equiv.swap_apply_of_ne_of_ne m n, h r n m]])
structure Sla (S : Finset Pe) (ε : Pe → ℝ) (φ : Fin 19 → Space → ℝ) : Prop where
  mem : ∀ σ, σ ∈ S ↔ ∀ i, (σ i).val/10 = i.val/10
  sq : ∀ σ, ε σ * ε σ = 1
  sw : ∀ σ p q, p ≠ q → ε (σ * Equiv.swap p q) = -ε σ
  n : ∀ i, Nice (φ i)
  o : ∀ i j, i.val/10 = j.val/10 → ip (φ i) (φ j) = if i = j then 1 else 0
def slat (S : Finset Pe) (ε : Pe → ℝ) (φ : Fin 19 → Space → ℝ) (x : X) : ℝ := ∑ σ ∈ S, ε σ * ∏ r, φ (σ r) (x r)
variable {S ε φ} (h : Sla S ε φ)
include h
lemma Sla.pr {σ τ} (a : σ ∈ S) (b : τ ∈ S) (s : Finset _) : ∏ r ∈ s, ip (φ (σ r)) (φ (τ r)) = if ∀ r ∈ s, σ r = τ r then 1 else 0 := by
  rw [prod_congr rfl fun r _ => h.o _ _ (by rw [(h.mem _).1 a, (h.mem _).1 b]), prod_boole]; /-> ⊢ (if ∀ i ∈ s, σ i = τ i then 1 else 0) = if ∀ r ∈ s, σ r = τ r then 1 else 0 -/ split_ifs <;> rfl
lemma Sla.ms {σ} (a : σ ∈ S) (p q) : σ * Equiv.swap p q ∈ S ↔ p.val/10 = q.val/10 := by
  simp only [h.mem, Equiv.Perm.mul_apply, (h.mem _).1 a]
  --> ⊢ (∀ (i : Fin 19), ↑((Equiv.swap p q) i) / 10 = ↑i / 10) ↔ ↑p / 10 = ↑q / 10
  exact ⟨fun k => by simpa using k q, fun k i => by rw [Equiv.swap_apply_def]; /-> k : ↑p / 10 = ↑q / 10;  i : Fin 19  ⊢ ↑(if i = p then q else if i = q then p else i) / 10 = ↑i / 10 -/ split_ifs <;> omega⟩
lemma Sla.pauli : Pauli 10 (slat S ε φ) := fun i j n e x => by
  --> ⊢ slat S ε φ (x ∘ ⇑(Equiv.swap i j)) = -slat S ε φ x
  have m (σ) (a : σ ∈ S) := (h.ms a i j).2 (by omega)
  --> m : ∀ σ ∈ S, σ * Equiv.swap i j ∈ S
  rw [slat, slat, ← sum_neg_distrib]
  --> ⊢ ∑ σ ∈ S, ε σ * ∏ r, φ (σ r) ((x ∘ ⇑(Equiv.swap i j)) r) = ∑ x_1 ∈ S, -(ε x_1 * ∏ r, φ (x_1 r) (x r))
  refine sum_nbij' (· * Equiv.swap i j) (· * Equiv.swap i j) m m (by simp) (by simp) fun σ _ => ?_
  --> σ : Pe;  x✝ : σ ∈ S  ⊢ … = -(ε (σ * Equiv.swap i j) * ∏ r, φ ((σ * Equiv.swap i j) r) (x r))
  rw [h.sw _ _ _ n, neg_mul, neg_neg, ← Equiv.prod_comp (Equiv.swap i j)]; /-> ⊢ ε σ * ∏ i_1, φ (σ ((Equiv.swap i j) i_1)) ((x ∘ ⇑(Equiv.swap i j)) ((Equiv.swap i j) i_1)) = ε σ * … -/ simp only [Function.comp, Equiv.swap_apply_self, Equiv.Perm.mul_apply]
lemma Sla.one (p) {W : Space → ℝ} {u : Fin 19 → Space → ℝ} {M : Fin 19 → Fin 19 → ℝ} (k : ∀ i j, HI volume (fun y => W y * (u i y * u j y)) (M i j)) :
    HI volume (fun x : X => W (x p) * (∑ σ ∈ S, ε σ * (u (σ p) (x p) * ∏ r ∈ univ.erase p, φ (σ r) (x r)))^2) (∑ σ ∈ S, M (σ p) (σ p)) := by
  refine (HI.sum S fun σ => HI.sum S fun τ => (hi1 (fun r => (h.n (σ r)).d.ip (h.n (τ r)).d) p (k (σ p) (τ p))).cm (ε σ * ε τ)).to (fun x => ?_) (sum_congr rfl fun σ a => ?_)
  --> x : X
  --> ⊢ … = ∑ i ∈ S, ∑ i_1 ∈ S, ε i * ε i_1 * (W (x p) * (u (i p) (x p) * u (i_1 p) (x p)) * ∏ r ∈ univ.erase p, φ (i r) (x r) * φ (i_1 r) (x r))
  · rw [pow_two, sum_mul_sum]; simp only [mul_sum, prod_mul_distrib]; /-> ⊢ ∑ x_1 ∈ S, ∑ i ∈ S, W (x p) * (ε x_1 * (u (x_1 p) (x p) * ∏ r ∈ univ.erase p, φ (x_1 r) (x r)) * (ε i * (u (i p) (x p) * ∏ r ∈ univ.erase p, φ (i r) (x r)))) = ∑ x_1 ∈ S, ∑ x_2 ∈ S, ε x_1 * ε x_2 * (W (x p) * (u (x_1 p) (x p) * u (x_2 p) (x p)) * ((∏ x_3 ∈ univ.erase p, φ (x_1 x_3) (x x_3)) * ∏ x_3 ∈ univ.erase p, φ (x_2 x_3) (x x_3))) -/ sring
  --> σ : Pe;  a : σ ∈ S
  --> ⊢ M (σ p) (σ p) = ∑ i ∈ S, ε σ * ε i * (M (σ p) (i p) * ∏ r ∈ univ.erase p, ip (φ (σ r)) (φ (i r)))
  · rw [sum_eq_single_of_mem σ a fun τ b n => by rw [h.pr a b, if_neg fun k => n (pe1 p fun r m => k r (by simpa)), mul_zero, mul_zero], h.pr a a, h.sq, if_pos fun _ _ => rfl]; /-> ⊢ M (σ p) (σ p) = 1 * (M (σ p) (σ p) * 1) -/ ring
lemma Sla.one' (p) {W : Space → ℝ} {M : Fin 19 → Fin 19 → ℝ} (k : ∀ i j, HI volume (fun y => W y * (φ i y * φ j y)) (M i j)) :
    HI volume (fun x : X => W (x p) * slat S ε φ x^2) (∑ σ ∈ S, M (σ p) (σ p)) := (h.one p k).fn fun x => by simp only [slat, ← mul_prod_erase univ _ (mem_univ p)]
lemma Sla.two {p q} (n : q ≠ p) {W : Space × Space → ℝ} {M : Fin 19 → Fin 19 → Fin 19 → Fin 19 → ℝ} (k : ∀ i j k l, HI (volume.prod volume) (fun z => W z * (φ k z.2 * φ l z.2) * (φ i z.1 * φ j z.1)) (M i j k l)) :
    HI volume (fun x : X => W (x p, x q) * slat S ε φ x^2) (∑ σ ∈ S, (M (σ p) (σ p) (σ q) (σ q) - if (σ p).val/10 = (σ q).val/10 then M (σ p) (σ q) (σ q) (σ p) else 0)) := by
  refine (HI.sum S fun σ => HI.sum S fun τ => (hi2 (fun r => (h.n (σ r)).d.ip (h.n (τ r)).d) n (k (σ p) (τ p) (σ q) (τ q))).cm (ε σ * ε τ)).to (fun x => ?_) (sum_congr rfl fun σ a => ?_)
  --> x : X
  --> ⊢ W (x p, x q) * slat S ε φ x ^ 2 = ∑ i ∈ S, ∑ i_1 ∈ S, ε i * ε i_1 * (W (x p, x q) * (φ (i q) (x p, x q).2 * φ (i_1 q) (x p, x q).2) * (φ (i p) (x p, x q).1 * φ (i_1 p) (x p, x q).1) * ∏ r ∈ (univ.erase p).erase q, φ (i r) (x r) * φ (i_1 r) (x r))
  · rw [pow_two, slat, sum_mul_sum]; simp only [mul_sum, prod_mul_distrib, ← mul_prod_erase univ _ (mem_univ p), ← mul_prod_erase (univ.erase p) _ (mem_erase.2 ⟨n, mem_univ q⟩)]; sring
  --> σ : Pe;  a : σ ∈ S
  --> ⊢ … = ∑ i ∈ S, ε σ * ε i * (M (σ p) (i p) (σ q) (i q) * ∏ r ∈ (univ.erase p).erase q, ip (φ (σ r)) (φ (i r)))
  · have d : σ * Equiv.swap p q ≠ σ := by simpa using n.symm
    have z (τ) (b : τ ∈ S.erase σ) (m : τ ≠ σ * Equiv.swap p q) : ε σ * ε τ * (M (σ p) (τ p) (σ q) (τ q) * ∏ r ∈ (univ.erase p).erase q, ip (φ (σ r)) (φ (τ r))) = 0 := by
      rw [h.pr a (mem_erase.1 b).2, if_neg fun k => (pe2 fun r a b => k r (by simp [a, b])).elim (mem_erase.1 b).1 m, mul_zero, mul_zero]
    rw [← add_sum_erase _ _ a, h.pr a a, h.sq, if_pos (c := ∀ r ∈ _, _) fun _ _ => rfl, (h.mem _).1 a, (h.mem _).1 a]
    --> ⊢ (M (σ p) (σ p) (σ q) (σ q) - if ↑p / 10 = ↑q / 10 then M (σ p) (σ q) (σ q) (σ p) else 0) = 1 * (M (σ p) (σ p) (σ q) (σ q) * 1) + ∑ x ∈ S.erase σ, ε σ * ε x * (M (σ p) (x p) (σ q) (x q) * ∏ r ∈ (univ.erase p).erase q, ip (φ (σ r)) (φ (x r)))
    split_ifs with e <;> rw [← h.ms a] at e
    --> e : σ * Equiv.swap p q ∈ S  ⊢ M (σ p) (σ p) (σ q) (σ q) - M (σ p) (σ q) (σ q) (σ p) = …
    · rw [sum_eq_single_of_mem _ (mem_erase.2 ⟨d, e⟩) z, h.pr a e, if_pos fun r m => by rw [mem_erase, mem_erase] at m; simp [Equiv.swap_apply_of_ne_of_ne m.2.1 m.1], h.sw _ _ _ n.symm]
      --> ⊢ … = 1 * (M (σ p) (σ p) (σ q) (σ q) * 1) + ε σ * -ε σ * (M (σ p) ((σ * Equiv.swap p q) p) (σ q) ((σ * Equiv.swap p q) q) * 1)
      simp [h.sq, sub_eq_add_neg]
    --> e : σ * Equiv.swap p q ∉ S  ⊢ M (σ p) (σ p) (σ q) (σ q) - 0 = …
    · rw [sum_eq_zero fun τ b => z τ b fun k => e (k ▸ (mem_erase.1 b).2)]; /-> ⊢ M (σ p) (σ p) (σ q) (σ q) - 0 = 1 * (M (σ p) (σ p) (σ q) (σ q) * 1) + 0 -/ ring
lemma Sla.dn (d : Differentiable ℝ (slat S ε φ)) (p k x) : DN p k (slat S ε φ) x = ∑ σ ∈ S, ε σ * (pd k (φ (σ p)) (x p) * ∏ r ∈ univ.erase p, φ (σ r) (x r)) := by
  have a := congrFun ((sl_hg d p x).pd k) (x p)
  --> a : pd k (sl p (slat S ε φ) x) (x p) = sl p (DN p k (slat S ε φ)) x (x p)
  rw [sl, Function.update_eq_self] at a
  --> a : pd k (sl p (slat S ε φ) x) (x p) = DN p k (slat S ε φ) x
  rw [← a, show sl p (slat S ε φ) x = fun y => ∑ σ ∈ S, (ε σ * ∏ r ∈ univ.erase p, φ (σ r) (x r)) * φ (σ p) y from funext fun y => sum_congr rfl fun σ _ => by
    --> y : Space;  σ : Pe;  x✝ : σ ∈ S
    --> ⊢ ε σ * ∏ r, φ (σ r) (Function.update x p y r) = (ε σ * ∏ r ∈ univ.erase p, φ (σ r) (x r)) * φ (σ p) y
    rw [← mul_prod_erase univ _ (mem_univ p), prod_congr rfl fun r m => by rw [Function.update_of_ne (mem_erase.1 m).1], Function.update_self]; ring, (HG.sum S fun σ => (h.n (σ p)).g.cm _).pd]
  --> ⊢ (fun x_1 => ∑ i ∈ S, (ε i * ∏ r ∈ univ.erase p, φ (i r) (x r)) * pd k (φ (i p)) x_1) (x p) = …
  sring
end LiO
end

/-! ## One -/
noncomputable section
open MeasureTheory Finset Real Filter Topology Numerics
set_option maxHeartbeats 400000
namespace LiO
def UU : Space → ℝ := lc (3*nu) UC fun u => gg (oU+u)
lemma UU_dec : Dec UU := Dec.lc (fun _ => gg_dec _) _ _
def bx (t : ℕ) : Set Space := Box (fun k => BL t k) fun k => BH t k
def ind (t : ℕ) : Space → ℝ := Ind (fun k => BL t k) fun k => BH t k
lemma ind_src (t) : Src (ind t) := Ind_src _ _
lemma ind_ip (t f) : ip (ind t) f = ∫ x in bx t, f x := Ind_ip _ _ _
structure Bil (B : (Space → ℝ) → (Space → ℝ) → ℝ) : Prop where
  comm : ∀ f g, B f g = B g f
  lin : ∀ {f g h}, Src f → Src g → Src h → ∀ a b, B (fun x => a * f x + b * g x) h = a * B f h + b * B g h
section
variable {B : (Space → ℝ) → (Space → ℝ) → ℝ} {u v : ℕ → Space → ℝ} {g : Space → ℝ}
lemma Bil.l (b : Bil B) (h : ∀ i, Src (u i)) (s : Src g) (n c) : B (lc n c u) g = ∑ i ∈ range n, c i * B (u i) g := by
  induction n with
  --> ⊢ B (lc 0 c u) g = ∑ i ∈ range 0, c i * B (u i) g
  | zero => rw [lc_zero, b.lin (h 0) (h 0) s]; /-> ⊢ 0 * B (u 0) g + 0 * B (u 0) g = ∑ i ∈ range 0, c i * B (u i) g -/ simp
  --> ih : B (lc n c u) g = ∑ i ∈ range n, c i * B (u i) g
  --> ⊢ B (lc (n + 1) c u) g = ∑ i ∈ range (n + 1), c i * B (u i) g
  | succ n ih => rw [lc_succ, b.lin (Src.lc h _ _) (h n) s, ih, one_mul, sum_range_succ]
lemma Bil.r (b : Bil B) (h : ∀ i, Src (u i)) (s : Src g) (n c) : B g (lc n c u) = ∑ i ∈ range n, c i * B g (u i) := by simp only [b.comm g, b.l h s]
lemma Bil.lr (b : Bil B) (h : ∀ i, Src (u i)) (k : ∀ i, Src (v i)) (n m c d) : B (lc n c u) (lc m d v) = bf n m (fun i j => B (u i) (v j)) c d := by
  simp only [b.l h (Src.lc k _ _), b.r k (h _), bf, mul_sum]; /-> ⊢ ∑ x ∈ range n, ∑ i ∈ range m, c x * (d i * B (u x) (v i)) = ∑ x ∈ range n, ∑ x_1 ∈ range m, c x * B (u x) (v x_1) * d x_1 -/ sring
end
def G0 (f g : Space → ℝ) : ℝ := ∑ l ∈ range (GN 15+1), KC l * Bt (KT l) f g
lemma KT_nn (l) : 0 ≤ KT l := by unfold KT; split_ifs; /-> h✝ : l = 0  ⊢ 0 ≤ 0 -/ exacts [le_rfl, (GA_pos _ _).le]
lemma bilI : Bil ip := ⟨ip_comm, fun a b c x y => by simpa only [Bt_zero] using Bt_lin le_rfl a b c x y⟩
lemma bilG : Bil G0 := ⟨fun f g => by simp only [G0, Bt_comm], fun a b c x y => by simp only [G0, Bt_lin (KT_nn _) a b c, mul_sum, ← sum_add_distrib]; /-> ⊢ ∑ x_1 ∈ range (GN 15 + 1), KC x_1 * (x * Bt (KT x_1) f✝ h✝ + y * Bt (KT x_1) g✝ h✝) = ∑ x_1 ∈ range (GN 15 + 1), (x * (KC x_1 * Bt (KT x_1) f✝ h✝) + y * (KC x_1 * Bt (KT x_1) g✝ h✝)) -/ sring⟩
def hh (i : ℕ) : Space → ℝ := lc (FN i) (FC i) fun a => gg (FO i + a)
def ee (e : ℕ) : Space → ℝ := G (EW e) (pt (EX e))
def ds (i : ℕ) : Space → ℝ := lc (FM i) (FD i) fun j => ee (FI i j)
def ff (f : Space → ℝ) (i : ℕ) : ℝ := FT i * NN th0 ka0 (hh i) f + ip (ds i) f
lemma EW_pos (e) : 0 < EW e := by unfold EW; split_ifs; /-> h✝ : EU e = 0  ⊢ 0 < SG (EA e) -/ exacts [SG_pos _, PW_pos _ _]
lemma ee_src (e) : Src (ee e) := (G_dec (EW_pos e) _).src
lemma ds_src (i) : Src (ds i) := Src.lc (fun _ => ee_src _) _ _
lemma hh_nice (i) : Nice (hh i) := Nice.lc (fun _ => gg_nice _) _ _
lemma EFt_eq (e l) : EFt e l = EF e l := by
  have w (e) (h : EOk e = 1) : EW (ERp (ECl e)) = EW e := by
    rw [EOk] at h; split_ifs at h with c
    --> c : LA (EA (ERp (ECl e))) = LA (EA e) ∧ min (EU (ERp (ECl e))) 1 = min (EU e) 1 ∧ LA (oU + (EU (ERp (ECl e)) - 1)) = LA (oU + (EU e - 1))
    --> h : 1 = 1
    obtain ⟨p, q, r⟩ := c
    --> p : LA (EA (ERp (ECl e))) = LA (EA e);  q : min (EU (ERp (ECl e))) 1 = min (EU e) 1
    --> r : LA (oU + (EU (ERp (ECl e)) - 1)) = LA (oU + (EU e - 1))
    have q : EU (ERp (ECl e)) = 0 ↔ EU e = 0 := by omega
    simp only [EW, PW, SG, p, q, r]
  rw [EFt]; split_ifs with c
  swap; /-> c : ¬(EOk e = 1 ∧ EOk l = 1)  ⊢ EF e l = EF e l -/ rfl
  --> c : EOk e = 1 ∧ EOk l = 1  ⊢ EVt (ECl e) (ECl l) (-∑ k ∈ range 3, (EX e k - EX l k) ^ 2) = EF e l
  rw [EVt, EF, Gf]; refine rcongr fun k _ => ?_
  --> k : ℕ;  x✝ : k < GN 15 + 1
  --> ⊢ EZt (ECl e) (ECl l) k * rexp (… * EYt (ECl e) (ECl l) k) = KC k * nd (EW e + EW l + KT k) (∑ k ∈ range 3, (EX e k - EX l k) ^ 2)
  rw [EZt, EYt, w e c.1, w l c.2, nd, mul_one_div]; /-> ⊢ KC k / √(π * (EW e + EW l + KT k)) ^ 3 * rexp (… / (EW e + EW l + KT k)) = KC k * (rexp ((-∑ k ∈ range 3, (EX e k - EX l k) ^ 2) / (EW e + EW l + KT k)) / √(π * (EW e + EW l + KT k)) ^ 3) -/ exact div_mul_comm _ _ _ |>.trans (mul_comm _ _)
lemma EG_eq (F : Facts) (e l) : EG e l = EF e l := by
  rw [EG, EJ]; split_ifs with c
  swap; /-> c : ¬(e < nE ∧ l < nE ∧ EH e < 4 ∧ EQ (ER e) = EM (EH e) e ∧ EM (EH e) l ≤ EQ (ER e))  ⊢ EF e l = EF e l -/ rfl
  --> c : e < nE ∧ l < nE ∧ EH e < 4 ∧ EQ (ER e) = EM (EH e) e ∧ EM (EH e) l ≤ EQ (ER e)
  --> ⊢ ET (ER e) (EM (EH e) l) = EF e l
  obtain ⟨a, b, h, q, o⟩ := c
  --> a : e < nE;  b : l < nE;  h : EH e < 4;  q : EQ (ER e) = EM (EH e) e;  o : EM (EH e) l ≤ EQ (ER e)
  have s (l) (b : l < nE) : EW (EM (EH e) l) = EW l ∧ ∀ k < 3, EX (EM (EH e) l) k = SN (EH e) k * EX l k := by
    obtain ⟨p, q, r, s⟩ := F.gsym _ h l b
    --> p : LA (EA (EM (EH e) l)) = LA (EA l);  q : min (EU (EM (EH e) l)) 1 = min (EU l) 1
    --> r : LA (oU + (EU (EM (EH e) l) - 1)) = LA (oU + (EU l - 1))
    --> s : ∀ k < 3, SN (EH e) k * SN (EH e) k = 1 ∧ PO (EA (EM (EH e) l)) k = SN (EH e) k * PO (EA l) k ∧ (EU l = 0 ∨ PO (oU + (EU (EM (EH e) l) - 1)) k = SN (EH e) k * PO (oU + (EU l - 1)) k)
    have q : EU (EM (EH e) l) = 0 ↔ EU l = 0 := by omega
    refine ⟨by simp only [EW, PW, SG, p, q, r], fun k m => ?_⟩
    --> k : ℕ;  m : k < 3
    obtain ⟨_, t, u | u⟩ := s k m
    --> left✝ : SN (EH e) k * SN (EH e) k = 1;  t : PO (EA (EM (EH e) l)) k = SN (EH e) k * PO (EA l) k
    --> u : EU l = 0
    · rw [EX, EX, if_pos u, if_pos (q.2 u), PX, PX, t]; /-> ⊢ SN (EH e) k * PO (EA l) k / 1000 = SN (EH e) k * (PO (EA l) k / 1000) -/ ring
    --> left✝ : SN (EH e) k * SN (EH e) k = 1;  t : PO (EA (EM (EH e) l)) k = SN (EH e) k * PO (EA l) k
    --> u : PO (oU + (EU (EM (EH e) l) - 1)) k = SN (EH e) k * PO (oU + (EU l - 1)) k
    · simp only [EX, PC, PX, SG, p, q, r, t, u]; split_ifs <;> ring
  rw [ET, if_pos o, EFt_eq, q, EF, EF, (s e a).1, (s l b).1]; refine congrArg _ (rcongr fun k m => ?_)
  --> k : ℕ;  m : k < 3  ⊢ (EX (EM (EH e) e) k - EX (EM (EH e) l) k) ^ 2 = (EX e k - EX l k) ^ 2
  rw [(s e a).2 k m, (s l b).2 k m]; /-> ⊢ (SN (EH e) k * EX e k - SN (EH e) k * EX l k) ^ 2 = (EX e k - EX l k) ^ 2 -/ linear_combination (EX e k - EX l k)^2 * ((F.gsym _ h l b).2.2.2 k m).1
lemma G1_eq (F : Facts) (e i) : G0 (ds i) (ee e) = G1 e i := by
  have a (e l) (h : l ≤ e) : EG e l = G0 (ee e) (ee l) := by
    rw [EG_eq F, EF, Gf, G0]; refine rcongr fun k _ => ?_
    --> k : ℕ;  x✝ : k < GN 15 + 1
    --> ⊢ KC k * nd (EW e + EW l + KT k) (∑ k ∈ range 3, (EX e k - EX l k) ^ 2) = KC k * Bt (KT k) (ee e) (ee l)
    rw [ee, Bt_G (KT_nn k) (EW_pos e) _ (ee_src l), ip, ee, (G_ov (add_pos_of_pos_of_nonneg (EW_pos e) (KT_nn k)) (EW_pos l) _ _).2, dd_pt, add_right_comm]
  rw [ds, bilG.l (fun _ => ee_src _) (ee_src _), G1]; refine rcongr fun j _ => ?_
  --> j : ℕ;  x✝ : j < FM i
  --> ⊢ FD i j * G0 (ee (FI i j)) (ee e) = FD i j * EG (max (FI i j) e) (min (FI i j) e)
  obtain o | o := le_total e (FI i j)
  --> o : e ≤ FI i j
  · rw [max_eq_left o, min_eq_right o, a _ _ o]
  --> o : FI i j ≤ e
  · rw [max_eq_right o, min_eq_left o, a _ _ o, bilG.comm]
lemma G2_eq (a i) : ip (ds i) (gg a) = G2 a i := by
  rw [ds, bilI.l (fun _ => ee_src _) (gg_dec _).src, G2]; scong
  --> x✝ : x✝¹ ∈ range (FM i)  ⊢ FD i x✝¹ * ip (ee (FI i x✝¹)) (gg a) = FD i x✝¹ * EO a (FI i x✝¹)
  rw [ip, ee, gg, (G_ov (EW_pos _) (SG_pos _) _ _).2, dd_pt]; /-> ⊢ FD i x✝¹ * nd (EW (FI i x✝¹) + SG a) (∑ k ∈ range 3, (EX (FI i x✝¹) k - PX a k) ^ 2) = FD i x✝¹ * EO a (FI i x✝¹) -/ rfl
lemma G3_eq (b i) : FT i * NN th0 ka0 (hh i) (gg b) = G3 b i := by
  rw [hh, NN_lc (fun _ => gg_nice _) (gg_nice _)]; /-> ⊢ FT i * ∑ j ∈ range (FN i), FC i j * NN th0 ka0 (gg (FO i + j)) (gg b) = G3 b i -/ simp only [gg_NN, G3]
lemma GS_eq (F : Facts) (i j) : GS i j = FT j * (FT i * NN th0 ka0 (hh i) (hh j) + 2 * ip (ds i) (hh j)) + G0 (ds i) (ds j) := by
  rw [GS]; congr 1
  --> ⊢ FT j * ∑ b ∈ range (FN j), FC j b * (G3 (FO j + b) i + 2 * G2 (FO j + b) i) = …
  · rw [NN_comm, hh.eq_1 j, NN_lc (fun _ => gg_nice _) (hh_nice _), bilI.r (fun _ => (gg_dec _).src) (ds_src _)]; congr 1
    --> ⊢ … = FT i * ∑ j_1 ∈ range (FN j), FC j j_1 * NN th0 ka0 (gg (FO j + j_1)) (hh i) + 2 * ∑ i_1 ∈ range (FN j), FC j i_1 * ip (ds i) (gg (FO j + i_1))
    simp only [mul_sum, ← sum_add_distrib, ← G3_eq, ← G2_eq, NN_comm _ _ (hh i)]; /-> ⊢ ∑ x ∈ range (FN j), FC j x * (FT i * NN th0 ka0 (gg (FO j + x)) (hh i) + 2 * ip (ds i) (gg (FO j + x))) = ∑ x ∈ range (FN j), (FT i * (FC j x * NN th0 ka0 (gg (FO j + x)) (hh i)) + 2 * (FC j x * ip (ds i) (gg (FO j + x)))) -/ sring
  --> ⊢ ∑ l ∈ range (FM j), FD j l * G1 (FI j l) i = G0 (ds i) (ds j)
  · rw [ds.eq_1 j, bilG.r (fun _ => ee_src _) (ds_src _)]; /-> ⊢ ∑ l ∈ range (FM j), FD j l * G1 (FI j l) i = ∑ i_1 ∈ range (FM j), FD j i_1 * G0 (ds i) (ee (FI j i_1)) -/ simp only [G1_eq F]
variable (F : Facts) {f : Space → ℝ} {b : ℕ}
include F
lemma UU_eq (x) : UU x = ∑ a ∈ range 3, gs (17+a) (17+a) (dd x (pt (NU a))) := by
  rw [UU, lc, sum_dm]; refine rcongr fun a l => ?_
  --> a : ℕ;  l : a < 3
  --> ⊢ ∑ k ∈ range nu, UC (a * nu + k) * gg (oU + (a * nu + k)) x = gs (17 + a) (17 + a) (dd x (pt (NU a)))
  obtain ⟨n, h⟩ := F.udef a l
  --> n : GN (17 + a) = nu
  --> h : ∀ k < nu, LA (oU + (a * nu + k)) = «GL» (17 + a) k ∧ UC (a * nu + k) = GC (17 + a) k ∧ ∀ l < 3, PO (oU + (a * nu + k)) l = NZ a l
  rw [gs, n]; refine rcongr fun k m => ?_
  --> k : ℕ;  m : k < nu
  --> ⊢ UC (a * nu + k) * gg (oU + (a * nu + k)) x = GC (17 + a) k * nd (GW (17 + a) k) (dd x (pt (NU a)))
  obtain ⟨p, q, r⟩ := h k m
  --> p : LA (oU + (a * nu + k)) = «GL» (17 + a) k;  q : UC (a * nu + k) = GC (17 + a) k
  --> r : ∀ l < 3, PO (oU + (a * nu + k)) l = NZ a l
  rw [q, gg, G, SG, p, GW, if_neg (by omega)]; congr 3; ext j; /-> j : Fin 3  ⊢ (pt (PX (oU + (a * nu + k)))).ofLp j = (pt (NU a)).ofLp j -/ simp only [pt_ap, PX, NU, r j j.2]
lemma UU_le {t x} (m : x ∈ bx t) : UU x ≤ Umax t := rle fun u l => by
  --> ⊢ UC u * (fun u => gg (oU + u)) u x ≤ UC u * nd (SG (oU + u)) (∑ k ∈ range 3, max 0 (max (BL t k - PX (oU + u) k) (PX (oU + u) k - BH t k)) ^ 2)
  refine mul_le_mul_of_nonneg_left (nd_anti (SG_pos _) ?_) (F.upos u l)
  --> ⊢ ∑ k ∈ range 3, max 0 (max (BL t k - PX (oU + u) k) (PX (oU + u) k - BH t k)) ^ 2 ≤ dd x (pt (PX (oU + u)))
  rw [sum_range]; refine sum_le_sum fun k _ => ?_
  --> k : Fin 3;  x✝ : k ∈ univ
  --> ⊢ max 0 (max (BL t ↑k - PX (oU + u) ↑k) (PX (oU + u) ↑k - BH t ↑k)) ^ 2 ≤ (x.ofLp k - (pt (PX (oU + u))).ofLp k) ^ 2
  rw [← sq_abs (x k - _), pt_ap]; obtain ⟨a, b⟩ := m k
  --> a : (fun k => BL t ↑k) k < x.ofLp k;  b : x.ofLp k ≤ (fun k => BH t ↑k) k
  --> ⊢ max 0 (max (BL t ↑k - PX (oU + u) ↑k) (PX (oU + u) ↑k - BH t ↑k)) ^ 2 ≤ |x.ofLp k - PX (oU + u) ↑k| ^ 2
  exact pow_le_pow_left₀ (le_max_left _ _) (max_le (abs_nonneg _) (max_le (le_abs.2 (.inl (by linarith))) (le_abs.2 (.inr (by linarith))))) 2
lemma bx_lt (l : b < nB) (k : Fin 3) : BL b k < BH b k := (F.bax b l k k.2).2.2.1
lemma bx_G (l : b < nB) {t} (h : 0 < t) (A) : HI (volume.restrict (bx b)) (G t (pt A)) (∏ k ∈ range 3, (cdf t (QP (TH b k) - A (QA (TH b k))) - cdf t (QP (TL b k) - A (QA (TL b k))))) :=
  (Box_G (bx_lt F l) h _).to (fun _ => rfl) (by
    --> ⊢ ∏ k ∈ range 3, (cdf t (QP (TH b k) - A (QA (TH b k))) - cdf t (QP (TL b k) - A (QA (TL b k)))) = ∏ k, (cdf t (BH b ↑k - (pt A).ofLp k) - cdf t (BL b ↑k - (pt A).ofLp k))
    rw [prod_range]; refine prod_congr rfl fun k _ => ?_
    --> k : Fin 3;  x✝ : k ∈ univ
    --> ⊢ cdf t (QP (TH b ↑k) - A (QA (TH b ↑k))) - cdf t (QP (TL b ↑k) - A (QA (TL b ↑k))) = cdf t (BH b ↑k - (pt A).ofLp k) - cdf t (BL b ↑k - (pt A).ofLp k)
    rw [(F.bax b l k k.2).1, (F.bax b l k k.2).2.1]; /-> ⊢ cdf t (QP (TH b ↑k) - A ↑k) - cdf t (QP (TL b ↑k) - A ↑k) = … -/ rfl)
lemma BG_eq (l : b < nB) (a) : ip (ind b) (gg a) = BG b a := (ind_ip _ _).trans (bx_G F l (SG_pos a) _).2
lemma boxes (n : Nice f) : -∑ b ∈ range nB, OM b * ip (ind b) f^2 ≤ NN th1 ka1 f f - pot UU f f := by
  let W (x) := th1 * (1/2 * ∑ k, pd k f x * pd k f x) + ka1 * (f x * f x) - UU x * f x * f x
  have I : HI volume W _ := ((n.NN n th1 ka1).sub (UU_dec.pol.pot n.d n.d)).fn fun x => by simp only [W]; /-> x : Space  ⊢ th1 * (1 / 2 * ∑ k, pd k f x * pd k f x) + ka1 * (f x * f x) - UU x * f x * f x = th1 * (1 / 2 * ∑ k, pd k f x * pd k f x) + ka1 * (f x * f x) - UU x * (f x * f x) -/ ring
  --> I : HI volume W (NN th1 ka1 f f - pot UU f f)
  have t1 := F.pos.2.2.1
  --> t1 : 0 < th1
  have P {x} (h : UU x ≤ ka1) : 0 ≤ W x := by
    have := mul_nonneg t1.le (sum_nonneg (s := univ) fun k _ => mul_self_nonneg (pd k f x))
    --> this : 0 ≤ th1 * ∑ i, pd i f x * pd i f x
    simp only [W]; /-> ⊢ 0 ≤ th1 * (1 / 2 * ∑ k, pd k f x * pd k f x) + ka1 * (f x * f x) - UU x * f x * f x -/ linarith [mul_le_mul_of_nonneg_right h (mul_self_nonneg (f x))]
  have T (t) (l : t < nBT+1) : ∑ b ∈ range (B0 t), OM b * ip (ind b) f^2 - ∑ b ∈ range (B1 t), OM b * ip (ind b) f^2 ≤ ∫ x in bx t, W x := by
    induction t using Nat.strong_induction_on with | _ t ih => ?_
    --> ih : ∀ m < t, m < nBT + 1 → ∑ b ∈ range (B0 m), OM b * ip (ind b) f ^ 2 - ∑ b ∈ range (B1 m), OM b * ip (ind b) f ^ 2 ≤ ∫ (x : Space) in bx m, W x
    obtain ⟨l, a, b⟩ | ⟨a, -, b⟩ | ⟨k, a, b, c, d, e, h⟩ := F.btree t l
    --> l : t < nB;  a : B0 t = t;  b : B1 t = t + 1
    · obtain ⟨w, -, x, o⟩ := F.bom t l
      --> w : 0 < BW t;  x : 0 < BX t
      --> o : BU t - ka1 * BV t + (BU2 t - BU t ^ 2 / BV t) / BX t ≤ OM t * BV t ^ 2
      rw [a, b, sum_range_succ, sub_add_cancel_left, ind_ip]
      --> ⊢ -(OM t * (∫ (x : Space) in bx t, f x) ^ 2) ≤ ∫ (x : Space) in bx t, W x
      refine box_bd (bx_lt F l) UU_dec.1 n (V := BV t) (I := BU t) (J := BU2 t) t1 w (fun k => (F.bax t l k k.2).2.2.2) (fun x => UU_le F) (by rw [BV, prod_range]) ?_ ?_ x o
      --> ⊢ ∫ (x : Space) in Box (fun k => BL t ↑k) fun k => BH t ↑k, UU x = BU t
      · exact (HI.sum (range (3*nu)) fun u => (bx_G F l (SG_pos (oU+u)) (PX (oU+u))).cm (UC u)).2
      --> ⊢ ∫ (x : Space) in Box (fun k => BL t ↑k) fun k => BH t ↑k, UU x ^ 2 = BU2 t
      · exact ((HI.sum (range (3*nu)) fun u => (HI.sum (range (3*nu)) fun v => ((bx_G F l (PW_pos (oU+u) (oU+v)) (PC (oU+u) (oU+v))).cm (OV (oU+u) (oU+v))).cm (UC v)).cm (UC u)).fn fun x => by
          --> x : Space
          --> ⊢ UU x ^ 2 = ∑ i ∈ range (3 * nu), UC i * ∑ i_1 ∈ range (3 * nu), UC i_1 * (OV (oU + i) (oU + i_1) * G (PW (oU + i) (oU + i_1)) (pt (PC (oU + i) (oU + i_1))) x)
          rw [sq, UU, lc, sum_mul_sum]; simp only [← gg_mul, mul_sum]; sring).2
    --> a : B0 t = B1 t;  b : Umax t ≤ ka1
    · rw [a, sub_self]; /-> ⊢ 0 ≤ ∫ (x : Space) in bx t, W x -/ exact setIntegral_nonneg (Box_meas _ _) fun x m => P ((UU_le F m).trans b)
    --> k : BK t < 3;  a : BA t < t;  b : BB t < t;  c : B0 (BA t) = B0 t;  d : B1 (BA t) = B0 (BB t)
    --> e : B1 (BB t) = B1 t
    --> h : ∀ k < 3, BL (BA t) k = BL t k ∧ BH (BB t) k = BH t k ∧ if k = BK t then BH (BA t) k = BL (BB t) k ∧ BL t k ≤ BH (BA t) k ∧ BH (BA t) k ≤ BH t k else BH (BA t) k = BH t k ∧ BL (BB t) k = BL t k
    · have A := ih _ a (by omega); have B := ih _ b (by omega)
      --> A : ∑ b ∈ range (B0 (BA t)), OM b * ip (ind b) f ^ 2 - ∑ b ∈ range (B1 (BA t)), OM b * ip (ind b) f ^ 2 ≤ ∫ (x : Space) in bx (BA t), W x
      --> B : ∑ b ∈ range (B0 (BB t)), OM b * ip (ind b) f ^ 2 - ∑ b ∈ range (B1 (BB t)), OM b * ip (ind b) f ^ 2 ≤ ∫ (x : Space) in bx (BB t), W x
      rw [c, d] at A; rw [e] at B
      --> A : ∑ b ∈ range (B0 t), OM b * ip (ind b) f ^ 2 - ∑ b ∈ range (B0 (BB t)), OM b * ip (ind b) f ^ 2 ≤ ∫ (x : Space) in bx (BA t), W x
      --> B : … - ∑ b ∈ range (B1 t), OM b * ip (ind b) f ^ 2 ≤ ∫ (x : Space) in bx (BB t), W x
      have h0 := h _ k; rw [if_pos rfl] at h0
      --> h0 : BL (BA t) (BK t) = BL t (BK t) ∧ BH (BB t) (BK t) = BH t (BK t) ∧ BH (BA t) (BK t) = BL (BB t) (BK t) ∧ BL t (BK t) ≤ BH (BA t) (BK t) ∧ BH (BA t) (BK t) ≤ BH t (BK t)
      have u : bx t = bx (BA t) ∪ bx (BB t) := by
        ext x
        --> x : Space  ⊢ x ∈ bx t ↔ x ∈ bx (BA t) ∪ bx (BB t)
        have s (r) : x ∈ bx r ↔ x ⟨_, k⟩ ∈ Set.Ioc (BL r (BK t)) (BH r (BK t)) ∧ ∀ j : Fin 3, j ≠ ⟨_, k⟩ → x j ∈ Set.Ioc (BL r j) (BH r j) :=
          (and_forall_ne (p := fun j : Fin 3 => x j ∈ Set.Ioc (BL r j) (BH r j)) ⟨_, k⟩).symm
        --> s : ∀ (r : ℕ), x ∈ bx r ↔ x.ofLp ⟨BK t, k⟩ ∈ Set.Ioc (BL r (BK t)) (BH r (BK t)) ∧ ∀ (j : Fin 3), j ≠ ⟨BK t, k⟩ → x.ofLp j ∈ Set.Ioc (BL r ↑j) (BH r ↑j)
        have q (j : Fin 3) (n : j ≠ ⟨_, k⟩) : BL (BA t) j = BL t j ∧ BH (BB t) j = BH t j ∧ BH (BA t) j = BH t j ∧ BL (BB t) j = BL t j := by
          have := h j j.2; /-> this : BL (BA t) ↑j = BL t ↑j ∧ BH (BB t) ↑j = BH t ↑j ∧ if ↑j = BK t then BH (BA t) ↑j = BL (BB t) ↑j ∧ BL t ↑j ≤ BH (BA t) ↑j ∧ BH (BA t) ↑j ≤ BH t ↑j else BH (BA t) ↑j = BH t ↑j ∧ BL (BB t) ↑j = BL t ↑j -/ rwa [if_neg fun e => n (Fin.ext e)] at this
        rw [Set.mem_union, s, s, s, ← Set.Ioc_union_Ioc_eq_Ioc h0.2.2.2.1 h0.2.2.2.2, Set.mem_union, or_and_right, h0.1, h0.2.1, h0.2.2.1]
        apply or_congr <;> refine and_congr_right' (forall₂_congr fun j n => ?_) <;> simp only [q j n]
      rw [u, setIntegral_union (Set.disjoint_left.2 fun x (a : x ∈ bx _) (b : x ∈ bx _) => (b ⟨_, k⟩).1.not_ge ((a ⟨_, k⟩).2.trans_eq h0.2.2.1)) (Box_meas _ _) I.1.integrableOn I.1.integrableOn]
      --> ⊢ … ≤ ∫ (x : Space) in bx (BA t), W x ∂volume + ∫ (x : Space) in bx (BB t), W x ∂volume
      linarith
  obtain ⟨a, b, c, d, e⟩ := F.broot
  --> a : B0 nBT = 0;  b : B1 nBT = nB;  c : 0 ≤ BD
  --> d : ∑ u ∈ range (3 * nu), UC u * nd (SG (oU + u)) (BD ^ 2) ≤ ka1
  --> e : ∀ u < 3 * nu, ∀ k < 3, BL nBT k + BD ≤ PX (oU + u) k ∧ PX (oU + u) k + BD ≤ BH nBT k
  have := T nBT (by omega); rw [a, b, sum_range_zero, zero_sub] at this
  --> this : -∑ b ∈ range nB, OM b * ip (ind b) f ^ 2 ≤ ∫ (x : Space) in bx nBT, W x
  rw [← I.2, ← integral_add_compl (s := bx nBT) (Box_meas _ _) I.1]
  --> ⊢ … ≤ ∫ (x : Space) in bx nBT, W x ∂volume + ∫ (x : Space) in (bx nBT)ᶜ, W x ∂volume
  refine le_add_of_le_of_nonneg this (setIntegral_nonneg (Box_meas _ _).compl fun x m => P (le_trans (rle fun u l => ?_) d))
  --> x : Space;  m : x ∈ (bx nBT)ᶜ;  u : ℕ;  l : u < 3 * nu
  --> ⊢ UC u * (fun u => gg (oU + u)) u x ≤ UC u * nd (SG (oU + u)) (BD ^ 2)
  refine mul_le_mul_of_nonneg_left (nd_anti (SG_pos _) ?_) (F.upos u l)
  --> ⊢ BD ^ 2 ≤ dd x (pt (PX (oU + u)))
  obtain ⟨k, m⟩ := not_forall.1 m
  --> k : Fin 3;  m : x.ofLp k ∉ Set.Ioc ((fun k => BL nBT ↑k) k) ((fun k => BH nBT ↑k) k)
  refine le_trans ?_ (single_le_sum (f := fun k => (x k - pt (PX (oU+u)) k)^2) (fun _ _ => sq_nonneg _) (mem_univ k))
  --> ⊢ BD ^ 2 ≤ (x.ofLp k - (pt (PX (oU + u))).ofLp k) ^ 2
  obtain ⟨p, q⟩ := e u l k k.2
  --> p : BL nBT ↑k + BD ≤ PX (oU + u) ↑k;  q : PX (oU + u) ↑k + BD ≤ BH nBT ↑k
  rw [← sq_abs (x k - _), pt_ap]; gcongr; by_contra! h; rw [abs_lt] at h; /-> h : -BD < x.ofLp k - PX (oU + u) ↑k ∧ x.ofLp k - PX (oU + u) ↑k < BD  ⊢ False -/ exact m ⟨by linarith, by linarith⟩
lemma GB_eq (l : b < nB) (i) : GB b i = FT i * ip (ind b) (hh i) + G0 (ind b) (ds i) := by
  rw [hh, bilI.r (fun _ => (gg_dec _).src) (ind_src _), bilG.comm, ds, bilG.l (fun _ => ee_src _) (ind_src _)]
  --> ⊢ GB b i = FT i * ∑ i_1 ∈ range (FN i), FC i i_1 * ip (ind b) (gg (FO i + i_1)) + ∑ i_1 ∈ range (FM i), FD i i_1 * G0 (ee (FI i i_1)) (ind b)
  have this (e : ℕ) : G0 (ee e) (ind b) = BE e b := rcongr fun k _ => by
    --> e k : ℕ;  x✝ : k < GN 15 + 1
    --> ⊢ KC k * Bt (KT k) (ee e) (ind b) = KC k * ∏ k_1 ∈ range 3, (C3 e k (TH b k_1) - C3 e k (TL b k_1))
    rw [ee, Bt_G (KT_nn k) (EW_pos e) _ (ind_src b), ip_comm, ind_ip, (bx_G F l (add_pos_of_pos_of_nonneg (EW_pos e) (KT_nn k)) _).2]; /-> ⊢ KC k * ∏ k_1 ∈ range 3, (cdf (EW e + KT k) (QP (TH b k_1) - EX e (QA (TH b k_1))) - cdf (EW e + KT k) (QP (TL b k_1) - EX e (QA (TL b k_1)))) = … -/ rfl
  simp only [BG_eq F l, this]; /-> ⊢ GB b i = FT i * ∑ x ∈ range (FN i), FC i x * BG b (FO i + x) + ∑ x ∈ range (FM i), FD i x * BE (FI i x) b -/ rfl
lemma G5_eq {c} (l : b < nB) (m : c < nB) : G5 b c = G0 (ind b) (ind c) := rcongr fun k _ => by
  --> ⊢ KC k * ∏ k_1 ∈ range 3, (HT (TH b k_1) (TL c k_1) k - HT (TL b k_1) (TL c k_1) k - HT (TH b k_1) (TH c k_1) k + HT (TL b k_1) (TH c k_1) k) = KC k * Bt (KT k) (ind b) (ind c)
  rw [prod_range]; congr 1; by_cases e : k = 0
  --> e : k = 0
  --> ⊢ ∏ i, (HT (TH b ↑i) (TL c ↑i) k - HT (TL b ↑i) (TL c ↑i) k - HT (TH b ↑i) (TH c ↑i) k + HT (TL b ↑i) (TH c ↑i) k) = Bt (KT k) (ind b) (ind c)
  · simp only [HT, KT, if_pos e, Bt_zero]; /-> ⊢ ∏ x, (|QP (TH b ↑x) - QP (TL c ↑x)| / 2 - |QP (TL b ↑x) - QP (TL c ↑x)| / 2 - |QP (TH b ↑x) - QP (TH c ↑x)| / 2 + |QP (TL b ↑x) - QP (TH c ↑x)| / 2) = ip (ind b) (ind c) -/ exact (ip_box (bx_lt F l) (bx_lt F m)).symm
  --> e : ¬k = 0
  --> ⊢ ∏ i, (HT (TH b ↑i) (TL c ↑i) k - HT (TL b ↑i) (TL c ↑i) k - HT (TH b ↑i) (TH c ↑i) k + HT (TL b ↑i) (TH c ↑i) k) = Bt (KT k) (ind b) (ind c)
  · simp only [HT, if_neg e]; /-> ⊢ ∏ x, (hdf (KT k) (QP (TH b ↑x) - QP (TL c ↑x)) - hdf (KT k) (QP (TL b ↑x) - QP (TL c ↑x)) - hdf (KT k) (QP (TH b ↑x) - QP (TH c ↑x)) + hdf (KT k) (QP (TL b ↑x) - QP (TH c ↑x))) = Bt (KT k) (ind b) (ind c) -/ exact (Bt_box (bx_lt F l) (bx_lt F m) (by rw [KT, if_neg e]; exact GA_pos _ _)).symm
lemma dual2 (n : Nice f) (l u : ℕ → ℝ) : 2 * lin nS l (ff f) + 2 * ∑ b ∈ range nB, u b * ip (ind b) f ≤ NN th0 ka0 f f + bf nS nS GS l l + 2 * bf nB nS GB u l + bf nB nB G5 u u := by
  obtain ⟨-, -, -, t, -, k, g⟩ := F.pos
  --> t : 0 < th0;  k : 0 < ka0;  g : 0 < gc0
  have c := Nice.lc hh_nice nS fun i => l i * FT i
  --> c : Nice (lc nS (fun i => l i * FT i) hh)
  have a := Src.lc ds_src nS l; have b := Src.lc ind_src nB u; have d := a.lin b 1 1
  --> a : Src (lc nS l ds);  b : Src (lc nB u ind);  d : Src fun x => 1 * lc nS l ds x + 1 * lc nB u ind x
  have := dual (fun l h => by
    --> c : Nice (lc nS (fun i => l✝ i * FT i) hh);  a : Src (lc nS l✝ ds)
    --> d : Src fun x => 1 * lc nS l✝ ds x + 1 * lc nB u ind x;  l : ℕ;  h : l < GN 15 + 1  ⊢ 0 ≤ KC l
    unfold KC; split_ifs; exacts [g.le, mul_nonneg (F.g0pos _ (by omega)) (by simp [GM, nd_nn])]) KT_nn t k (rad0 F) (n.sub c) d
  --> this : (ip (fun x => 1 * lc nS l ds x + 1 * lc nB u ind x) fun x => f x - lc nS (fun i => l i * FT i) hh x) ≤ ((NN th0 ka0 (fun x => f x - lc nS (fun i => l i * FT i) hh x) fun x => f x - lc nS (fun i => l i * FT i) hh x) + ∑ l_1 ∈ range (GN 15 + 1), KC l_1 * Bt (KT l_1) (fun x => 1 * lc nS l ds x + 1 * lc nB u ind x) fun x => 1 * lc nS l ds x + 1 * lc nB u ind x) / 2
  have s {g} (h : Src g) : ip g (fun x => f x - lc nS (fun i => l i * FT i) hh x) = _ := (((h.ip n.d.src).sub (h.ip c.d.src)).fn fun x => by ring).2
  --> s : ∀ {g : Space → ℝ}, Src g → (ip g fun x => f x - lc nS (fun i => l i * FT i) hh x) = ip g f - ip g (lc nS (fun i => l i * FT i) hh)
  have H (i) := (hh_nice i).d.src
  --> H : ∀ (i : ℕ), Src (hh i)
  rw [← G0, NN_sub n c, bilI.lin a b (n.sub c).d.src, s a, s b, bilG.lin a b d, bilG.comm (lc nS l ds), bilG.comm (lc nB u ind), bilG.lin a b a, bilG.lin a b b, bilG.comm (lc nS l ds) (lc nB u ind),
    bilG.lr ds_src ds_src, bilG.lr ind_src ds_src, bilG.lr ind_src ind_src, bilI.lr ds_src H, bilI.lr ind_src H, NN_lc2 hh_nice hh_nice, NN_lc hh_nice n, bilI.l ds_src n.d.src, bilI.l ind_src n.d.src] at this
  rw [bf_congr fun b l c m => G5_eq F l m, bf_congr fun b l i (_ : i < nS) => GB_eq F l i]
  --> ⊢ … ≤ NN th0 ka0 f f + bf nS nS GS l l + 2 * bf nB nS (fun b i => FT i * ip (ind b) (hh i) + G0 (ind b) (ds i)) u l + bf nB nB (fun b c => G0 (ind b) (ind c)) u u
  have z {a b c d N e f g h i A B C : ℝ} (_ : 1*(a-b)+1*(c-d) ≤ (N-2*e+f+(1*(1*g+1*h)+1*(1*h+1*i)))/2) (_ : A = e+a) (_ : B = f+b+b+g) (_ : C = d+h) : 2*A+2*c ≤ N+B+2*C+i := by linarith
  apply z this <;> simp only [lin, bf, ff, GS_eq F, ← sum_add_distrib] <;> sring
lemma dual3 (n : Nice f) (u : ℕ → ℝ) : ∑ a ∈ range nS, (lin nS (CS a) (ff f) - lin nB (YB · a) u)^2 + 2 * ∑ b ∈ range nB, u b * ip (ind b) f ≤ NN th0 ka0 f f + bf nB nB G5 u u := by
  obtain ⟨z, hz⟩ : ∃ z : ℕ → ℝ, ∀ a, lin nS (CS a) (ff f) - lin nB (YB · a) u = z a := ⟨_, fun _ => rfl⟩
  have d := dual2 F n (fun i => ∑ a ∈ range nS, z a * CS a i) u
  --> d : 2 * lin nS (fun i => ∑ a ∈ range nS, z a * CS a i) (ff f) + 2 * ∑ b ∈ range nB, u b * ip (ind b) f ≤ ((NN th0 ka0 f f + bf nS nS GS (fun i => ∑ a ∈ range nS, z a * CS a i) fun i => ∑ a ∈ range nS, z a * CS a i) + 2 * bf nB nS GB u fun i => ∑ a ∈ range nS, z a * CS a i) + bf nB nB G5 u u
  have g := F.sgram z
  rw [← bf, bf_sub, bf_DL, bf_sum] at g; simp only [bf_one] at g
  --> g : 0 ≤ ∑ i ∈ range nS, z i ^ 2 - ∑ x ∈ range nS, lin nS (fun i => G4 i x) z * lin nS (fun j => CS j x) z
  have e (n A u) : bf n nS A u (fun i => ∑ a ∈ range nS, z a * CS a i) = ∑ a ∈ range nS, z a * lin n (fun b => ∑ i ∈ range nS, CS a i * A b i) u := by
    simp only [bf, lin, mul_sum, sum_mul]; rw [sum_comm (s := range nS)]; refine rcongr fun _ _ => ?_; rw [sum_comm]; /-> x✝ : x✝¹ < n  ⊢ ∑ y ∈ range nS, ∑ x ∈ range nS, u x✝¹ * A x✝¹ x * (z y * CS y x) = ∑ x ∈ range nS, ∑ i ∈ range nS, z x * (CS x i * A x✝¹ i * u x✝¹) -/ sring
  have e2 : bf nS nS GS (fun i => ∑ a ∈ range nS, z a * CS a i) (fun i => ∑ a ∈ range nS, z a * CS a i) = ∑ j ∈ range nS, lin nS (G4 · j) z * lin nS (CS · j) z := by
    rw [bf_tr, e]; simp only [← G4.eq_1, lin_comm _ (CS · _), ← lin.eq_1 nS z (CS · _)]; generalize hl : (fun j => lin nS z (CS · j)) = l
    --> l : ℕ → ℝ;  hl : (fun j => lin nS z fun x => CS x j) = l
    --> ⊢ ∑ x ∈ range nS, z x * lin nS (fun b => G4 x b) l = ∑ x ∈ range nS, lin nS (fun x_1 => G4 x_1 x) z * lin nS z fun x_1 => CS x_1 x
    simp only [congrFun hl]; simp only [lin, mul_sum, sum_mul]; rw [sum_comm]; /-> ⊢ ∑ y ∈ range nS, ∑ x ∈ range nS, z x * (G4 x y * l y) = ∑ x ∈ range nS, ∑ i ∈ range nS, G4 i x * z i * l x -/ sring
  rw [e2, e, lin_sum] at d; simp only [lin_cm, hz] at d ⊢
  --> d : 2 * ∑ x ∈ range nS, z x * lin nS (CS x) (ff f) + … ≤ NN th0 ka0 f f + ∑ j ∈ range nS, lin nS (fun x => G4 x j) z * lin nS (fun x => CS x j) z + 2 * ∑ a ∈ range nS, z a * lin nB (fun b => ∑ i ∈ range nS, CS a i * GB b i) u + bf nB nB G5 u u
  --> ⊢ ∑ x ∈ range nS, z x ^ 2 + 2 * ∑ b ∈ range nB, u b * ip (ind b) f ≤ NN th0 ka0 f f + bf nB nB G5 u u
  have : ∑ a ∈ range nS, z a * lin nS (CS a) (ff f) - ∑ a ∈ range nS, z a * lin nB (fun b => ∑ i ∈ range nS, CS a i * GB b i) u = ∑ a ∈ range nS, z a^2 := by
    rw [← sum_sub_distrib]; scong; rw [← mul_sub, sq]; congr 1; /-> x✝¹ : ℕ;  x✝ : x✝¹ ∈ range nS  ⊢ lin nS (CS x✝¹) (ff f) - lin nB (fun b => ∑ i ∈ range nS, CS x✝¹ i * GB b i) u = z x✝¹ -/ exact hz _
  linarith
lemma ff_eq {i} (l : i < nS) (n : Nice f) : ff f i = FT i * NN th0 ka0 (hh i) f + (FV i 0 * ip (hh i) f - (if FK i = 2 then 1 else 0) * pot UU (hh i) f) := by
  rw [ff]; congr 1
  --> ⊢ ip (ds i) f = FV i 0 * ip (hh i) f - (if FK i = 2 then 1 else 0) * pot UU (hh i) f
  refine (((((hh_nice i).d.ip n.d).cm _).sub ((UU_dec.pol.pot (hh_nice i).d n.d).cm _)).fn fun x => ?_).2
  --> x : Space
  --> ⊢ ds i x * f x = FV i 0 * (hh i x * f x) - (if FK i = 2 then 1 else 0) * (UU x * (hh i x * f x))
  have : ds i x = hh i x * ∑ u ∈ range (FU i), FV i u * if u = 0 then 1 else gg (oU+(u-1)) x := by
    rw [ds, lc, FM, sum_dm, hh, lc, sum_mul_sum]; refine rcongr fun a p => rcongr fun u q => ?_
    --> a : ℕ;  p : a < FN i;  u : ℕ;  q : u < FU i
    --> ⊢ FD i (a * FU i + u) * ee (FI i (a * FU i + u)) x = FC i a * gg (FO i + a) x * (FV i u * …)
    have lt : a * FU i + u < FM i := by rw [FM]; /-> ⊢ a * FU i + u < FN i * FU i -/ nlinarith
    have dv : (a * FU i + u) / FU i = a := by rw [add_comm, Nat.add_mul_div_right _ _ (by omega), Nat.div_eq_of_lt q, zero_add]
    obtain ⟨r, s⟩ := F.eidx i l a p u q
    --> r : EA (EI (FO i + a) u) = FO i + a;  s : EU (EI (FO i + a) u) = u
    rw [FD, FI, if_pos lt, if_pos lt, dv, Nat.mul_add_mod_of_lt q]; unfold EK ee EW EX; rw [r, s]
    --> ⊢ (FC i a * FV i u * if u = 0 then 1 else OV (FO i + a) (oU + (u - 1))) * G (if u = 0 then SG (FO i + a) else PW (FO i + a) (oU + (u - 1))) (pt fun k => if u = 0 then PX (FO i + a) k else PC (FO i + a) (oU + (u - 1)) k) x = …
    split_ifs
    --> h✝ : u = 0
    --> ⊢ FC i a * FV i u * 1 * G (SG (FO i + a)) (pt fun k => PX (FO i + a) k) x = FC i a * gg (FO i + a) x * (FV i u * 1)
    · rw [gg]; /-> ⊢ … = FC i a * G (SG (FO i + a)) (pt (PX (FO i + a))) x * (FV i u * 1) -/ ring
    --> h✝ : ¬u = 0
    --> ⊢ FC i a * FV i u * OV (FO i + a) (oU + (u - 1)) * G (PW (FO i + a) (oU + (u - 1))) (pt fun k => PC (FO i + a) (oU + (u - 1)) k) x = FC i a * gg (FO i + a) x * (FV i u * gg (oU + (u - 1)) x)
    · rw [mul_assoc, ← gg_mul]; /-> ⊢ FC i a * FV i u * (gg (FO i + a) x * gg (oU + (u - 1)) x) = … -/ ring
  rw [this, FU]; /-> ⊢ (hh i x * ∑ u ∈ range (if FK i = 2 then 3 * nu + 1 else 1), FV i u * if u = 0 then 1 else gg (oU + (u - 1)) x) * f x = … -/ split_ifs <;> simp [sum_range_succ', FV.eq_1 i (_+1), UU, lc] <;> ring
lemma ineq1 (n : Nice f) (w : ℕ → ℝ) : ∃ x, bf nb nb AX x x + bf nb nm AY x w + bf nm nm AZ w w + NN thp kap (fun y => f y - lc nb x gg y) (fun y => f y - lc nb x gg y) + NN Dfg Dfl (lc nb x gg) (lc nb x gg)
    ≤ NN (thp+th1+th0) (kap+ka1+ka0) f f - pot UU f f - bf nn nn MM (fun a => ip (orb a) f) (fun a => ip (orb a) f)
      + ∑ r ∈ range nm, (∑ j ∈ range nm, GF r j * ip (lc nb (CC j) gg) f + ∑ j ∈ range nm, GG r j * w j)^2 := by
  have sz := F.sizes; have t := F.pos.2.2.2.1
  --> sz : nS = nn + nb + nF + nm;  t : 0 < th0
  have f0 (a) (l : a < nn) : ff f a = ip (orb a) f := by
    have k : FK a = 0 := by simp [FK, l]
    have h : hh a = orb a := by ext; /-> x✝ : Space  ⊢ hh a x✝ = orb a x✝ -/ simp [hh, orb, lc, FN, FC, FO, k]
    rw [ff_eq F (by omega) n]; /-> ⊢ FT a * NN th0 ka0 (hh a) f + (FV a 0 * ip (hh a) f - (if FK a = 2 then 1 else 0) * pot UU (hh a) f) = ip (orb a) f -/ simp [FT, FV, k, h]
  have f1 (a) (l : a < nb) : ff f (nn+a) = NN thp kap (gg a) f := by
    have k : FK (nn+a) = 1 := by simp [FK, l]
    have h : hh (nn+a) = gg a := by ext; /-> x✝ : Space  ⊢ hh (nn + a) x✝ = gg a x✝ -/ simp [hh, lc, FN, FC, FO, k]
    rw [ff_eq F (by omega) n]; simp [FT, FV, k, h, NN]; field_simp; /-> ⊢ thp * (th0 * kin (gg a) f + ka0 * ip (gg a) f) + ip (gg a) f * (th0 * kap - thp * ka0) = th0 * (thp * kin (gg a) f + ip (gg a) f * kap) -/ ring
  have f2 {f} (n : Nice f) (a) (l : a < nF) : ff f (nn+nb+a) = NN th1 ka1 (gg a) f - pot UU (gg a) f := by
    have k : FK (nn+nb+a) = 2 := by unfold FK; /-> ⊢ (if nn + nb + a < nn then 0 else if nn + nb + a < nn + nb then 1 else if nn + nb + a < nn + nb + nF then 2 else 3) = 2 -/ split_ifs <;> omega
    have h : hh (nn+nb+a) = gg a := by ext; /-> x✝ : Space  ⊢ hh (nn + nb + a) x✝ = gg a x✝ -/ simp [hh, lc, FN, FC, FO, k]
    rw [ff_eq F (by omega) n]; simp [FT, FV, k, h, NN]; field_simp; /-> ⊢ th1 * (th0 * kin (gg a) f + ka0 * ip (gg a) f) + (ip (gg a) f * (th0 * ka1 - th1 * ka0) - th0 * pot UU (gg a) f) = th0 * (th1 * kin (gg a) f + ip (gg a) f * ka1 - pot UU (gg a) f) -/ ring
  have f3 (a) (l : a < nm) : ff f (nn+nb+nF+a) = ip (lc nb (CC a) gg) f := by
    have k : FK (nn+nb+nF+a) = 3 := by unfold FK; /-> ⊢ (if nn + nb + nF + a < nn then 0 else if nn + nb + nF + a < nn + nb then 1 else if nn + nb + nF + a < nn + nb + nF then 2 else 3) = 3 -/ split_ifs <;> omega
    have h : hh (nn+nb+nF+a) = lc nb (CC a) gg := by ext; /-> x✝ : Space  ⊢ hh (nn + nb + nF + a) x✝ = lc nb (CC a) gg x✝ -/ simp [hh, lc, FN, FC, FO, k]
    rw [ff_eq F (by omega) n]; /-> ⊢ FT (nn + nb + nF + a) * NN th0 ka0 (hh (nn + nb + nF + a)) f + (FV (nn + nb + nF + a) 0 * ip (hh (nn + nb + nF + a)) f - (if FK (nn + nb + nF + a) = 2 then 1 else 0) * pot UU (hh (nn + nb + nF + a)) f) = ip (lc nb (CC a) gg) f -/ simp [FT, FV, k, h]
  obtain ⟨v, v1, v2⟩ : ∃ v : ℕ → ℝ, (∀ i < nS, v i = ff f i) ∧ ∀ j, v (nS+j) = w j := ⟨fun i => if i < nS then ff f i else w (i-nS), fun i l => if_pos l, by simp⟩
  have L {i} (l : i < nS) : lin (nS+nm) (fun j => DL i j) v = ff f i := (lin_DL (by omega) v).trans (v1 i l)
  have l0 (a) (l : a ∈ range nn) := (L (i := a) (by rw [mem_range] at l; omega)).trans (f0 a (mem_range.1 l))
  --> l0 : ∀ a ∈ range nn, lin (nS + nm) (fun j => DL a j) v = ip (orb a) f
  have l1 (a) (l : a ∈ range nb) := (L (i := nn+a) (by rw [mem_range] at l; omega)).trans (f1 a (mem_range.1 l))
  --> l1 : ∀ a ∈ range nb, lin (nS + nm) (fun j => DL (nn + a) j) v = NN thp kap (gg a) f
  have l2 (a) (l : a ∈ range nF) := (L (i := nn+nb+a) (by rw [mem_range] at l; omega)).trans (f2 n a (mem_range.1 l))
  --> l2 : ∀ a ∈ range nF, lin (nS + nm) (fun j => DL (nn + nb + a) j) v = NN th1 ka1 (gg a) f - pot UU (gg a) f
  have l3 (a) (l : a ∈ range nm) := (L (i := nn+nb+nF+a) (by rw [mem_range] at l; omega)).trans (f3 a (mem_range.1 l))
  --> l3 : ∀ a ∈ range nm, lin (nS + nm) (fun j => DL (nn + nb + nF + a) j) v = ip (lc nb (CC a) gg) f
  have l4 (a) (l : a ∈ range nm) : lin (nS+nm) (fun j => DL (nS+a) j) v = w a := (lin_DL (by simpa using l) v).trans (v2 a)
  have l5 (a) : lin (nS+nm) (fun i => CP i a) v = lin nS (CS a) (ff f) := by
    rw [lin, sum_range_add, rcongr (v := fun i => CS a i * ff f i) fun i l => by rw [CP, if_pos l, v1 i l]]; /-> ⊢ ∑ i ∈ range nS, CS a i * ff f i + ∑ x ∈ range nm, CP (nS + x) a * v (nS + x) = lin nS (CS a) (ff f) -/ simp [CP, lin]
  obtain ⟨x, hx⟩ : ∃ x : ℕ → ℝ, ∀ a, lin (nS+nm) (fun i => JM a i) v = x a := ⟨_, fun _ => rfl⟩
  obtain ⟨φ, hφ⟩ : ∃ x : ℕ → ℝ, ∀ a, lin (nS+nm) (fun i => PF a i) v = x a := ⟨_, fun _ => rfl⟩
  have np := Nice.lc gg_nice nF φ
  --> np : Nice (lc nF φ gg)
  obtain ⟨u, hu⟩ : ∃ u : ℕ → ℝ, ∀ b, u b = OM b * ip (ind b) fun y => f y - lc nF φ gg y := ⟨_, fun _ => rfl⟩
  use x
  --> ⊢ (bf nb nb AX x x + bf nb nm AY x w + bf nm nm AZ w w + NN thp kap (fun y => f y - lc nb x gg y) fun y => f y - lc nb x gg y) + NN Dfg Dfl (lc nb x gg) (lc nb x gg) ≤ (NN (thp + th1 + th0) (kap + ka1 + ka0) f f - pot UU f f - bf nn nn MM (fun a => ip (orb a) f) fun a => ip (orb a) f) + ∑ r ∈ range nm, (∑ j ∈ range nm, GF r j * ip (lc nb (CC j) gg) f + ∑ j ∈ range nm, GG r j * w j) ^ 2
  have P := psd_blk (A := fun i j => if j < i then 2 * Q4 i j else if j = i then Q4 i j else 0) (B := Q3) (C := Q2) F.big u v
  --> P : 0 ≤ bf nB nB (fun i j => if j < i then 2 * Q4 i j else if j = i then Q4 i j else 0) u u + bf nB (nS + nm) Q3 u v + bf (nS + nm) (nS + nm) Q2 v v
  rw [bf_tri fun i a j b => by
    --> i : ℕ;  a : i < nB;  j : ℕ;  b : j < nB  ⊢ Q4 i j = Q4 j i
    rw [Q4, Q4, G5_eq F a b, G5_eq F b a, bilG.comm]; congr 1
    --> ⊢ ∑ a ∈ range nS, YB i a * YB j a - G0 (ind j) (ind i) = ∑ a ∈ range nS, YB j a * YB i a - G0 (ind j) (ind i)
    · simp only [mul_comm]
    --> ⊢ (if i = j then 1 / OM i else 0) = if j = i then 1 / OM j else 0
    · split_ifs <;> first | omega | (subst_vars; rfl)] at P
  --> P : 0 ≤ bf nB nB Q4 u u + bf nB (nS + nm) Q3 u v + bf (nS + nm) (nS + nm) Q2 v v
  unfold Q4 Q3 Q2 at P
  simp only [bf_add, bf_sub, bf_cm _ _ _ _ _ 2, bf_sum, bf_one, bf_diag] at P
  unfold GE J1 J2 J3 J4 at P
  simp +contextual only [lin_add, lin_sub, lin_sum, lin_cm, l0, l1, l2, l3, l4, l5, hx, hφ] at P
  have D := dual3 F n u
  --> D : ∑ a ∈ range nS, (lin nS (CS a) (ff f) - lin nB (fun x => YB x a) u) ^ 2 + 2 * ∑ b ∈ range nB, u b * ip (ind b) f ≤ NN th0 ka0 f f + bf nB nB G5 u u
  have B := boxes F (n.sub np)
  --> B : -∑ b ∈ range nB, OM b * (ip (ind b) fun x => f x - lc nF φ gg x) ^ 2 ≤ (NN th1 ka1 (fun x => f x - lc nF φ gg x) fun x => f x - lc nF φ gg x) - pot UU (fun x => f x - lc nF φ gg x) fun x => f x - lc nF φ gg x
  have U {f g} := UU_dec.pol.pot (f := f) (g := g)
  --> U : ∀ {f g : Space → ℝ}, Dec f → Dec g → HI volume (fun x => UU x * (f x * g x)) (pot UU f g)
  have e1 : pot UU (fun y => f y - lc nF φ gg y) (fun y => f y - lc nF φ gg y) = _ := ((((U n.d n.d).sub ((HI.sum (range nF) fun a => (U (gg_dec a) n.d).cm (φ a)).cm 2)).add
    (HI.bf (fun a b => U (gg_dec a) (gg_dec b)) nF nF φ φ)).fn fun y => by
      --> y : Space
      --> ⊢ UU y * ((fun y => f y - lc nF φ gg y) y * (fun y => f y - lc nF φ gg y) y) = UU y * (f y * f y) - 2 * ∑ i ∈ range nF, φ i * (UU y * (gg i y * f y)) + UU y * (lc nF φ gg y * lc nF φ gg y)
      rw [show ∑ a ∈ range nF, φ a * (UU y * (gg a y * f y)) = UU y * f y * lc nF φ gg y by rw [lc, mul_sum]; sring]; ring).2
  --> e1 : (pot UU (fun y => f y - lc nF φ gg y) fun y => f y - lc nF φ gg y) = pot UU f f - 2 * ∑ i ∈ range nF, φ i * pot UU (gg i) f + bf nF nF (fun a b => pot UU (gg a) (gg b)) φ φ
  rw [e1, NN_sub n np, NN_lc2 gg_nice gg_nice, NN_lc gg_nice n] at B
  --> B : … ≤ NN th1 ka1 f f - 2 * ∑ j ∈ range nF, φ j * NN th1 ka1 (gg j) f + bf nF nF (fun i j => NN th1 ka1 (gg i) (gg j)) φ φ - (pot UU f f - 2 * ∑ i ∈ range nF, φ i * pot UU (gg i) f + bf nF nF (fun a b => pot UU (gg a) (gg b)) φ φ)
  rw [NN_sub n (Nice.lc gg_nice _ _), NN_lc2 gg_nice gg_nice, NN_lc2 gg_nice gg_nice, NN_lc gg_nice n]
  --> ⊢ … + (NN thp kap f f - 2 * ∑ j ∈ range nb, x j * NN thp kap (gg j) f + bf nb nb (fun i j => NN thp kap (gg i) (gg j)) x x) + bf nb nb (fun i j => NN Dfg Dfl (gg i) (gg j)) x x ≤ …
  have e2 : bf nF nF PH φ φ = bf nF nF (fun a b => NN th1 ka1 (gg a) (gg b)) φ φ - bf nF nF (fun a b => pot UU (gg a) (gg b)) φ φ := by
    rw [← bf_sub]; /-> ⊢ bf nF nF PH φ φ = bf nF nF (fun i j => NN th1 ka1 (gg i) (gg j) - pot UU (gg i) (gg j)) φ φ -/ exact bf_congr fun a l b _ => by rw [← f2 (gg_nice b) a l, ff, G3_eq, G2_eq]; /-> a : ℕ;  l : a < nF;  b : ℕ;  x✝ : b < nF  ⊢ PH a b = G3 b (nn + nb + a) + G2 b (nn + nb + a) -/ rfl
  have e3 : bf nb nb AN x x = bf nb nb AX x x + bf nb nb (fun a b => NN thp kap (gg a) (gg b)) x x + bf nb nb (fun a b => NN Dfg Dfl (gg a) (gg b)) x x := by
    simp only [← bf_add, gg_NN]; /-> ⊢ bf nb nb AN x x = bf nb nb (fun i j => AX i j + (thp * KE i j + kap * OV i j) + (Dfg * KE i j + Dfl * OV i j)) x x -/ rfl
  have e4 : 2 * ∑ b ∈ range nB, u b * ip (ind b) f - ∑ b ∈ range nB, OM b * ip (ind b) (fun y => f y - lc nF φ gg y)^2 = ∑ b ∈ range nB, 1/OM b * u b^2 + 2 * ∑ a ∈ range nF, lin nB (BG · a) u * φ a := by
    simp only [lin, sum_mul]; rw [sum_comm, mul_sum, mul_sum, ← sum_sub_distrib, ← sum_add_distrib]; refine rcongr fun b l => ?_
    --> b : ℕ;  l : b < nB
    --> ⊢ 2 * (u b * ip (ind b) f) - … = 1 / OM b * u b ^ 2 + 2 * ∑ x ∈ range nF, BG b x * u b * φ x
    have o := (F.bom b l).2.1
    --> o : 0 < OM b
    have : ip (ind b) (fun y => f y - lc nF φ gg y) = _ := ((((ind_src b).ip n.d.src).sub ((ind_src b).ip np.d.src)).fn fun x => by ring).2
    --> this : (ip (ind b) fun y => f y - lc nF φ gg y) = ip (ind b) f - ip (ind b) (lc nF φ gg)
    rw [show ∑ a ∈ range nF, BG b a * u b * φ a = u b * ip (ind b) (lc nF φ gg) by
      rw [bilI.r (fun _ => (gg_dec _).src) (ind_src _), mul_sum]; simp only [BG_eq F l]; sring, hu, this]
    --> ⊢ 2 * (OM b * (ip (ind b) f - ip (ind b) (lc nF φ gg)) * ip (ind b) f) - OM b * (ip (ind b) f - ip (ind b) (lc nF φ gg)) ^ 2 = 1 / OM b * (OM b * (ip (ind b) f - ip (ind b) (lc nF φ gg))) ^ 2 + 2 * (OM b * (ip (ind b) f - ip (ind b) (lc nF φ gg)) * ip (ind b) (lc nF φ gg))
    field_simp; /-> ⊢ … * (2 * ip (ind b) f - …) = … * (ip (ind b) f - ip (ind b) (lc nF φ gg) + 2 * ip (ind b) (lc nF φ gg)) -/ ring
  have e5 : NN (thp+th1+th0) (kap+ka1+ka0) f f = NN thp kap f f + NN th1 ka1 f f + NN th0 ka0 f f := by unfold NN; /-> ⊢ (thp + th1 + th0) * kin f f + (kap + ka1 + ka0) * ip f f = thp * kin f f + kap * ip f f + (th1 * kin f f + ka1 * ip f f) + (th0 * kin f f + ka0 * ip f f) -/ ring
  have b (n m A x y) : ∑ i ∈ range n, x i * ∑ j ∈ range m, A i j * y j = bf n m A x y := (bf_lin n m A x y).symm
  simp only [mul_sub, sum_sub_distrib, b, ← sq, mul_left_comm _ (2:ℝ), ← mul_sum _ _ (2:ℝ)] at P
  simp only [sub_sq, sum_add_distrib, sum_sub_distrib, mul_assoc (2:ℝ), ← mul_sum _ _ (2:ℝ)] at D
  --> D : ∑ x ∈ range nS, lin nS (CS x) (ff f) ^ 2 - 2 * ∑ i ∈ range nS, lin nS (CS i) (ff f) * lin nB (fun x => YB x i) u + ∑ x ∈ range nS, lin nB (fun x_1 => YB x_1 x) u ^ 2 + … ≤ NN th0 ka0 f f + bf nB nB G5 u u
  simp only [mul_comm (lin nS _ _) (lin nB _ _)] at D
  --> D : … - 2 * ∑ x ∈ range nS, lin nB (fun x_1 => YB x_1 x) u * lin nS (CS x) (ff f) + … + … ≤ NN th0 ka0 f f + bf nB nB G5 u u
  linarith
end LiO
end

/-! ## Ver -/
noncomputable section
open MeasureTheory Finset Real Filter Topology Numerics
set_option maxHeartbeats 400000
namespace LiO
lemma VTt_eq : VTt = VT := by
  funext v a b
  --> v a b : ℕ  ⊢ VTt v a b = VT v a b
  rw [VTt]; split_ifs with c
  swap; /-> c : ¬(VOk v = 1 ∧ b ≤ a)  ⊢ VT v a b = VT v a b -/ rfl
  --> c : VOk v = 1 ∧ b ≤ a
  --> ⊢ V5t v a b (PC a b 0 - VP v 0) (PC a b 1 - VP v 1) (PC a b 2 - VP v 2) = VT v a b
  obtain ⟨h, o⟩ := c
  --> h : VOk v = 1;  o : b ≤ a
  rw [VOk] at h; split_ifs at h with e
  --> e : VDg (VIg v 0) = VD v ∧ VKg (VIg v 0) = 0 ∧ VXg (VIg v 0) = VP v 0 ∧ VDg (VIg v 1) = VD v ∧ VKg (VIg v 1) = 1 ∧ VXg (VIg v 1) = VP v 1 ∧ VDg (VIg v 2) = VD v ∧ VKg (VIg v 2) = 2 ∧ VXg (VIg v 2) = VP v 2
  --> h : 1 = 1
  obtain ⟨e1, e2, e3, e4, e5, e6, e7, e8, e9⟩ := e
  --> e1 : VDg (VIg v 0) = VD v;  e2 : VKg (VIg v 0) = 0;  e3 : VXg (VIg v 0) = VP v 0
  --> e4 : VDg (VIg v 1) = VD v;  e5 : VKg (VIg v 1) = 1;  e6 : VXg (VIg v 1) = VP v 1
  --> e7 : VDg (VIg v 2) = VD v;  e8 : VKg (VIg v 2) = 2;  e9 : VXg (VIg v 2) = VP v 2
  rw [V5t, V4t, VT, V5, V4]; refine rcongr fun j l => ?_
  --> j : ℕ;  l : j < DM (VD v)  ⊢ (long)
  simp only [VEt, e1, e2, e3, e4, e5, e6, e7, e8, e9, o, l, and_self, if_true, ← Real.exp_add]
  exact congrArg (fun t => Real.exp t * _) (by ring)
lemma vpsdOld (F : Facts) : (∀ «v» : ℕ, «v» < (Numerics.«nV») → (Numerics.psd ((Numerics.«nb») + (Numerics.«nm»)) fun «a» «b» : ℕ => (if («a» < (Numerics.«nb»)) then (if («b» < (Numerics.«nb»)) then (((Numerics.«AX» «a» «b») - (if («b» < «a») then ((2 : ℝ) * (Numerics.«VT» «v» «a» «b»)) else (if («b» = «a») then (Numerics.«VT» «v» «a» «b») else (0 : ℝ)))) - ((Numerics.«VS» «v» «a») * (Numerics.«VU» «v» «b»))) else (Numerics.«AY» «a» («b» - (Numerics.«nb»)))) else (if («b» < (Numerics.«nb»)) then (0 : ℝ) else (Numerics.«VQ» «v» («a» - (Numerics.«nb»)) («b» - (Numerics.«nb»)))))))  := by
  have h := F.vpsd
  rw [VTt_eq] at h; exact h
lemma HI.qf {f : ℕ → ℕ → Space → ℝ} {M : ℕ → ℕ → ℝ} (h : ∀ a b, HI volume (f a b) (M a b)) (n x) : HI volume (fun y => LiO.bf n n (fun a b => f a b y) x x) (LiO.bf n n M x x) :=
  (HI.sum (range n) fun i => HI.sum (range n) fun j => (h i j).cm (x i * x j)).to (fun y => by unfold LiO.bf; sring) (by unfold LiO.bf; /-> ⊢ ∑ i ∈ range n, ∑ j ∈ range n, x i * M i j * x j = ∑ i ∈ range n, ∑ i_1 ∈ range n, x i * x i_1 * M i i_1 -/ sring)
lemma gg_pd (a k y) : pd k (gg a) y = -2/SG a * (y k - PX a k) * gg a y := by rw [gg, (G_hg _ _).pd]; /-> ⊢ (fun x => -2 / SG a * (x.ofLp k - (pt (PX a)).ofLp k) * G (SG a) (pt (PX a)) x) y = -2 / SG a * (y.ofLp k - PX a ↑k) * G (SG a) (pt (PX a)) y -/ rfl
lemma VT_hi (v a b) : HI volume (fun y => ∑ j ∈ range (DM (VD v)), DX (VD v) j * (G (DW (VD v) j) (pt (VP v)) y *
    (DT (VD v) j * (gg a y * gg b y) + DG (VD v) j * ∑ k, pd k (gg a) y * pd k (gg b) y))) (VT v a b) := by
  refine HI.sum _ fun j => ?_
  --> j : ℕ  ⊢ (long)
  generalize VD v = d
  --> d : ℕ  ⊢ (long)
  have t := PW_pos a b; have u := DW_pos d j
  --> t : 0 < PW a b;  u : 0 < DW d j  ⊢ (long)
  have w : 0 < PW a b * DW d j / (PW a b + DW d j) := by positivity
  let m := mid (PW a b) (DW d j) (pt (PC a b)) (pt (VP v))
  refine ((((G_hi w m).cm (DT d j)).add ((HI.sum univ fun k => G_mom w m k (PX a k) (PX b k)).cm (VG d j a b))).cm (DX d j * OV a b * nd (PW a b + DW d j) (dd (pt (PC a b)) (pt (VP v))))).to (fun y => ?_) ?_
  --> y : Space
  --> ⊢ DX d j * (G (DW d j) (pt (VP v)) y * (DT d j * (gg a y * gg b y) + DG d j * ∑ k, pd k (gg a) y * pd k (gg b) y)) = DX d j * OV a b * nd (PW a b + DW d j) (dd (pt (PC a b)) (pt (VP v))) * (DT d j * G (PW a b * DW d j / (PW a b + DW d j)) m y + VG d j a b * ∑ i, (y.ofLp i - PX a ↑i) * (y.ofLp i - PX b ↑i) * G (PW a b * DW d j / (PW a b + DW d j)) m y)
  · have := congrArg (· * G (DW d j) (pt (VP v)) y) (gg_mul a b y)
    --> this : gg a y * gg b y * G (DW d j) (pt (VP v)) y = OV a b * G (PW a b) (pt (PC a b)) y * G (DW d j) (pt (VP v)) y
    simp only [mul_assoc (OV a b), G_mul t u] at this
    --> this : … = OV a b * (nd (PW a b + DW d j) (dd (pt (PC a b)) (pt (VP v))) * G (PW a b * DW d j / (PW a b + DW d j)) (mid (PW a b) (DW d j) (pt (PC a b)) (pt (VP v))) y)
    linear_combination (norm := skip) DX d j * (DT d j + VG d j a b * ∑ k : Fin 3, (y k - PX a k) * (y k - PX b k)) * this
    simp only [gg_pd, Fin.sum_univ_three, VG, m]; ring
  · have s : (PC a b 0 - VP v 0) * (PC a b 0 - VP v 0) + (PC a b 1 - VP v 1) * (PC a b 1 - VP v 1) + (PC a b 2 - VP v 2) * (PC a b 2 - VP v 2) = dd (pt (PC a b)) (pt (VP v)) := by
      simp [dd_pt, sum_range_succ, sq]
    have e (k) : m k = PC a b k - VR d j a b * (PC a b k - VP v k) := by simp only [m, mid, pt_ap, VR]; field_simp; /-> ⊢ DW d j * PC a b ↑k + PW a b * VP v ↑k = PC a b ↑k * (PW a b + DW d j) - PW a b * (PC a b ↑k - VP v ↑k) -/ ring
    rw [s, nd_eq _ (dd _ _), VA, neg_mul, show PW a b * DW d j / (PW a b + DW d j) = DW d j * VR d j a b by rw [VR]; /-> ⊢ PW a b * DW d j / (PW a b + DW d j) = DW d j * (PW a b / (PW a b + DW d j)) -/ ring]
    generalize exp _ = z
    --> z : ℝ
    --> ⊢ z * (V0 d a b j + V1 d a b j * ((PC a b 0 - VP v 0) * V3 a b 0 + (PC a b 1 - VP v 1) * V3 a b 1 + (PC a b 2 - VP v 2) * V3 a b 2) + V2 d a b j * dd (pt (PC a b)) (pt (VP v))) = DX d j * OV a b * (nd (PW a b + DW d j) 0 * z) * (DT d j * 1 + VG d j a b * ∑ i, (DW d j * VR d j a b / 2 + (m.ofLp i - PX a ↑i) * (m.ofLp i - PX b ↑i)))
    simp only [← s, e, V0, V1, V2, V3, VB, sum_range_succ, sum_range_zero, Fin.sum_univ_three, Fin.val_zero, Fin.val_one, Fin.val_two]; ring
def AV (v : ℕ) (x w : ℕ → ℝ) (σ : ℝ) : ℝ := bf nb nb AX x x + bf nb nm AY x w + bf nm nm AZ w w + ∑ r ∈ range nm, lin nm (VL v r) w^2 - 1/VY v * σ^2
lemma VQ_eq (v w) : bf nm nm (VQ v) w w = bf nm nm AZ w w + ∑ r ∈ range nm, lin nm (VL v r) w^2 := by unfold VQ; /-> ⊢ bf nm nm (fun i j => AZ i j + ∑ r ∈ range nm, VL v r i * VL v r j) w w = … -/ simp only [bf_add, bf_sum, bf_one, sq]
def Qv (c d v : ℕ) (p : Space) (f : Space → ℝ) : ℝ := ∑ r ∈ range nm, (∑ j ∈ range nm, GF r j * ip (lc nb (CC j) gg) f + ∑ i ∈ range nm, GG r i * lin nm (CZ c i) fun j => ip (lc nb (CC j) gg) f)^2
  + ∑ r ∈ range nm, (lin nm (VL v r) fun i => lin nm (CZ c i) fun j => ip (lc nb (CC j) gg) f)^2 + VY v * ip (yy d p) f^2
def gp (p : Space) : ℝ := ∑ a ∈ range 3, gs (20+a) (20+a) (dd p (pt (NU a)))
def Good (H : (Space → ℝ) → ℝ) (p : Space) : Prop := ∃ Q c, Pay Q c ∧ Ep ≤ gp p - 2*c ∧ ∀ f, Nice f → pot (VV p) f f ≤ H f + Q f
def Ineq (H : (Space → ℝ) → ℝ) : Prop := ∀ f, Nice f → ∀ w : ℕ → ℝ, ∃ x, bf nb nb AX x x + bf nb nm AY x w + bf nm nm AZ w w + NN thp kap (fun y => f y - lc nb x gg y) (fun y => f y - lc nb x gg y) + NN Dfg Dfl (lc nb x gg) (lc nb x gg)
    ≤ H f + ∑ r ∈ range nm, (∑ j ∈ range nm, GF r j * ip (lc nb (CC j) gg) f + ∑ j ∈ range nm, GG r j * w j)^2
lemma third {x : ℝ} (h : 0 ≤ x ∧ x ≤ 1) : ∃ i < 3, ∀ (f : ℝ → ℝ) (C : ℝ), 0 ≤ C → (∀ x, f x = f 0 + x * (f 1 - f 0) + C * x * (1-x)) → (∀ u < 2, Ep ≤ f ((i+u : ℕ)/3)) → Ep ≤ f x := by
  obtain ⟨i, l, a, b⟩ : ∃ i : ℕ, i < 3 ∧ 0 ≤ 3*x-i ∧ 0 ≤ i+1-3*x := by
    obtain a | a := le_total x (1/3); /-> a : x ≤ 1 / 3 -/ · exact ⟨0, by norm_num, by push_cast; linarith, by push_cast; /-> ⊢ 0 ≤ 0 + 1 - 3 * x -/ linarith⟩
    --> a : 1 / 3 ≤ x
    obtain b | b := le_total x (2/3); /-> b : x ≤ 2 / 3 -/ · exact ⟨1, by norm_num, by push_cast; linarith, by push_cast; /-> ⊢ 0 ≤ 1 + 1 - 3 * x -/ linarith⟩
    --> b : 2 / 3 ≤ x
    exact ⟨2, by norm_num, by push_cast; linarith, by push_cast; /-> ⊢ 0 ≤ 2 + 1 - 3 * x -/ linarith⟩
  refine ⟨i, l, fun f C c e k => ?_⟩
  --> f : ℝ → ℝ;  C : ℝ;  c : 0 ≤ C;  e : ∀ (x : ℝ), f x = f 0 + x * (f 1 - f 0) + C * x * (1 - x)
  --> k : ∀ u < 2, Ep ≤ f (↑(i + u) / 3)
  have p := k 0 two_pos; have q := k 1 one_lt_two
  --> p : Ep ≤ f (↑(i + 0) / 3);  q : Ep ≤ f (↑(i + 1) / 3)
  rw [e] at p q ⊢; push_cast at p q
  --> p : Ep ≤ f 0 + (↑i + 0) / 3 * (f 1 - f 0) + C * ((↑i + 0) / 3) * (1 - (↑i + 0) / 3)
  --> q : Ep ≤ f 0 + (↑i + 1) / 3 * (f 1 - f 0) + C * ((↑i + 1) / 3) * (1 - (↑i + 1) / 3)
  --> ⊢ Ep ≤ f 0 + x * (f 1 - f 0) + C * x * (1 - x)
  linarith [mul_le_mul_of_nonneg_left p b, mul_le_mul_of_nonneg_left q a, mul_nonneg c (mul_nonneg a b)]
variable (F : Facts) {H : (Space → ℝ) → ℝ}
include F
lemma vertex {v} (l : v < nV) (x w σ) : ∑ j ∈ range (DM (VD v)), DX (VD v) j * TT (VD v) j (lc nb x gg) σ (pt (VP v)) - Dz (VD v) * σ^2 ≤ AV v x w σ := by
  have P := psd_blk (A := fun a b => AX a b - (if b < a then 2 * VT v a b else if b = a then VT v a b else 0) - VS v a * VU v b) (B := AY) (C := VQ v) (vpsdOld F v l) x w
  --> P : 0 ≤ bf nb nb (fun a b => (AX a b - if b < a then 2 * VT v a b else if b = a then VT v a b else 0) - VS v a * VU v b) x x + bf nb nm AY x w + bf nm nm (VQ v) w w
  rw [bf_sub, bf_sub, bf_one, VQ_eq, bf_tri fun a _ b _ => (VT_hi v a b).eq (VT_hi v b a) fun y => by simp only [Fin.sum_univ_three]; sring] at P
  --> P : 0 ≤ bf nb nb AX x x - bf nb nb (VT v) x x - lin nb (VS v) x * lin nb (VU v) x + bf nb nm AY x w + (bf nm nm AZ w w + ∑ r ∈ range nm, lin nm (VL v r) w ^ 2)
  have S (a) : HI volume (fun y => (∑ j ∈ range (DM (VD v)), DX (VD v) j * DK (VD v) j * G (DW (VD v) j) (pt (VP v)) y) * gg a y) (VS v a) :=
    (HI.sum (range (DM (VD v))) fun j => (G_ov (SG_pos a) (DW_pos (VD v) j) (pt (PX a)) (pt (VP v))).cm (DX (VD v) j * DK (VD v) j)).to (fun y => by rw [sum_mul, gg]; sring) (by rw [dd_pt]; /-> a : ℕ  ⊢ VS v a = ∑ i ∈ range (DM (VD v)), DX (VD v) i * DK (VD v) i * nd (SG a + DW (VD v) i) (∑ k ∈ range 3, (PX a k - VP v k) ^ 2) -/ rfl)
  have L (u : ℕ → Space → ℝ) (y) : lin nb (fun a => u a y) x = lc nb x u y := lin_comm _ _ _
  rw [(HI.sum (range (DM (VD v))) fun j => ((Nice.lc gg_nice nb x).TT (VD v) j σ (pt (VP v))).cm (DX (VD v) j)).eq
    (((HI.qf (VT_hi v) nb x).add ((HI.sum (range nb) fun a => (S a).cm (x a)).cm (2*σ))).add
      ((HI.sum (range (DM (VD v))) fun j => (G_hi (DW_pos (VD v) j) (pt (VP v))).cm (DX (VD v) j * (DK (VD v) j^2/DT (VD v) j))).cm (σ^2))) fun y => by
      --> y : Space  ⊢ (long)
      have (c : ℝ) : ∑ a ∈ range nb, x a * (c * gg a y) = c * lc nb x gg y := by rw [lc, mul_sum]; /-> ⊢ ∑ a ∈ range nb, x a * (c * gg a y) = ∑ i ∈ range nb, c * (x i * gg i y) -/ sring
      simp only [this, Fin.sum_univ_three, bf_sum, bf_cm, bf_add, bf_one, L, L fun a => pd _ (gg a), WW, pd_lc gg_nice]
      simp only [sum_mul, mul_sum, ← sum_add_distrib]; sring, ← lin, lin_comm]
  --> ⊢ bf nb nb (VT v) x x + 2 * σ * lin nb (VS v) x + σ ^ 2 * ∑ i ∈ range (DM (VD v)), DX (VD v) i * (DK (VD v) i ^ 2 / DT (VD v) i) * 1 - Dz (VD v) * σ ^ 2 ≤ AV v x w σ
  have e : lin nb (VU v) x = lin nb (VS v) x / VZ v := by simp only [lin, VU, sum_div]; /-> ⊢ ∑ i ∈ range nb, VS v i / VZ v * x i = ∑ i ∈ range nb, VS v i * x i / VZ v -/ sring
  have z := (F.vidx v l).2
  --> z : 0 < VZ v
  have : 0 ≤ VZ v * σ^2 - 2*σ*lin nb (VS v) x + lin nb (VS v) x * lin nb (VU v) x :=
    (show 0 ≤ (VZ v * σ - lin nb (VS v) x)^2/VZ v by positivity).trans_eq (by rw [e]; field_simp; /-> ⊢ (VZ v * σ - lin nb (VS v) x) ^ 2 = VZ v * σ * (VZ v * σ - lin nb (VS v) x * 2) + lin nb (VS v) x ^ 2 -/ ring)
  simp only [AV, VZ, mul_one] at this ⊢; /-> this : 0 ≤ (Dz (VD v) - 1 / VY v - ∑ j ∈ range (DM (VD v)), DX (VD v) j * (DK (VD v) j ^ 2 / DT (VD v) j)) * σ ^ 2 - 2 * σ * lin nb (VS v) x + lin nb (VS v) x * lin nb (VU v) x  ⊢ … + σ ^ 2 * ∑ x ∈ range (DM (VD v)), DX (VD v) x * (DK (VD v) x ^ 2 / DT (VD v) x) - Dz (VD v) * σ ^ 2 ≤ bf nb nb AX x x + bf nb nm AY x w + bf nm nm AZ w w + ∑ r ∈ range nm, lin nm (VL v r) w ^ 2 - 1 / VY v * σ ^ 2 -/ linarith
lemma Qv_pay (c d v p) (h : 0 < VY v) : Pay (Qv c d v p) (P1 c d v) := by
  have D (j) := Dec.lc gg_dec nb (CC j)
  --> D : ∀ (j : ℕ), Dec (lc nb (CC j) gg)
  have A (z : ℕ → ℝ) : Pay (fun f => (lin nm z fun j => ip (lc nb (CC j) gg) f)^2) (∑ j ∈ range nm, z j^2) := (Pay.sq (Dec.lc D nm z)).to (fun f d => by rw [ip_lc D d]; rfl) (by
    --> z : ℕ → ℝ
    --> ⊢ ip (lc nm z fun i => lc nb (CC i) gg) (lc nm z fun i => lc nb (CC i) gg) ≤ ∑ j ∈ range nm, z j ^ 2
    have := F.cgram z
    rw [← bf, bf_sub, bf_DL, sub_nonneg] at this
    --> this : bf nm nm (fun i j => ∑ b ∈ range nb, CC j b * CO i b) z z ≤ ∑ i ∈ range nm, z i ^ 2
    rw [ip_lc2 D D]; simp only [gg_lc]; /-> ⊢ bf nm nm (fun a b => ∑ b_1 ∈ range nb, CC b b_1 * ∑ a_1 ∈ range nb, CC a a_1 * OV a_1 b_1) z z ≤ ∑ j ∈ range nm, z j ^ 2 -/ exact this)
  refine (((Pay.sum (range nm) fun r _ => A fun j => GF r j + ∑ i ∈ range nm, GG r i * CZ c i j).add (Pay.sum (range nm) fun r _ => A fun j => ∑ i ∈ range nm, VL v r i * CZ c i j)).add
    ((Pay.sq (yy_dec d p)).cm h.le)).to (fun f _ => by simp only [lin_add, lin_sum, lin_cm]; rfl) (le_of_eq ?_)
  --> ⊢ ∑ i ∈ range nm, ∑ j ∈ range nm, (GF i j + ∑ i_1 ∈ range nm, GG i i_1 * CZ c i_1 j) ^ 2 + ∑ i ∈ range nm, ∑ j ∈ range nm, (∑ i_1 ∈ range nm, VL v i i_1 * CZ c i_1 j) ^ 2 + VY v * ip (yy d p) (yy d p) = P1 c d v
  have : ip (yy d p) (yy d p) = _ := (((G_ov (GW_pos (DI d 2) 0) (GW_pos (DI d 2) 0) p p).cm (GC (DI d 2) 0^2)).fn fun x => by rw [yy]; ring).2
  --> this : ip (yy d p) (yy d p) = GC (DI d 2) 0 ^ 2 * nd (GW (DI d 2) 0 + GW (DI d 2) 0) (dd p p)
  rw [this, dd_self]; /-> ⊢ … + VY v * (GC (DI d 2) 0 ^ 2 * nd (GW (DI d 2) 0 + GW (DI d 2) 0) 0) = P1 c d v -/ rfl
lemma good_of (I : Ineq H) {ι : Type} (s : Finset ι) (l : ι → ℝ) (v : ι → ℕ) (c) {d p} (ld : d < nD) (l0 : ∀ i, 0 ≤ l i) (l1 : ∑ i ∈ s, l i = 1) (y : ∀ i ∈ s, 0 < VY (v i))
    (A : ∀ x w σ, ∑ j ∈ range (DM d), TT d j (lc nb x gg) σ p ≤ ∑ i ∈ s, l i * (AV (v i) x w σ + Dz d * σ^2)) (e : Ep ≤ gp p - 2 * ∑ i ∈ s, l i * P1 c d (v i)) : Good H p := by
  refine ⟨_, _, Pay.sum s fun i m => (Qv_pay F c d (v i) p (y i m)).cm (l0 i), e, fun f n => ?_⟩
  --> f : Space → ℝ;  n : Nice f  ⊢ pot (VV p) f f ≤ H f + ∑ i ∈ s, l i * Qv c d (v i) p f
  obtain ⟨x, a⟩ := I f n fun i => lin nm (CZ c i) fun j => ip (lc nb (CC j) gg) f
  --> x : ℕ → ℝ
  obtain ⟨σ, b⟩ := U1 F ld p n (Nice.lc gg_nice nb x)
  --> σ : ℝ
  --> b : pot (VV p) f f ≤ (NN thp kap (fun x_1 => f x_1 - lc nb x gg x_1) fun x_1 => f x_1 - lc nb x gg x_1) + NN Dfg Dfl (lc nb x gg) (lc nb x gg) + 2 * σ * ip (yy d p) f + ∑ j ∈ range (DM d), TT d j (lc nb x gg) σ p - Dz d * σ ^ 2
  have A := A x (fun i => lin nm (CZ c i) fun j => ip (lc nb (CC j) gg) f) σ
  --> A : … ≤ ∑ i ∈ s, l i * (AV (v i) x (fun i => lin nm (CZ c i) fun j => ip (lc nb (CC j) gg) f) σ + Dz d * σ ^ 2)
  generalize ∑ j ∈ range (DM d), TT d j (lc nb x gg) σ p = T at A b
  --> T : ℝ
  --> A : T ≤ ∑ i ∈ s, l i * (AV (v i) x (fun i => lin nm (CZ c i) fun j => ip (lc nb (CC j) gg) f) σ + Dz d * σ ^ 2)
  --> b : pot (VV p) f f ≤ … + T - Dz d * σ ^ 2
  have := A.trans (sum_le_sum (g := fun i => l i * (Qv c d (v i) p f + (H f + T - pot (VV p) f f))) fun i m => mul_le_mul_of_nonneg_left (by
    --> i : ι;  m : i ∈ s
    --> ⊢ AV (v i) x (fun i => lin nm (CZ c i) fun j => ip (lc nb (CC j) gg) f) σ + Dz d * σ ^ 2 ≤ Qv c d (v i) p f + (H f + T - pot (VV p) f f)
    have y := y i m
    --> y : 0 < VY (v i)
    have : 0 ≤ VY (v i) * ip (yy d p) f^2 - 2*σ*ip (yy d p) f + 1/VY (v i) * σ^2 :=
      (show 0 ≤ (VY (v i) * ip (yy d p) f - σ)^2/VY (v i) by positivity).trans_eq (by field_simp; /-> ⊢ (VY (v i) * ip (yy d p) f - σ) ^ 2 = VY (v i) * ip (yy d p) f * (VY (v i) * ip (yy d p) f - σ * 2) + σ ^ 2 -/ ring)
    simp only [AV, Qv]; linarith) (l0 i))
  --> this : T ≤ ∑ i ∈ s, l i * (Qv c d (v i) p f + (H f + T - pot (VV p) f f))
  simp only [mul_add (l _), sum_add_distrib, ← sum_mul, l1] at this; /-> this : T ≤ ∑ x ∈ s, l x * Qv c d (v x) p f + 1 * (H f + T - pot (VV p) f f) -/ linarith
lemma good_cell (I : Ineq H) {c} (lt : c < nC) {p : Space} (m : ∀ k : Fin 3, CL c k ≤ p k ∧ p k ≤ CU c k) : Good H p := by
  obtain ⟨ld, u, V⟩ := F.cidx c lt
  --> ld : CD c < nD;  u : ∀ k < 3, CU c k = CL c k + Dh (CD c)
  --> V : ∀ i < 2, ∀ j < 2, ∀ l < 2, CV c i j l < nV ∧ VD (CV c i j l) = CD c ∧ VP (CV c i j l) 0 = CL c 0 + ↑i * Dh (CD c) ∧ VP (CV c i j l) 1 = CL c 1 + ↑j * Dh (CD c) ∧ VP (CV c i j l) 2 = CL c 2 + ↑l * Dh (CD c)
  obtain ⟨-, h, -, -, -, T, -⟩ := F.dpos _ ld
  --> h : 0 < Dh (CD c);  T : ∀ j < DM (CD c), 0 < DT (CD c) j ∧ 0 ≤ DG (CD c) j
  have (k : Fin 3) : ∃ x, (0 ≤ x ∧ x ≤ 1) ∧ p k = CL c k + x * Dh (CD c) :=
    ⟨(p k - CL c k)/Dh (CD c), ⟨div_nonneg (sub_nonneg.2 (m k).1) h.le, (div_le_one h).2 (by linarith [m k, u k k.2])⟩, by field_simp; /-> k : Fin 3  ⊢ p.ofLp k = CL c ↑k + (p.ofLp k - CL c ↑k) -/ ring⟩
  obtain ⟨x, x0, x1⟩ := this 0; obtain ⟨y, y0, y1⟩ := this 1; obtain ⟨z, z0, z1⟩ := this 2
  --> x : ℝ;  x0 : 0 ≤ x ∧ x ≤ 1;  x1 : p.ofLp 0 = CL c ↑0 + x * Dh (CD c);  y : ℝ;  y0 : 0 ≤ y ∧ y ≤ 1
  --> y1 : p.ofLp 1 = CL c ↑1 + y * Dh (CD c);  z : ℝ;  z0 : 0 ≤ z ∧ z ≤ 1
  --> z1 : p.ofLp 2 = CL c ↑2 + z * Dh (CD c)
  simp only [Fin.val_zero, Fin.val_one, Fin.val_two] at x1 y1 z1
  --> x1 : p.ofLp 0 = CL c 0 + x * Dh (CD c);  y1 : p.ofLp 1 = CL c 1 + y * Dh (CD c)
  --> z1 : p.ofLp 2 = CL c 2 + z * Dh (CD c)
  let s := range 2 ×ˢ range 2 ×ˢ range 2
  let l (i : ℕ × ℕ × ℕ) := wt i.1 x * wt i.2.1 y * wt i.2.2 z
  let v (i : ℕ × ℕ × ℕ) := CV c i.1 i.2.1 i.2.2
  have W {x : ℝ} (h : 0 ≤ x ∧ x ≤ 1) (i) : 0 ≤ wt i x := by unfold wt; /-> ⊢ 0 ≤ if i = 0 then 1 - x else x -/ split_ifs <;> linarith
  have l0 (i) : 0 ≤ l i := mul_nonneg (mul_nonneg (W x0 _) (W y0 _)) (W z0 _)
  have l1 : ∑ i ∈ s, l i = 1 := by simp [s, l, sum_product, sum_range_succ, wt]; /-> ⊢ (1 - x) * (1 - y) * (1 - z) + (1 - x) * (1 - y) * z + ((1 - x) * y * (1 - z) + (1 - x) * y * z) + (x * (1 - y) * (1 - z) + x * (1 - y) * z + (x * y * (1 - z) + x * y * z)) = 1 -/ ring
  have V' (i) (m : i ∈ s) := have : i.1 < 2 ∧ i.2.1 < 2 ∧ i.2.2 < 2 := by simpa only [s, mem_product, mem_range] using m
    V _ this.1 _ this.2.1 _ this.2.2
  --> V' : ∀ i ∈ s, CV c i.1 i.2.1 i.2.2 < nV ∧ VD (CV c i.1 i.2.1 i.2.2) = CD c ∧ VP (CV c i.1 i.2.1 i.2.2) 0 = CL c 0 + ↑i.1 * Dh (CD c) ∧ VP (CV c i.1 i.2.1 i.2.2) 1 = CL c 1 + ↑i.2.1 * Dh (CD c) ∧ VP (CV c i.1 i.2.1 i.2.2) 2 = CL c 2 + ↑i.2.2 * Dh (CD c)
  refine good_of F I s l v c ld l0 l1 (fun i m => (F.vidx _ (V' i m).1).1) (fun a w σ => ?_) ?_
  --> a w : ℕ → ℝ;  σ : ℝ
  --> ⊢ ∑ j ∈ range (DM (CD c)), TT (CD c) j (lc nb a gg) σ p ≤ ∑ i ∈ s, l i * (AV (v i) a w σ + Dz (CD c) * σ ^ 2)
  · refine le_trans (b := ∑ i ∈ s, l i * ∑ j ∈ range (DM (CD c)), DX (CD c) j * TT (CD c) j (lc nb a gg) σ (pt (VP (v i)))) ?_ (sum_le_sum fun i m => mul_le_mul_of_nonneg_left ?_ (l0 i))
    swap; /-> i : ℕ × ℕ × ℕ;  m : i ∈ s  ⊢ ∑ j ∈ range (DM (CD c)), DX (CD c) j * TT (CD c) j (lc nb a gg) σ (pt (VP (v i))) ≤ AV (v i) a w σ + Dz (CD c) * σ ^ 2 -/ · have := vertex F (V' i m).1 a w σ; /-> this : ∑ j ∈ range (DM (VD (CV c i.1 i.2.1 i.2.2))), DX (VD (CV c i.1 i.2.1 i.2.2)) j * TT (VD (CV c i.1 i.2.1 i.2.2)) j (lc nb a gg) σ (pt (VP (CV c i.1 i.2.1 i.2.2))) - Dz (VD (CV c i.1 i.2.1 i.2.2)) * σ ^ 2 ≤ AV (CV c i.1 i.2.1 i.2.2) a w σ -/ rwa [(V' i m).2.1, sub_le_iff_le_add] at this
    --> ⊢ … ≤ ∑ i ∈ s, l i * ∑ j ∈ range (DM (CD c)), DX (CD c) j * TT (CD c) j (lc nb a gg) σ (pt (VP (v i)))
    simp only [mul_sum]; rw [sum_comm]; refine rle fun j o => ?_
    --> j : ℕ;  o : j < DM (CD c)
    --> ⊢ TT (CD c) j (lc nb a gg) σ p ≤ ∑ x ∈ s, l x * (DX (CD c) j * TT (CD c) j (lc nb a gg) σ (pt (VP (v x))))
    have n := Nice.lc gg_nice nb a; generalize lc nb a gg = χ at n
    --> χ : Space → ℝ;  n : Nice χ
    --> ⊢ TT (CD c) j χ σ p ≤ ∑ x ∈ s, l x * (DX (CD c) j * TT (CD c) j χ σ (pt (VP (v x))))
    refine (n.TT _ _ _ _).le (HI.sum s fun i => ((n.TT _ _ _ _).cm _).cm _) fun r => ?_
    --> r : Space
    --> ⊢ G (DW (CD c) j) p r * WW (CD c) j χ σ r ≤ ∑ i ∈ s, l i * (DX (CD c) j * (G (DW (CD c) j) (pt (VP (v i))) r * WW (CD c) j χ σ r))
    simp only [← mul_assoc, ← sum_mul]
    --> ⊢ … ≤ (∑ i ∈ s, l i * DX (CD c) j * G (DW (CD c) j) (pt (VP (v i))) r) * WW (CD c) j χ σ r
    obtain ⟨t1, t2⟩ := T j o; have t := DW_pos (CD c) j
    --> t1 : 0 < DT (CD c) j;  t2 : 0 ≤ DG (CD c) j;  t : 0 < DW (CD c) j
    refine mul_le_mul_of_nonneg_right ?_ ((show 0 ≤ (DT (CD c) j * χ r + DK (CD c) j * σ)^2/DT (CD c) j + DG (CD c) j * ∑ k, pd k χ r^2 by positivity).trans_eq (by
      --> ⊢ (DT (CD c) j * χ r + DK (CD c) j * σ) ^ 2 / DT (CD c) j + DG (CD c) j * ∑ k, pd k χ r ^ 2 = WW (CD c) j χ σ r
      simp only [WW, Fin.sum_univ_three]; field_simp; /-> ⊢ … + DT (CD c) j * DG (CD c) j * (pd 0 χ r ^ 2 + pd 1 χ r ^ 2 + pd 2 χ r ^ 2) = DT (CD c) j * (DT (CD c) j * χ r ^ 2 + DG (CD c) j * (pd 0 χ r ^ 2 + pd 1 χ r ^ 2 + pd 2 χ r ^ 2) + χ r * DK (CD c) j * σ * 2) + DK (CD c) j ^ 2 * σ ^ 2 -/ ring))
    --> ⊢ G (DW (CD c) j) p r ≤ ∑ i ∈ s, l i * DX (CD c) j * G (DW (CD c) j) (pt (VP (v i))) r
    have J := convexOn_exp.map_sum_le (t := s) (p := fun i => 3 * (Dh (CD c)^2/4)/DW (CD c) j + -dd r (pt (VP (v i)))/DW (CD c) j) (fun i _ => l0 i) l1 fun _ _ => trivial
    --> J : rexp (∑ i ∈ s, l i • (3 * (Dh (CD c) ^ 2 / 4) / DW (CD c) j + -dd r (pt (VP (v i))) / DW (CD c) j)) ≤ ∑ i ∈ s, l i • rexp (3 * (Dh (CD c) ^ 2 / 4) / DW (CD c) j + -dd r (pt (VP (v i))) / DW (CD c) j)
    simp only [G, nd, ← mul_div_assoc, ← sum_div]; gcongr
    --> ⊢ rexp (-dd r p / DW (CD c) j) ≤ ∑ i ∈ s, l i * DX (CD c) j * rexp (-dd r (pt (VP (v i))) / DW (CD c) j)
    refine le_trans (exp_le_exp.2 ((le_add_of_nonneg_right (show 0 ≤ Dh (CD c)^2 * ((x-1/2)^2+(y-1/2)^2+(z-1/2)^2)/DW (CD c) j by positivity)).trans_eq ?_)) (J.trans_eq (by simp only [exp_add, smul_eq_mul, DX, mul_assoc]))
    --> ⊢ -dd r p / DW (CD c) j + Dh (CD c) ^ 2 * ((x - 1 / 2) ^ 2 + (y - 1 / 2) ^ 2 + (z - 1 / 2) ^ 2) / DW (CD c) j = ∑ i ∈ s, l i • (3 * (Dh (CD c) ^ 2 / 4) / DW (CD c) j + -dd r (pt (VP (v i))) / DW (CD c) j)
    simp only [dd, Fin.sum_univ_three, pt_ap, Fin.val_zero, Fin.val_one, Fin.val_two, x1, y1, z1, v]
    --> ⊢ -((r.ofLp 0 - (CL c 0 + x * Dh (CD c))) ^ 2 + (r.ofLp 1 - (CL c 1 + y * Dh (CD c))) ^ 2 + (r.ofLp 2 - (CL c 2 + z * Dh (CD c))) ^ 2) / DW (CD c) j + … = ∑ x ∈ s, l x • (… + -((r.ofLp 0 - VP (CV c x.1 x.2.1 x.2.2) 0) ^ 2 + (r.ofLp 1 - VP (CV c x.1 x.2.1 x.2.2) 1) ^ 2 + (r.ofLp 2 - VP (CV c x.1 x.2.1 x.2.2) 2) ^ 2) / DW (CD c) j)
    rw [sum_congr rfl fun i m => by rw [(V' i m).2.2.1, (V' i m).2.2.2.1, (V' i m).2.2.2.2]]
    --> ⊢ … = ∑ i ∈ s, l i • (… + -((r.ofLp 0 - (CL c 0 + ↑i.1 * Dh (CD c))) ^ 2 + (r.ofLp 1 - (CL c 1 + ↑i.2.1 * Dh (CD c))) ^ 2 + (r.ofLp 2 - (CL c 2 + ↑i.2.2 * Dh (CD c))) ^ 2) / DW (CD c) j)
    simp [s, l, sum_product, sum_range_succ, wt]; ring
  --> ⊢ Ep ≤ gp p - 2 * ∑ i ∈ s, l i * P1 c (CD c) (v i)
  · obtain ⟨i, i3, X⟩ := third x0; obtain ⟨j, j3, Y⟩ := third y0; obtain ⟨k, k3, Z⟩ := third z0
    --> i : ℕ;  i3 : i < 3
    --> X : ∀ (f : ℝ → ℝ) (C : ℝ), 0 ≤ C → (∀ (x : ℝ), f x = f 0 + x * (f 1 - f 0) + C * x * (1 - x)) → (∀ u < 2, Ep ≤ f (↑(i + u) / 3)) → Ep ≤ f x
    --> j : ℕ;  j3 : j < 3
    --> Y : ∀ (f : ℝ → ℝ) (C : ℝ), 0 ≤ C → (∀ (x : ℝ), f x = f 0 + x * (f 1 - f 0) + C * x * (1 - x)) → (∀ u < 2, Ep ≤ f (↑(j + u) / 3)) → Ep ≤ f y
    --> k : ℕ;  k3 : k < 3
    --> Z : ∀ (f : ℝ → ℝ) (C : ℝ), 0 ≤ C → (∀ (x : ℝ), f x = f 0 + x * (f 1 - f 0) + C * x * (1 - x)) → (∀ u < 2, Ep ≤ f (↑(k + u) / 3)) → Ep ≤ f z
    have C : 0 ≤ (∑ a ∈ range 3, P5 c a i j k 1) * Dh (CD c)^2 := mul_nonneg (sum_nonneg fun a m => by
      --> a : ℕ;  m : a ∈ range 3  ⊢ 0 ≤ P5 c a i j k 1
      rw [P5, gv_eq]; exact sum_nonneg fun b n => mul_nonneg (mul_nonneg (F.gpos a (mem_range.1 m) b (mem_range.1 n)) (pow_pos (GA_pos _ _) _).le) (nd_nn _ _)) (sq_nonneg _)
    have : Ep ≤ P6 c i j k x y z := by
      refine X (P6 c i j k · y z) _ C ?_ fun a a2 => Y (P6 c i j k _ · z) _ C ?_ fun b b2 => Z (P6 c i j k _ _) _ C ?_ (F.cost c lt i i3 j j3 k k3 a a2 b b2)
      --> ⊢ ∀ (x : ℝ), P6 c i j k x y z = P6 c i j k 0 y z + x * (P6 c i j k 1 y z - P6 c i j k 0 y z) + (∑ a ∈ range 3, P5 c a i j k 1) * Dh (CD c) ^ 2 * x * (1 - x)
      all_goals intro t; simp only [P6, P3, PS, sum_range_succ, sum_range_zero, wt, ↓reduceIte, one_ne_zero]; ring
    refine this.trans (sub_le_sub (rle fun a o => ?_) (le_of_eq (by simp only [s, l, v, sum_product, P3, P2])))
    --> a : ℕ;  o : a < 3
    --> ⊢ P5 c a i j k 0 - P5 c a i j k 1 * (PS c a x y z - P4 c a i j k) ≤ gs (20 + a) (20 + a) (dd p (pt (NU a)))
    rw [show dd p (pt (NU a)) = PS c a x y z by simp [dd, Fin.sum_univ_three, x1, y1, z1, PS], ← gv0]
    --> ⊢ P5 c a i j k 0 - P5 c a i j k 1 * (PS c a x y z - P4 c a i j k) ≤ gv (20 + a) (20 + a) 0 0 (PS c a x y z)
    simp only [P5, gv, sum_mul, ← sum_sub_distrib]; refine rle fun b q => ?_
    --> b : ℕ;  q : b < GN (20 + a)
    --> ⊢ GC (20 + a) b * GM (20 + a) 0 b * rexp (-((GA (20 + a) b - 0) * P4 c a i j k)) - GC (20 + a) b * GM (20 + a) 1 b * rexp (-((GA (20 + a) b - 0) * P4 c a i j k)) * (PS c a x y z - P4 c a i j k) ≤ GC (20 + a) b * GM (20 + a) 0 b * rexp (-((GA (20 + a) b - 0) * PS c a x y z))
    generalize PS c a x y z = s; generalize P4 c a i j k = t
    --> l1 : ∑ i ∈ s✝, l i = 1;  V' : ∀ i ∈ s✝, …;  s t : ℝ
    --> ⊢ GC (20 + a) b * GM (20 + a) 0 b * rexp (-((GA (20 + a) b - 0) * t)) - GC (20 + a) b * GM (20 + a) 1 b * rexp (-((GA (20 + a) b - 0) * t)) * (s - t) ≤ GC (20 + a) b * GM (20 + a) 0 b * rexp (-((GA (20 + a) b - 0) * s))
    have := mul_le_mul_of_nonneg_left (add_one_le_exp (-(GA (20+a) b * s) - -(GA (20+a) b * t))) (exp_nonneg (-(GA (20+a) b * t)))
    --> this : rexp (-(GA (20 + a) b * t)) * (-(GA (20 + a) b * s) - -(GA (20 + a) b * t) + 1) ≤ rexp (-(GA (20 + a) b * t)) * rexp (-(GA (20 + a) b * s) - -(GA (20 + a) b * t))
    rw [← exp_add, add_sub_cancel] at this
    --> this : rexp (-(GA (20 + a) b * t)) * (-(GA (20 + a) b * s) - -(GA (20 + a) b * t) + 1) ≤ rexp (-(GA (20 + a) b * s))
    simp only [GM, sub_zero]; /-> ⊢ GC (20 + a) b * (GA (20 + a) b ^ 0 * nd (GW (20 + a) b) 0) * rexp (-(GA (20 + a) b * t)) - GC (20 + a) b * (GA (20 + a) b ^ 1 * nd (GW (20 + a) b) 0) * rexp (-(GA (20 + a) b * t)) * (s - t) ≤ GC (20 + a) b * (GA (20 + a) b ^ 0 * nd (GW (20 + a) b) 0) * rexp (-(GA (20 + a) b * s)) -/ linarith [mul_le_mul_of_nonneg_left this (mul_nonneg (F.gpos a o b q) (nd_nn (GW (20+a) b) 0))]
lemma good_far (I : Ineq H) {p : Space} (h : ∀ a < nb, CR^2 ≤ dd (pt (PX a)) p) : Good H p := by
  obtain ⟨ld, y, z, K, P⟩ := F.far
  --> ld : dF < nD;  y : 0 < VY nV;  z : 1 / VY nV ≤ Dz dF;  K : ∀ j < DM dF, DK dF j = 0
  --> P : psd (nb + nm) fun a b => if a < nb then if b < nb then AX a b - if a = b then FF a else 0 else AY a (b - nb) else if b < nb then 0 else VQ nV (a - nb) (b - nb)
  obtain ⟨-, -, -, -, -, T, -⟩ := F.dpos _ ld
  --> T : ∀ j < DM dF, 0 < DT dF j ∧ 0 ≤ DG dF j
  refine good_of F I {()} (fun _ => 1) (fun _ => nV) nC ld (fun _ => zero_le_one) (by simp) (fun _ _ => y) (fun x w σ => ?_) ?_
  --> x w : ℕ → ℝ;  σ : ℝ
  --> ⊢ ∑ j ∈ range (DM dF), TT dF j (lc nb x gg) σ p ≤ ∑ i ∈ {()}, 1 * (AV nV x w σ + Dz dF * σ ^ 2)
  · have P := psd_blk (A := fun a b => AX a b - if a = b then FF a else 0) (B := AY) (C := VQ nV) P x w
    --> P : 0 ≤ bf nb nb (fun a b => AX a b - if a = b then FF a else 0) x x + bf nb nm AY x w + bf nm nm (VQ nV) w w
    rw [bf_sub, bf_diag, VQ_eq] at P
    --> P : 0 ≤ bf nb nb AX x x - ∑ i ∈ range nb, FF i * x i ^ 2 + bf nb nm AY x w + (bf nm nm AZ w w + ∑ r ∈ range nm, lin nm (VL nV r) w ^ 2)
    have : ∑ j ∈ range (DM dF), TT dF j (lc nb x gg) σ p ≤ ∑ a ∈ range nb, FF a * x a^2 := by
      simp only [FF, sum_mul]; rw [sum_comm]; refine rle fun j o => ?_
      --> j : ℕ;  o : j < DM dF
      --> ⊢ TT dF j (lc nb x gg) σ p ≤ ∑ x_1 ∈ range nb, ↑nb * nd (SG x_1) 0 * (DT dF j + DG dF j * (4 / SG x_1)) * nd (SG x_1 + DW dF j) (CR ^ 2) * x x_1 ^ 2
      obtain ⟨t1, t2⟩ := T j o
      --> t1 : 0 < DT dF j;  t2 : 0 ≤ DG dF j
      refine (((Nice.lc gg_nice nb x).TT _ _ _ _).le (HI.sum (range nb) fun a => (G_ov (SG_pos a) (DW_pos dF j) (pt (PX a)) p).cm (nb * nd (SG a) 0 * (DT dF j + DG dF j * (4/SG a)) * x a^2)) fun r => ?_).trans (rle fun a l => ?_)
      --> r : Space
      --> ⊢ G (DW dF j) p r * WW dF j (lc nb x gg) σ r ≤ ∑ i ∈ range nb, ↑nb * nd (SG i) 0 * (DT dF j + DG dF j * (4 / SG i)) * x i ^ 2 * (G (SG i) (pt (PX i)) r * G (DW dF j) p r)
      · have S (u : ℕ → Space → ℝ) : lc nb x u r * lc nb x u r ≤ nb * ∑ a ∈ range nb, (x a * u a r)^2 := by
          simpa only [card_range, ← sq, lc] using sq_sum_le_card_mul_sum_sq (s := range nb) (f := fun a => x a * u a r)
        have g : 0 ≤ G (DW dF j) p r := nd_nn _ _
        simp only [WW, K j o, pd_lc gg_nice, zero_mul, zero_pow two_ne_zero, zero_div, add_zero]
        --> ⊢ G (DW dF j) p r * (DT dF j * (lc nb x gg r * lc nb x gg r) + DG dF j * ∑ x_1, lc nb x (fun i => pd x_1 (gg i)) r * lc nb x (fun i => pd x_1 (gg i)) r) ≤ …
        refine (mul_le_mul_of_nonneg_left (add_le_add (mul_le_mul_of_nonneg_left (S _) t1.le) (mul_le_mul_of_nonneg_left (sum_le_sum fun k _ => S _) t2)) g).trans ?_
        --> ⊢ G (DW dF j) p r * (DT dF j * (↑nb * ∑ a ∈ range nb, (x a * gg a r) ^ 2) + DG dF j * ∑ i, ↑nb * ∑ a ∈ range nb, (x a * pd i (gg a) r) ^ 2) ≤ …
        rw [Fin.sum_univ_three]; simp only [mul_sum, ← sum_add_distrib]; refine rle fun a _ => ?_
        --> a : ℕ;  x✝ : a < nb
        --> ⊢ G (DW dF j) p r * (DT dF j * (↑nb * (x a * gg a r) ^ 2) + DG dF j * (↑nb * (x a * pd 0 (gg a) r) ^ 2 + ↑nb * (x a * pd 1 (gg a) r) ^ 2 + ↑nb * (x a * pd 2 (gg a) r) ^ 2)) ≤ ↑nb * nd (SG a) 0 * (DT dF j + DG dF j * (4 / SG a)) * x a ^ 2 * (G (SG a) (pt (PX a)) r * G (DW dF j) p r)
        have s := SG_pos a; have g1 : 0 ≤ gg a r := nd_nn _ _
        --> s : 0 < SG a
        have b1 : gg a r ≤ nd (SG a) 0 := nd_anti s (dd_pos _ _)
        have b2 : gg a r * (1/SG a * dd r (pt (PX a))) ≤ nd (SG a) 0 := by
          rw [gg, G, nd_eq _ (dd _ _), mul_assoc]; refine mul_le_of_le_one_right (nd_nn _ _) ?_
          --> ⊢ rexp (-(1 / SG a * dd r (pt (PX a)))) * (1 / SG a * dd r (pt (PX a))) ≤ 1
          rw [exp_neg, inv_mul_le_iff₀ (exp_pos _)]; /-> ⊢ 1 / SG a * dd r (pt (PX a)) ≤ rexp (1 / SG a * dd r (pt (PX a))) * 1 -/ linarith [add_one_le_exp (1/SG a * dd r (pt (PX a)))]
        have := mul_le_mul_of_nonneg_left (add_le_add (mul_le_mul_of_nonneg_left b1 t1.le) (mul_le_mul_of_nonneg_left b2 (show 0 ≤ DG dF j * (4/SG a) by positivity)))
          (show 0 ≤ nb * x a^2 * G (DW dF j) p r * gg a r by positivity)
        --> this : ↑nb * x a ^ 2 * G (DW dF j) p r * gg a r * (DT dF j * gg a r + DG dF j * (4 / SG a) * (gg a r * (1 / SG a * dd r (pt (PX a))))) ≤ ↑nb * x a ^ 2 * G (DW dF j) p r * gg a r * (DT dF j * nd (SG a) 0 + DG dF j * (4 / SG a) * nd (SG a) 0)
        refine le_trans (le_of_eq ?_) (this.trans_eq (by rw [gg]; /-> ⊢ ↑nb * x a ^ 2 * G (DW dF j) p r * G (SG a) (pt (PX a)) r * (DT dF j * nd (SG a) 0 + DG dF j * (4 / SG a) * nd (SG a) 0) = … -/ ring))
        --> ⊢ … = ↑nb * x a ^ 2 * G (DW dF j) p r * gg a r * (DT dF j * gg a r + DG dF j * (4 / SG a) * (gg a r * (1 / SG a * dd r (pt (PX a)))))
        simp only [gg_pd, dd, Fin.sum_univ_three, pt_ap]; /-> ⊢ G (DW dF j) p r * (… + DG dF j * (↑nb * (x a * (-2 / SG a * (r.ofLp 0 - PX a ↑0) * gg a r)) ^ 2 + ↑nb * (x a * (-2 / SG a * (r.ofLp 1 - PX a ↑1) * gg a r)) ^ 2 + ↑nb * (x a * (-2 / SG a * (r.ofLp 2 - PX a ↑2) * gg a r)) ^ 2)) = … * (DT dF j * gg a r + DG dF j * (4 / SG a) * (gg a r * (1 / SG a * ((r.ofLp 0 - PX a ↑0) ^ 2 + (r.ofLp 1 - PX a ↑1) ^ 2 + (r.ofLp 2 - PX a ↑2) ^ 2)))) -/ ring
      --> a : ℕ;  l : a < nb
      --> ⊢ ↑nb * nd (SG a) 0 * (DT dF j + DG dF j * (4 / SG a)) * x a ^ 2 * nd (SG a + DW dF j) (dd (pt (PX a)) p) ≤ ↑nb * nd (SG a) 0 * (DT dF j + DG dF j * (4 / SG a)) * nd (SG a + DW dF j) (CR ^ 2) * x a ^ 2
      · have := SG_pos a; have := nd_nn (SG a) 0
        --> this✝ : 0 < SG a;  this : 0 ≤ nd (SG a) 0
        rw [mul_right_comm]; gcongr; /-> ⊢ nd (SG a + DW dF j) (dd (pt (PX a)) p) ≤ nd (SG a + DW dF j) (CR ^ 2) -/ exact nd_anti (add_pos (SG_pos a) (DW_pos _ _)) (h a l)
    simp only [sum_singleton, AV]; /-> ⊢ … ≤ 1 * (bf nb nb AX x x + bf nb nm AY x w + bf nm nm AZ w w + ∑ r ∈ range nm, lin nm (VL nV r) w ^ 2 - 1 / VY nV * σ ^ 2 + Dz dF * σ ^ 2) -/ linarith [mul_le_mul_of_nonneg_right z (sq_nonneg σ)]
  --> ⊢ Ep ≤ gp p - 2 * ∑ i ∈ {()}, 1 * P1 nC dF nV
  · have : 0 ≤ gp p := sum_nonneg fun a m => sum_nonneg fun b n => mul_nonneg (F.gpos a (mem_range.1 m) b (mem_range.1 n)) (nd_nn _ _)
    rw [sum_singleton]; /-> ⊢ Ep ≤ gp p - 2 * (1 * P1 nC dF nV) -/ linarith [F.fcost]
lemma good (I : Ineq H) {p : Space} (x : 0 ≤ p 0) (y : 0 ≤ p 1) : Good H p := by
  have T (t) (l : t < nCT+1) (m : ∀ k : Fin 3, CL t k ≤ p k ∧ p k ≤ CU t k) : Good H p := by
    induction t using Nat.strong_induction_on with | _ t ih => ?_
    --> ih : ∀ m < t, m < nCT + 1 → (∀ (k : Fin 3), CL m ↑k ≤ p.ofLp k ∧ p.ofLp k ≤ CU m ↑k) → Good H p
    obtain l | ⟨k, a, b, h⟩ := F.ctree t l
    --> l : t < nC
    · exact good_cell F I l m
    --> k : CK t < 3;  a : CA t < t;  b : CB t < t
    --> h : ∀ k < 3, CL (CA t) k ≤ CL t k ∧ CU t k ≤ CU (CB t) k ∧ if k = CK t then CL (CB t) k ≤ CU (CA t) k else CU t k ≤ CU (CA t) k ∧ CL (CB t) k ≤ CL t k
    obtain o | o := le_total (p ⟨_, k⟩) (CU (CA t) (CK t))
    --> o : p.ofLp ⟨CK t, k⟩ ≤ CU (CA t) (CK t)
    on_goal 1 => refine ih _ a (by omega) fun j => ?_
    on_goal 2 => refine ih _ b (by omega) fun j => ?_
    --> j : Fin 3  ⊢ CL (CA t) ↑j ≤ p.ofLp j ∧ p.ofLp j ≤ CU (CA t) ↑j
    all_goals
      have h := h j j.2; have m := m j
      split_ifs at h with e
      · simp only [← e, Fin.eta] at o; constructor <;> linarith
      · constructor <;> linarith
  by_cases m : ∀ k : Fin 3, CL nCT k ≤ p k ∧ p k ≤ CU nCT k
  --> m : ∀ (k : Fin 3), CL nCT ↑k ≤ p.ofLp k ∧ p.ofLp k ≤ CU nCT ↑k
  · exact T _ (by omega) m
  --> m : ¬∀ (k : Fin 3), CL nCT ↑k ≤ p.ofLp k ∧ p.ofLp k ≤ CU nCT ↑k
  obtain ⟨k, m⟩ := not_forall.1 m
  --> k : Fin 3;  m : ¬(CL nCT ↑k ≤ p.ofLp k ∧ p.ofLp k ≤ CU nCT ↑k)
  obtain ⟨a, b, c, d⟩ := F.croot
  --> a : CL nCT 0 = 0;  b : CL nCT 1 = 0;  c : 0 ≤ CR
  --> d : ∀ a < nb, CL nCT 2 + CR ≤ PX a 2 ∧ ∀ k < 3, PX a k + CR ≤ CU nCT k
  refine good_far F I fun i l => le_trans ?_ (single_le_sum (f := fun k => (pt (PX i) k - p k)^2) (fun _ _ => sq_nonneg _) (mem_univ k))
  --> i : ℕ;  l : i < nb  ⊢ CR ^ 2 ≤ ((pt (PX i)).ofLp k - p.ofLp k) ^ 2
  rw [← sq_abs (_ - p k), pt_ap]; gcongr; by_contra! h; rw [abs_lt] at h
  --> h : -CR < PX i ↑k - p.ofLp k ∧ PX i ↑k - p.ofLp k < CR  ⊢ False
  refine m ⟨?_, by linarith [(d i l).2 k k.2]⟩
  --> ⊢ CL nCT ↑k ≤ p.ofLp k
  obtain rfl | rfl | rfl : k = 0 ∨ k = 1 ∨ k = 2 := by omega
  --> ⊢ CL nCT ↑0 ≤ p.ofLp 0
  exacts [a.trans_le x, b.trans_le y, by simp only [Fin.val_two] at h ⊢; /-> m : ¬(CL nCT ↑2 ≤ p.ofLp 2 ∧ p.ofLp 2 ≤ CU nCT ↑2);  h : -CR < PX i 2 - p.ofLp 2 ∧ PX i 2 - p.ofLp 2 < CR  ⊢ CL nCT 2 ≤ p.ofLp 2 -/ linarith [(d i l).1]]
end LiO
end

/-! ## Up -/
noncomputable section
open MeasureTheory Finset Real Filter Topology Numerics
set_option maxHeartbeats 400000
namespace LiO
def CJ (f : ℝ → X → ℝ) : Prop := ∃ J : ℝ → ℝ, Continuous J ∧ ∀ t, HI volume (f t) (J t)
lemma CJ.add {f g} (a : CJ f) (b : CJ g) : CJ fun t x => f t x + g t x := let ⟨_, c, i⟩ := a; let ⟨_, d, j⟩ := b; ⟨_, c.add d, fun t => (i t).add (j t)⟩
lemma CJ.cm {f} (a : CJ f) {u : ℝ → ℝ} (h : Continuous u) : CJ fun t x => u t * f t x := let ⟨_, c, i⟩ := a; ⟨_, h.mul c, fun t => (i t).cm (u t)⟩
lemma CJ.sum {n} {f : Fin n → ℝ → X → ℝ} (a : ∀ i, CJ (f i)) : CJ fun t x => ∑ i, f i t x := by
  choose J c i using a; /-> J : Fin n → ℝ → ℝ;  c : ∀ (i : Fin n), Continuous (J i);  i : ∀ (i : Fin n) (t : ℝ), HI volume (f i t) (J i t) -/ exact ⟨_, continuous_finsetSum univ fun k _ => c k, fun t => HI.sum _ fun k => i k t⟩
lemma Dec.ci {u f : X → ℝ} (d : Dec u) (i : Integrable f) : CJ fun t x => u (t • x) * f x := by
  obtain ⟨C, b⟩ := d.bdd; have c := d.1
  --> C : ℝ;  b : ∀ (x : X), |u x| ≤ C;  c : Continuous u
  have I (t : ℝ) : Integrable fun x => u (t • x) * f x := i.bdd_mul (c := C) (by fun_prop) (.of_forall fun _ => b _)
  exact ⟨_, continuous_of_dominated (bound := fun x => C * ‖f x‖) (fun t => (I t).1) (fun t => .of_forall fun x => by rw [norm_mul]; gcongr; exact b _) (i.norm.const_mul C) (.of_forall fun x => by fun_prop), fun t => .of (I t)⟩
lemma bump : ∃ b : X → ℝ, ContDiff ℝ (⊤ : ℕ∞) b ∧ HasCompactSupport b ∧ b 0 = 1 ∧ ∀ (σ : Pe) x, b (x ∘ σ) = b x := by
  have β : ContDiffBump (0 : Space) := default
  refine ⟨fun x => ∏ i, β (x i), contDiff_prod fun i _ => β.contDiff.comp (contDiff_apply ℝ Space i), .intro (isCompact_univ_pi fun _ => β.hasCompactSupport) fun x h => ?_,
    prod_eq_one fun _ _ => β.one_of_mem_closedBall (Metric.mem_closedBall_self β.rIn_pos.le), fun σ x => Equiv.prod_comp σ fun i => β (x i)⟩
  --> x : X;  h : x ∉ Set.univ.pi fun x => tsupport ↑β  ⊢ ∏ i, ↑β (x i) = 0
  obtain ⟨i, h⟩ := not_forall.1 (Set.mem_univ_pi.not.1 h)
  --> i : Fin 19;  h : x i ∉ tsupport ↑β
  exact prod_eq_zero (mem_univ i) (image_eq_zero_of_notMem_tsupport h)
lemma cutoff {ψ : X → ℝ} {p N H e} (s : ContDiff ℝ (⊤ : ℕ∞) ψ) (pa : Pauli 10 ψ) (n : HI volume (ψ · ^2) N) (n0 : 0 < N) (d : ∀ i k, Integrable (DN i k ψ · ^2))
    (v : Integrable fun x => Vp p x * ψ x^2) (h : HI volume (En p ψ) H) (l : H < e * N) : ∃ φ, St φ ∧ ∫ x, En p φ x < e := by
  obtain ⟨b, bs, bc, b0, bp⟩ := bump
  --> b : X → ℝ;  bs : ContDiff ℝ (↑⊤) b;  bc : HasCompactSupport b;  b0 : b 0 = 1
  --> bp : ∀ (σ : Pe) (x : Fin 19 → Space), b (x ∘ ⇑σ) = b x
  have B := Dec.cpt bs.continuous bc
  --> B : Dec b
  have B' (i k) : Dec (DN i k b) := .cpt ((bs.continuous_fderiv (by simp)).clm_apply continuous_const) (bc.fderiv_apply ℝ _)
  have m (i k) : Integrable fun x => ψ x * DN i k ψ x := ((memLp_two_iff_integrable_sq s.continuous.aestronglyMeasurable).2 n.1).integrable_mul
    ((memLp_two_iff_integrable_sq (f := DN i k ψ) ((s.continuous_fderiv (by simp)).clm_apply continuous_const).aestronglyMeasurable).2 (d i k))
  obtain ⟨M, mc, mi⟩ := B.sq.ci n.1
  --> M : ℝ → ℝ;  mc : Continuous M
  --> mi : ∀ (t : ℝ), HI volume ((fun t x => b (t • x) ^ 2 * ψ x ^ 2) t) (M t)
  obtain ⟨J, jc, ji⟩ := (CJ.sum fun i => (CJ.sum fun k => ((((B' i k).sq.ci n.1).cm (continuous_pow 2)).add (((((B' i k).mul B).cm 2).ci (m i k)).cm continuous_id')).add (B.sq.ci (d i k))).cm
    (continuous_const (y := 1/2))).add (B.sq.ci v)
  --> J : ℝ → ℝ;  jc : Continuous J
  --> ji : ∀ (t : ℝ), HI volume ((fun t x => ∑ i, 1 / 2 * ∑ i_1, (t ^ 2 * (DN i i_1 b (t • x) ^ 2 * ψ x ^ 2) + t * (2 * (DN i i_1 b (t • x) * b (t • x)) * (ψ x * DN i i_1 ψ x)) + b (t • x) ^ 2 * DN i i_1 ψ x ^ 2) + b (t • x) ^ 2 * (Vp p x * ψ x ^ 2)) t) (J t)
  obtain rfl := n.eq (mi 0) fun x => by simp [b0]
  --> n : HI volume (fun x => ψ x ^ 2) (M 0);  n0 : 0 < M 0;  l : H < e * M 0
  obtain rfl := h.eq (ji 0) fun x => by simp [b0, En, Kin, sq]
  --> h : HI volume (En p ψ) (J 0);  l : J 0 < e * M 0
  obtain ⟨t, ⟨l, p0⟩, t0 : t ≠ 0⟩ := ((((jc.continuousAt.eventually_lt (mc.const_mul e).continuousAt l).and ((mc.tendsto 0).eventually_const_lt n0)).filter_mono
    (nhdsWithin_le_nhds (s := {0}ᶜ))).and self_mem_nhdsWithin).exists
  --> t : ℝ;  t0 : t ≠ 0;  l : J t < e * M t;  p0 : 0 < M t
  obtain ⟨c, hc⟩ : ∃ c : ℝ, c^2 = (M t)⁻¹ := ⟨_, sq_sqrt (by positivity)⟩
  refine ⟨fun x => c * (b (t • x) * ψ x), ⟨by fun_prop, (bc.comp_smul t0).mul_right.mul_left, fun i j u w x => ?_, (((mi t).cm (c^2)).to (fun x => by ring) (by rw [hc, inv_mul_cancel₀ p0.ne'])).2⟩, ?_⟩
  --> i j : Fin 19;  u : i ≠ j;  w : ↑i < 10 ↔ ↑j < 10;  x : Fin 19 → Space
  --> ⊢ (fun x => c * (b (t • x) * ψ x)) (x ∘ ⇑(Equiv.swap i j)) = -(fun x => c * (b (t • x) * ψ x)) x
  · dsimp only; rw [pa i j u w, show b (t • x ∘ Equiv.swap i j) = _ from bp (Equiv.swap i j) (t • x)]; /-> ⊢ c * (b (t • x) * -ψ x) = -(c * (b (t • x) * ψ x)) -/ ring
  --> ⊢ ∫ (x : X), En p (fun x => c * (b (t • x) * ψ x)) x < e
  have D (i k x) : DN i k (fun x => c * (b (t • x) * ψ x)) x = c * (b (t • x) * DN i k ψ x + ψ x * (t * DN i k b (t • x))) := by
    have : HasFDerivAt (fun x => c * (b (t • x) * ψ x)) _ x := ((((bs.differentiable (by simp)) _).hasFDerivAt.comp x ((hasFDerivAt_id x).const_smul t)).mul ((s.differentiable (by simp)) x).hasFDerivAt).const_mul c
    --> this : HasFDerivAt (fun x => c * (b (t • x) * ψ x)) (c • ((b ∘ (t • id)) x • fderiv ℝ ψ x + ψ x • fderiv ℝ b ((t • id) x) ∘SL (t • ContinuousLinearMap.id ℝ X))) x
    rw [DN, this.fderiv]; /-> ⊢ (c • ((b ∘ (t • id)) x • fderiv ℝ ψ x + ψ x • fderiv ℝ b ((t • id) x) ∘SL (t • ContinuousLinearMap.id ℝ X))) (Pi.single i (ek k)) = … -/ simp [DN, mul_add]
  rw [(((ji t).cm (c^2)).fn (g := En p fun x => c * (b (t • x) * ψ x)) fun x => by
    --> x : X
    --> ⊢ … = c ^ 2 * (fun t x => ∑ i, 1 / 2 * ∑ i_1, (t ^ 2 * (DN i i_1 b (t • x) ^ 2 * ψ x ^ 2) + t * (2 * (DN i i_1 b (t • x) * b (t • x)) * (ψ x * DN i i_1 ψ x)) + b (t • x) ^ 2 * DN i i_1 ψ x ^ 2) + b (t • x) ^ 2 * (Vp p x * ψ x ^ 2)) t x
    rw [En, mul_add, mul_sum]; refine congrArg₂ (· + ·) (sum_congr rfl fun i _ => ?_) (by ring)
    --> i : Fin 19;  x✝ : i ∈ univ  ⊢ Kin i (fun x => c * (b (t • x) * ψ x)) x = c ^ 2 * (1 / 2 * …)
    simp only [Kin, D, Fin.sum_univ_three]; ring).2, hc]
  --> ⊢ (M t)⁻¹ * J t < e
  exact (inv_mul_lt_iff₀' p0).2 l
def gw (a : ℕ) : Space → ℝ := gg (oW+a)
lemma gw_dec (a) : Dec (gw a) := gg_dec _
lemma gw_nice (a) : Nice (gw a) := gg_nice _
def wo (i : ℕ) : Space → ℝ := lc nW (W5 i) gw
lemma wo_orth (F : Facts) {i j : ℕ} (a : i < 19) (b : j < 19) (e : i/10 = j/10) : ip (wo i) (wo j) = if i = j then 1 else 0 := by
  let f (k) := lc nW (WC k) gw
  have df (k) : Dec (f k) := Dec.lc gw_dec _ _
  let g (k) := lc 19 (W3 k) f
  have dg (k) : Dec (g k) := Dec.lc df _ _
  have w2 (i j) : ip (f i) (f j) = W2 i j := by
    rw [ip_lc' gw_dec (df i)]; simp only [f, ip_lc gw_dec (gw_dec _)]; simp only [gw, gg_ip]; /-> ⊢ ∑ x ∈ range nW, WC j x * ∑ x_1 ∈ range nW, WC i x_1 * OV (oW + x_1) (oW + x) = W2 i j -/ rfl
  have w4 (i) : ip (g i) (g i) = W4 i := by rw [ip_lc2 df df]; simp only [w2]; /-> ⊢ bf 19 19 (fun a b => W2 a b) (W3 i) (W3 i) = W4 i -/ rfl
  have R (i k) (l : i < 19) : ip (g i) (g k) = ip (f i) (g k) - ∑ j ∈ range i, (if i/10 = j/10 then ip (f i) (g j) / W4 j else 0) * ip (g j) (g k) := by
    have u (j) : ip (g j) (g k) = lin 19 (fun a => W3 j a) fun a => ip (f a) (g k) := ip_lc df (dg k) _ _
    rw [u, funext (W3.eq_1 i), lin_sub, lin_DL l, lin_sum]; simp only [lin_cm, ← u]; /-> ⊢ ip (f i) (g k) - ∑ x ∈ range i, (if i / 10 = x / 10 then (∑ b ∈ range 19, W3 x b * W2 i b) / ∑ a ∈ range 19, ∑ b ∈ range 19, W3 x a * W2 a b * W3 x b else 0) * ip (g x) (g k) = … -/ simp only [g, ip_lc' df (df _), w2, W4]
  have O (i) (l : i < 19) (k) (o : k < i) (e : i/10 = k/10) : ip (g i) (g k) = 0 := by
    induction i using Nat.strong_induction_on generalizing k with | _ i ih => ?_
    --> ih : ∀ m < i, m < 19 → ∀ k < m, m / 10 = k / 10 → ip (g m) (g k) = 0
    rw [R i k l, sum_eq_single_of_mem k (mem_range.2 o), if_pos e, w4, div_mul_cancel₀ _ (F.wpos4 k (by omega)).ne', sub_self]
    --> ⊢ ∀ b ∈ range i, b ≠ k → (if i / 10 = b / 10 then ip (f i) (g b) / W4 b else 0) * ip (g b) (g k) = 0
    intro j m n; rw [mem_range] at m; split_ifs
    --> b : j✝ < 19;  e✝ : i✝ / 10 = j✝ / 10;  m : j < i;  n : j ≠ k
    --> ⊢ ip (f i) (g j) / W4 j * ip (g j) (g k) = 0
    · obtain n | n := n.lt_or_gt
      --> n : j < k
      · rw [ip_comm (g j), ih k o (by omega) j n (by omega), mul_zero]
      --> n : k < j
      · rw [ih j m (by omega) k n (by omega), mul_zero]
    --> b : j✝ < 19;  e✝ : i✝ / 10 = j✝ / 10;  m : j < i;  n : j ≠ k;  h✝ : ¬i / 10 = j / 10
    --> ⊢ 0 * ip (g j) (g k) = 0
    · exact zero_mul _
  have w (i x) : wo i x = g i x / √(W4 i) := by simp only [wo, g, f, lc, W5, sum_div, sum_mul, mul_sum]; rw [sum_comm]; /-> ⊢ ∑ y ∈ range 19, ∑ x_1 ∈ range nW, W3 i y * WC y x_1 / √(W4 i) * gw x_1 x = ∑ x_1 ∈ range 19, ∑ i_1 ∈ range nW, W3 i x_1 * (WC x_1 i_1 * gw i_1 x) / √(W4 i) -/ sring
  refine ((((dg i).ip (dg j)).cm (√(W4 i) * √(W4 j))⁻¹).to (fun x => by rw [w, w]; ring) ?_).2
  --> ⊢ (if i = j then 1 else 0) = (√(W4 i) * √(W4 j))⁻¹ * ip (g i) (g j)
  obtain n | rfl | n := lt_trichotomy i j
  --> n : i < j
  · rw [ip_comm, O j b i n e.symm, if_neg n.ne, mul_zero]
  --> b : i < 19;  e : i / 10 = i / 10  ⊢ (if i = i then 1 else 0) = (√(W4 i) * √(W4 i))⁻¹ * ip (g i) (g i)
  · rw [w4, mul_self_sqrt (F.wpos4 i a).le, inv_mul_cancel₀ (F.wpos4 i a).ne', if_pos rfl]
  --> n : j < i
  · rw [O i a j n e, if_neg n.ne', mul_zero]
lemma ERI_hi (a b c d) : HI (volume.prod volume) (fun z => 1/√(dd z.1 z.2) * (gg c z.2 * gg d z.2) * (gg a z.1 * gg b z.1)) (ERI a b c d) :=
  ((cou2 (PW_pos a b) (PW_pos c d) (pt (PC a b)) (pt (PC c d))).cm (OV a b * OV c d)).to (fun z => by simp only [gg_mul]; ring) (by rw [dd_pt]; /-> ⊢ ERI a b c d = OV a b * OV c d * cou (PW a b + PW c d) (∑ k ∈ range 3, (PC a b k - PC c d k) ^ 2) -/ rfl)
lemma WV_hi (c a b) : HI volume (fun y => 1/√(dd y (pt (WN c))) * (gg a y * gg b y)) (WV c a b) :=
  ((cou1 (PW_pos a b) (pt (PC a b)) (pt (WN c))).cm (OV a b)).to (fun z => by simp only [gg_mul]; ring) (by rw [dd_pt]; /-> ⊢ WV c a b = OV a b * cou (PW a b) (∑ k ∈ range 3, (PC a b k - WN c k) ^ 2) -/ rfl)
lemma WE_eq (F : Facts) {a b c d} (i : a < nW) (j : b < nW) (k : c < nW) (l : d < nW) : WE (max (WI a b) (WI c d)) (min (WI a b) (WI c d)) = ERI (oW+a) (oW+b) (oW+c) (oW+d) := by
  have s (a b c d) : ERI a b c d = ERI c d a b := by rw [ERI, ERI, PD, PD, ← dd_pt, ← dd_pt, dd_comm, mul_comm (OV _ _), add_comm]
  have e {a b} (i : a < nW) (j : b < nW) (y) : gg (WA (WI a b)) y * gg (WB (WI a b)) y = gg (oW+a) y * gg (oW+b) y := by
    obtain h | h := F.widx a i b j <;> rw [h.1, h.2]; /-> h : WA (WI a b) = oW + b ∧ WB (WI a b) = oW + a  ⊢ gg (oW + b) y * gg (oW + a) y = gg (oW + a) y * gg (oW + b) y -/ ring
  rw [WE, if_pos min_le_max, ← (ERI_hi (WA (WI a b)) (WB (WI a b)) (WA (WI c d)) (WB (WI c d))).eq (ERI_hi (oW+a) (oW+b) (oW+c) (oW+d)) fun z => by simp only [e i j, e k l]]
  --> ⊢ ERI (WA (max (WI a b) (WI c d))) (WB (max (WI a b) (WI c d))) (WA (min (WI a b) (WI c d))) (WB (min (WI a b) (WI c d))) = ERI (WA (WI a b)) (WB (WI a b)) (WA (WI c d)) (WB (WI c d))
  obtain o | o := le_total (WI a b) (WI c d)
  --> o : WI a b ≤ WI c d
  · rw [max_eq_right o, min_eq_left o, s]
  --> o : WI c d ≤ WI a b
  · rw [max_eq_left o, min_eq_right o]
def M2 (i j k l : Fin 19) : ℝ := bf nW nW (fun a b => bf nW nW (fun c d => ERI (oW+a) (oW+b) (oW+c) (oW+d)) (W5 k) (W5 l)) (W5 i) (W5 j)
def A2 (i j : Fin 19) : ℝ := M2 i i j j - if i.val/10 = j.val/10 then M2 i j j i else 0
lemma WT_eq (a b) : WT a b = ∑ i : Fin 19, W5 i a * W5 i b := by
  rw [WT, WD, WD, ← sum_add_distrib, sum_range]; scong; /-> x✝¹ : Fin 19;  x✝ : x✝¹ ∈ univ  ⊢ ((if ↑x✝¹ / 10 = 0 then W5 (↑x✝¹) a * W5 (↑x✝¹) b else 0) + if ↑x✝¹ / 10 = 1 then W5 (↑x✝¹) a * W5 (↑x✝¹) b else 0) = W5 (↑x✝¹) a * W5 (↑x✝¹) b -/ split_ifs <;> first | omega | ring1
lemma A2_sum (F : Facts) : ∑ a ∈ range nW, ∑ b ∈ range nW, ∑ c ∈ range nW, ∑ d ∈ range nW, (WT a b * WT c d - WD 0 a d * WD 0 b c - WD 1 a d * WD 1 b c) * WE (max (WI a b) (WI c d)) (min (WI a b) (WI c d)) = S2 A2 := by
  have z (i) : ∑ j ∈ univ.erase i, A2 i j = ∑ j, A2 i j := sum_erase _ (by simp [A2])
  have e (i j) : A2 i j = M2 i i j j - (if i.val/10 = j.val/10 then 1 else 0) * M2 i j j i := by simp [A2]
  simp only [S2, z]; simp only [e, M2, bf, mul_sum, sum_mul, ← sum_sub_distrib, sum_comm (t := range nW) (γ := Fin 19)]
  --> ⊢ … = ∑ x ∈ range nW, ∑ x_1 ∈ range nW, ∑ x_2 ∈ range nW, ∑ y ∈ range nW, ∑ x_3, ∑ x_4, (W5 (↑x_3) x * (W5 (↑x_4) x_2 * ERI (oW + x) (oW + x_1) (oW + x_2) (oW + y) * W5 (↑x_4) y) * W5 (↑x_3) x_1 - (if ↑x_3 / 10 = ↑x_4 / 10 then 1 else 0) * (W5 (↑x_3) x * (W5 (↑x_4) x_2 * ERI (oW + x) (oW + x_1) (oW + x_2) (oW + y) * W5 (↑x_3) y) * W5 (↑x_4) x_1))
  refine rcongr fun a i => rcongr fun b j => rcongr fun c k => rcongr fun d l => ?_
  --> a : ℕ;  i : a < nW;  b : ℕ;  j : b < nW;  c : ℕ;  k : c < nW;  d : ℕ;  l : d < nW
  --> ⊢ … = ∑ x, ∑ x_1, (W5 (↑x) a * (W5 (↑x_1) c * ERI (oW + a) (oW + b) (oW + c) (oW + d) * W5 (↑x_1) d) * W5 (↑x) b - (if ↑x / 10 = ↑x_1 / 10 then 1 else 0) * (W5 (↑x) a * (W5 (↑x_1) c * ERI (oW + a) (oW + b) (oW + c) (oW + d) * W5 (↑x) d) * W5 (↑x_1) b))
  simp only [WE_eq F i j k l, WT_eq, WD, sum_range, sum_mul_sum, ← sum_sub_distrib]; simp only [sum_mul]; scong
  --> x✝³ : Fin 19;  x✝² : x✝³ ∈ univ;  x✝¹ : Fin 19;  x✝ : x✝¹ ∈ univ  ⊢ (long)
  split_ifs <;> first | omega | ring1
lemma upper (F : Facts) : ∃ φ, St φ ∧ ∫ x, En (pt WP) φ x < Ehi := by
  obtain ⟨S, ε, h⟩ : ∃ S ε, Sla S ε fun i => wo i := by
    obtain ⟨S, h⟩ := (Set.toFinite {σ : Pe | ∀ i, (σ i).val/10 = i.val/10}).exists_finset
    --> S : Finset Pe;  h : ∀ (a : Pe), a ∈ S ↔ a ∈ {σ | ∀ (i : Fin 19), ↑(σ i) / 10 = ↑i / 10}
    exact ⟨S, fun σ => (Equiv.Perm.sign σ : ℤ), h, fun σ => by obtain e | e := Int.units_eq_one_or (Equiv.Perm.sign σ) <;> simp [e], fun σ p q n => by simp [n],
      fun i => Nice.lc gw_nice _ _, fun i j e => by simp only [wo_orth F i.2 j.2 e, Fin.ext_iff]⟩
  have s : ContDiff ℝ (⊤ : ℕ∞) (slat S ε fun i => wo i) := by unfold slat wo lc gw gg G nd dd; /-> ⊢ ContDiff ℝ ↑⊤ fun x => ∑ σ ∈ S, ε σ * ∏ r, (fun i x => ∑ i_1 ∈ range nW, W5 (↑i) i_1 * (rexp ((-∑ k, (x.ofLp k - (pt (PX (oW + i_1))).ofLp k) ^ 2) / SG (oW + i_1)) / √(π * SG (oW + i_1)) ^ 3)) (σ r) (x r) -/ fun_prop
  have n := (h.one' 0 (W := fun _ => 1) fun i j => ((h.n i).d.ip (h.n j).d).cm 1).to (g := fun x => slat S ε (fun i => wo i) x^2) (b := S.card) (by simp) (by simp [h.o _ _ rfl])
  --> n : HI volume (fun x => slat S ε (fun i => wo ↑i) x ^ 2) ↑(#S)
  have d (p k) := h.one p (W := fun _ => 1) (u := fun i => pd k (wo i)) fun i j => (((h.n i).p k).ip ((h.n j).p k)).cm 1
  --> d : ∀ (p : Fin 19) (k : Fin 3), HI volume (fun x => 1 * (∑ σ ∈ S, ε σ * (pd k (wo ↑(σ p)) (x p) * ∏ r ∈ univ.erase p, wo (↑(σ r)) (x r))) ^ 2) (∑ σ ∈ S, 1 * ip (pd k (wo ↑(σ p))) (pd k (wo ↑(σ p))))
  simp only [← h.dn (s.differentiable (by simp)), one_mul] at d
  --> d : ∀ (p : Fin 19) (k : Fin 3), HI volume (fun x => DN p k (slat S ε fun i => wo ↑i) x ^ 2) (∑ x ∈ S, ip (pd k (wo ↑(x p))) (pd k (wo ↑(x p))))
  have V (a b) : HI volume (fun y => (1/√(dd y (pt WP)) + Vn y) * (gw a y * gw b y)) (WV 3 (oW+a) (oW+b) + ∑ c ∈ range 3, ZN c * WV c (oW+a) (oW+b)) :=
    ((WV_hi 3 _ _).add (HI.sum _ fun c => (WV_hi c _ _).cm _)).fn fun y => by
      --> a b : ℕ;  y : Space
      --> ⊢ (1 / √(dd y (pt WP)) + Vn y) * (gw a y * gw b y) = 1 / √(dd y (pt (WN 3))) * (gg (oW + a) y * gg (oW + b) y) + ∑ i ∈ range 3, ZN i * (1 / √(dd y (pt (WN i))) * (gg (oW + a) y * gg (oW + b) y))
      unfold WN; simp only [Vn, sum_range_succ, sum_range_zero, Nat.reduceLT, ↓reduceIte, gw]; ring
  have v1 (p) := h.one' p fun i j => HI.bf V nW nW (W5 i) (W5 j)
  --> v1 : ∀ (p : Fin 19), HI volume (fun x => (1 / √(dd (x p) (pt WP)) + Vn (x p)) * slat S ε (fun i => wo ↑i) x ^ 2) (∑ σ ∈ S, bf nW nW (fun i j => WV 3 (oW + i) (oW + j) + ∑ c ∈ range 3, ZN c * WV c (oW + i) (oW + j)) (W5 ↑(σ p)) (W5 ↑(σ p)))
  have v2 {p q} (n : q ≠ p) := h.two n (W := fun z => 1/√(dd z.1 z.2)) (M := M2) fun i j k l =>
    HI.bf (f := fun a (z : Space × Space) => gw a z.1) (g := fun a z => gw a z.1) (W := fun z => 1/√(dd z.1 z.2) * (wo k z.2 * wo l z.2)) (fun a b =>
      (HI.bf (f := fun a (z : Space × Space) => gw a z.2) (g := fun a z => gw a z.2) (W := fun z => 1/√(dd z.1 z.2) * (gw a z.1 * gw b z.1))
        (fun c d => (ERI_hi (oW+a) (oW+b) (oW+c) (oW+d)).fn fun z => mul_right_comm _ _ _) nW nW (W5 k) (W5 l)).fn fun z => mul_right_comm _ _ _) nW nW (W5 i) (W5 j)
  --> v2 : ∀ {p q : Fin 19}, q ≠ p → HI volume (fun x => 1 / √(dd (x p, x q).1 (x p, x q).2) * slat S ε (fun i => wo ↑i) x ^ 2) (∑ σ ∈ S, (M2 (σ p) (σ p) (σ q) (σ q) - if ↑(σ p) / 10 = ↑(σ q) / 10 then M2 (σ p) (σ q) (σ q) (σ p) else 0))
  have pa := h.pauli
  --> pa : Pauli 10 (slat S ε fun i => wo ↑i)
  generalize (slat S ε fun i => wo i) = ψ at *
  --> ψ : X → ℝ;  s : ContDiff ℝ (↑⊤) ψ;  n : HI volume (fun x => ψ x ^ 2) ↑(#S)
  --> d : ∀ (p : Fin 19) (k : Fin 3), HI volume (fun x => DN p k ψ x ^ 2) …
  --> v1 : ∀ (p : Fin 19), HI volume (fun x => … * ψ x ^ 2) …
  --> v2 : ∀ {p q : Fin 19}, q ≠ p → HI volume (fun x => 1 / √(dd (x p, x q).1 (x p, x q).2) * ψ x ^ 2) …
  --> pa : Pauli 10 ψ
  have c1 (f : Fin 19 → ℝ) : ∑ p, ∑ σ ∈ S, f (σ p) = S.card * ∑ i, f i := by rw [sum_comm]; /-> ⊢ ∑ y ∈ S, ∑ x, f (y x) = ↑(#S) * ∑ i, f i -/ simp only [Equiv.sum_comp, sum_const, nsmul_eq_mul]
  have c2 : S2 (fun p q => ∑ σ ∈ S, A2 (σ p) (σ q)) = S.card * S2 A2 := by
    rw [← nsmul_eq_mul, ← sum_const]; simp only [S2, sum_comm (t := S) (γ := Fin 19)]
    --> ⊢ ∑ y ∈ S, ∑ x, ∑ x_1 ∈ univ.erase x, A2 (y x) (y x_1) = ∑ _x ∈ S, ∑ p, ∑ q ∈ univ.erase p, A2 p q
    exact sum_congr rfl fun σ _ => Fintype.sum_equiv σ _ _ fun p => sum_equiv σ (by simp) fun _ _ => rfl
  have c3 (M) : ∑ p, ∑ σ ∈ S, bf nW nW M (W5 (σ p)) (W5 (σ p)) = S.card * ∑ a ∈ range nW, ∑ b ∈ range nW, WT a b * M a b := by
    rw [c1 fun i => bf nW nW M (W5 i) (W5 i)]; /-> ⊢ ↑(#S) * ∑ i, bf nW nW M (W5 ↑i) (W5 ↑i) = ↑(#S) * ∑ a ∈ range nW, ∑ b ∈ range nW, WT a b * M a b -/ simp only [bf, WT_eq, sum_mul, sum_comm (t := range nW) (γ := Fin 19), mul_right_comm _ (M _ _)]
  have v := ((((HI.sum univ fun p => HI.sum' (univ.erase p) fun q m => v2 (mem_erase.1 m).1).to (fun _ => rfl) c2.symm).cm (1/2)).sub ((HI.sum univ v1).to (fun _ => rfl) (c3 _).symm)).add (n.cm (Enn + Vn (pt WP)))
  --> v : HI volume (fun x => 1 / 2 * ∑ i, ∑ i_1 ∈ univ.erase i, 1 / √(dd (x i, x i_1).1 (x i, x i_1).2) * ψ x ^ 2 - ∑ i, (1 / √(dd (x i) (pt WP)) + Vn (x i)) * ψ x ^ 2 + (Enn + Vn (pt WP)) * ψ x ^ 2) (1 / 2 * (↑(#S) * S2 A2) - ↑(#S) * ∑ a ∈ range nW, ∑ b ∈ range nW, WT a b * (WV 3 (oW + a) (oW + b) + ∑ c ∈ range 3, ZN c * WV c (oW + a) (oW + b)) + (Enn + Vn (pt WP)) * ↑(#S))
  replace v := v.fn (g := fun x => Vp (pt WP) x * ψ x^2) fun x => by simp only [← sum_mul, Vp, S2]; /-> x : X  ⊢ (1 / 2 * ∑ x_1, ∑ x_2 ∈ univ.erase x_1, 1 / √(dd (x x_1) (x x_2)) - ∑ i, (1 / √(dd (x i) (pt WP)) + Vn (x i)) + (Enn + Vn (pt WP))) * ψ x ^ 2 = 1 / 2 * ((∑ i, ∑ i_1 ∈ univ.erase i, 1 / √(dd (x i) (x i_1))) * ψ x ^ 2) - (∑ i, (1 / √(dd (x i) (pt WP)) + Vn (x i))) * ψ x ^ 2 + (Enn + Vn (pt WP)) * ψ x ^ 2 -/ ring
  --> v : HI volume (fun x => Vp (pt WP) x * ψ x ^ 2) …
  have k := (HI.sum univ fun p => ((HI.sum univ (d p)).cm (1/2)).to (g := Kin p ψ) (b := ∑ σ ∈ S, bf nW nW (fun a b => KE (oW+a) (oW+b)) (W5 (σ p)) (W5 (σ p))) (fun x => by simp only [Kin, sq]) (by
    --> p : Fin 19
    --> ⊢ ∑ σ ∈ S, bf nW nW (fun a b => KE (oW + a) (oW + b)) (W5 ↑(σ p)) (W5 ↑(σ p)) = 1 / 2 * ∑ i, ∑ x ∈ S, ip (pd i (wo ↑(x p))) (pd i (wo ↑(x p)))
    rw [sum_comm, mul_sum]; refine sum_congr rfl fun σ _ => ?_
    --> σ : Pe;  x✝ : σ ∈ S  ⊢ … = 1 / 2 * ∑ x, ip (pd x (wo ↑(σ p))) (pd x (wo ↑(σ p)))
    have := (NN_lc2 gw_nice gw_nice 1 0 nW nW (W5 (σ p)) (W5 (σ p))).symm
    --> this : bf nW nW (fun i j => NN 1 0 (gw i) (gw j)) (W5 ↑(σ p)) (W5 ↑(σ p)) = NN 1 0 (lc nW (W5 ↑(σ p)) gw) (lc nW (W5 ↑(σ p)) gw)
    simp only [NN, one_mul, zero_mul, add_zero, gw, gg_kin] at this; exact this)).to (fun _ => rfl) (c3 _).symm
  --> k : HI volume (fun x => ∑ i, Kin i ψ x) (↑(#S) * ∑ a ∈ range nW, ∑ b ∈ range nW, WT a b * KE (oW + a) (oW + b))
  have p : (0:ℝ) < S.card := Nat.cast_pos.2 (card_pos.2 ⟨1, (h.mem _).2 fun _ => rfl⟩)
  refine cutoff s pa n p (fun i k => (d i k).1) v.1 (k.add v) ?_
  --> ⊢ ↑(#S) * ∑ a ∈ range nW, ∑ b ∈ range nW, WT a b * KE (oW + a) (oW + b) + (1 / 2 * (↑(#S) * S2 A2) - ↑(#S) * ∑ a ∈ range nW, ∑ b ∈ range nW, WT a b * (WV 3 (oW + a) (oW + b) + ∑ c ∈ range 3, ZN c * WV c (oW + a) (oW + b)) + (Enn + Vn (pt WP)) * ↑(#S)) < Ehi * ↑(#S)
  have u := F.up; rw [A2_sum F] at u; simp only [mul_sub, sum_sub_distrib, WR, ← dd_pt] at u
  --> u : ∑ x ∈ range nW, ∑ x_1 ∈ range nW, WT x x_1 * KE (oW + x) (oW + x_1) - ∑ x ∈ range nW, ∑ x_1 ∈ range nW, WT x x_1 * (WV 3 (oW + x) (oW + x_1) + ∑ c ∈ range 3, ZN c * WV c (oW + x) (oW + x_1)) + S2 A2 / 2 + (Enn + ∑ x ∈ range 3, ZN x / √(dd (pt WP) (pt (NU x)))) < Ehi
  rw [Vn]; /-> ⊢ … + (… + (Enn + ∑ a ∈ range 3, ZN a / √(dd (pt WP) (pt (NU a)))) * ↑(#S)) < Ehi * ↑(#S) -/ linarith [mul_lt_mul_of_pos_right u p]
end LiO
end

/-! ## Fin -/
noncomputable section
open MeasureTheory Finset Real Filter Topology Numerics
set_option maxHeartbeats 400000
namespace LiO
variable (F : Facts) {p : Space} {ψ : X → ℝ}
include F
lemma Vp_ge (hp : ∀ a < 3, 0 < dd p (pt (NU a))) (x : X) : 1/2 * S2 (fun i j => uu (dd (x i) (x j))) - ∑ i, (VV p (x i) + UU (x i) + eH/8 * ((dd (x i) p)⁻¹ + ∑ a ∈ range 3, (dd (x i) (pt (NU a)))⁻¹))
    + (Enn - Eons - 171*FL - 19*(cV + ∑ a ∈ range 3, cU a) - ∑ a ∈ range 3, cG a + gp p) ≤ Vp p x := by
  have a (y) : 1/√(dd y p) + Vn y ≤ (VV p y + UU y + eH/8 * ((dd y p)⁻¹ + ∑ a ∈ range 3, (dd y (pt (NU a)))⁻¹)) + gs 13 12 (dd y p) + rho 12 y + (cV + ∑ a ∈ range 3, cU a) := by
    have := rle (n := 3) fun a l => radU F l (dd_pos y (pt (NU a)))
    --> this : ∑ i ∈ range 3, ZN i / √(dd y (pt (NU i))) ≤ ∑ i ∈ range 3, (cU i + gs (17 + i) (17 + i) (dd y (pt (NU i))) + ∑ l ∈ range 4, RQ (i * 4 + l) * gs 12 (i * 4 + l) (dd y (pt (NU i))) + eH / 8 * (dd y (pt (NU i)))⁻¹)
    simp only [sum_add_distrib, ← mul_sum] at this
    --> this : … ≤ ∑ x ∈ range 3, cU x + ∑ x ∈ range 3, gs (17 + x) (17 + x) (dd y (pt (NU x))) + ∑ x ∈ range 3, ∑ l ∈ range 4, RQ (x * 4 + l) * gs 12 (x * 4 + l) (dd y (pt (NU x))) + eH / 8 * ∑ i ∈ range 3, (dd y (pt (NU i)))⁻¹
    rw [Vn, VV, UU_eq F, rho_eq]; /-> ⊢ 1 / √(dd y p) + ∑ a ∈ range 3, ZN a / √(dd y (pt (NU a))) ≤ gs 16 16 (dd y p) + ∑ a ∈ range 3, gs (17 + a) (17 + a) (dd y (pt (NU a))) + … + gs 13 12 (dd y p) + ∑ a ∈ range 3, ∑ l ∈ range 4, RQ (a * 4 + l) * gs 12 (a * 4 + l) (dd y (pt (NU a))) + (cV + ∑ a ∈ range 3, cU a) -/ linarith [radV F (dd_pos y p)]
  have a := sum_le_sum (s := univ) fun i _ => a (x i)
  --> a : ∑ i, (1 / √(dd (x i) p) + Vn (x i)) ≤ ∑ i, (VV p (x i) + UU (x i) + eH / 8 * ((dd (x i) p)⁻¹ + ∑ a ∈ range 3, (dd (x i) (pt (NU a)))⁻¹) + gs 13 12 (dd (x i) p) + rho 12 (x i) + (cV + ∑ a ∈ range 3, cU a))
  have b := rle (n := 3) fun a l => radG F l (hp a l)
  --> b : ∑ i ∈ range 3, (gs (20 + i) (20 + i) (dd p (pt (NU i))) + ∑ l ∈ range 4, RQ (i * 4 + l) * gs 13 (i * 4 + l) (dd p (pt (NU i)))) ≤ ∑ i ∈ range 3, (ZN i * (1 / √(dd p (pt (NU i)))) + cG i)
  simp only [sum_add_distrib, mul_one_div] at b; rw [← rho_eq, ← Vn, ← gp] at b
  --> b : gp p + rho 13 p ≤ Vn p + ∑ x ∈ range 3, cG x
  have c : S2 (fun i j => uu (dd (x i) (x j))) = S2 (fun i j => 1/√(dd (x i) (x j))) - S2 (fun i j => gs 12 12 (dd (x i) (x j))) + 342*FL := by
    simp only [S2, uu, sum_add_distrib, sum_sub_distrib, add_right_inj]; simp; /-> ⊢ 19 * (18 * FL) = 342 * FL -/ ring
  have o := ons F p x
  --> o : 0 ≤ (1 / 2 * S2 fun i j => gs 12 12 (dd (x i) (x j))) - ∑ i, gs 13 12 (dd (x i) p) - ∑ i, rho 12 (x i) + rho 13 p + Eons
  rw [c, Vp]; simp only [sum_add_distrib, sum_const, card_univ, Fintype.card_fin, nsmul_eq_mul, Nat.cast_ofNat] at a ⊢; linarith
lemma lower1 (hp : ∀ a < 3, 0 < dd p (pt (NU a))) (x0 : 0 ≤ p 0) (y0 : 0 ≤ p 1) (h : St ψ) : Elo ≤ ∫ x, En p ψ x := by
  obtain ⟨lo, th, z⟩ := F.low
  --> lo : Elo ≤ Enn - Eons - 171 * FL - 19 * (kap + ka1 + ka0 + cV + ∑ a ∈ range 3, cU a) - ∑ a ∈ range 3, cG a - ZZ 0 0 (ES 0) (ES 0) + Ep
  --> th : thp + th1 + th0 + 4 * eH = 1;  z : Elo ≤ 0
  by_cases I : Integrable (En p ψ)
  swap; /-> I : ¬Integrable (En p ψ) volume -/ · rwa [integral_undef I]
  --> I : Integrable (En p ψ) volume
  have D := h.dec
  --> D : Dec ψ
  have u : ip ψ ψ = 1 := by simpa only [sq, ip] using h.2.2.2
  have N : HI volume (fun x => ψ x * ψ x) 1 := u ▸ D.ip D
  obtain ⟨Q, c, pay, ep, G⟩ := good F (H := fun f => NN (thp+th1+th0) (kap+ka1+ka0) f f - pot UU f f - bf nn nn MM (fun a => ip (orb a) f) fun a => ip (orb a) f) (fun f n w => ineq1 F n w) x0 y0
  --> Q : (Space → ℝ) → ℝ;  c : ℝ;  pay : Pay Q c;  ep : Ep ≤ gp p - 2 * c
  --> G : ∀ (f : Space → ℝ), Nice f → pot (VV p) f f ≤ (fun f => NN (thp + th1 + th0) (kap + ka1 + ka0) f f - pot UU f f - bf nn nn MM (fun a => ip (orb a) f) fun a => ip (orb a) f) f + Q f
  obtain ⟨v, av, le⟩ := pay ψ D h.2.2.1 u
  --> v : Fin 19 → ℝ;  av : ∀ (p : Fin 19), Av p ψ Q (v p);  le : ∑ p, v p ≤ 2 * c
  choose r hr rl using h.hardy
  --> r : Fin 19 → Space → ℝ
  --> hr : ∀ (i : Fin 19) (A : Space), HI volume (fun x => (dd (x i) A)⁻¹ * (ψ x * ψ x)) (r i A)
  --> rl : ∀ (i : Fin 19) (A : Space), r i A ≤ 8 * ∫ (x : X), Kin i ψ x
  have := fun i j => bazley F D (p := i) (q := j)
  --> this : ∀ (i j : Fin 19), i ≠ j → ∃ B, HI volume B (2 * S4 fun a b c d => YY a b c d * ip ψ (E i (orb a) (orb c) (E j (orb b) (orb d) ψ))) ∧ ∀ (x : X), 0 < dd (x i) (x j) → B x ≤ uu (dd (x i) (x j)) * ψ x ^ 2
  choose! B hb bl using this
  --> B : Fin 19 → Fin 19 → X → ℝ
  --> hb : ∀ (i j : Fin 19), i ≠ j → HI volume (B i j) (2 * S4 fun a b c d => YY a b c d * ip ψ (E i (orb a) (orb c) (E j (orb b) (orb d) ψ)))
  --> bl : ∀ (i j : Fin 19), i ≠ j → ∀ (x : X), 0 < dd (x i) (x j) → B i j x ≤ uu (dd (x i) (x j)) * ψ x ^ 2
  have W {W} (w : Pol W) (i) : ∃ a, HI volume (fun x : X => W (x i) * (ψ x * ψ x)) a := ⟨_, ((w.ev i).dec (D.mul D)).hi⟩
  choose U hU using W UU_dec.pol
  --> U : Fin 19 → ℝ;  hU : ∀ (i : Fin 19), HI volume (fun x => UU (x i) * (ψ x * ψ x)) (U i)
  choose V hV using W (W := VV p) (gs_dec 16 16 p).pol
  --> V : Fin 19 → ℝ;  hV : ∀ (i : Fin 19), HI volume (fun x => VV p (x i) * (ψ x * ψ x)) (V i)
  have one (i) : V i + U i + eH/8 * (r i p + ∑ a ∈ range 3, r i (pt (NU a))) + ∑ a ∈ range nn, ∑ b ∈ range nn, MM a b * ip ψ (E i (orb a) (orb b) ψ) ≤ (∫ x, Kin i ψ x) + v i + (kap+ka1+ka0) := by
    have n : Av i ψ (fun f => ip f f) 1 := master i N
    have m (a b) : Av i ψ (fun f => ip (orb a) f * ip (orb b) f) _ := av_E D D i (orb_dec a) (orb_dec b)
    --> m : ∀ (a b : ℕ), Av i ψ (fun f => ip (orb a) f * ip (orb b) f) (ip ψ (E i (orb a) (orb b) ψ))
    have := HI.le (av_pot (hV i)) ((((((h.avk i).cm (thp+th1+th0)).add (n.cm (kap+ka1+ka0))).sub (av_pot (hU i))).sub (Av.sum (range nn) fun a => Av.sum (range nn) fun b => (m a b).cm (MM a b))).add (av i))
      fun x => mul_le_mul_of_nonneg_left ((G _ (h.nice i x)).trans_eq (by simp only [NN, bf, mul_comm _ (MM _ _), mul_assoc])) (nd_nn _ _)
    --> this : V i ≤ ((thp + th1 + th0) * ∫ (x : X), Kin i ψ x) + (kap + ka1 + ka0) * 1 - U i - ∑ i_1 ∈ range nn, ∑ i_2 ∈ range nn, MM i_1 i_2 * ip ψ (E i (orb i_1) (orb i_2) ψ) + v i
    rw [eq_sub_of_add_eq th] at this
    --> this : V i ≤ ((1 - 4 * eH) * ∫ (x : X), Kin i ψ x) + (kap + ka1 + ka0) * 1 - U i - … + v i
    have e (A) := mul_le_mul_of_nonneg_left (rl i A) F.pos.1.le
    --> e : ∀ (A : Space), eH * r i A ≤ eH * (8 * ∫ (x : X), Kin i ψ x)
    simp only [sum_range_succ, sum_range_zero]; /-> ⊢ V i + U i + eH / 8 * (r i p + (0 + r i (pt (NU 0)) + r i (pt (NU 1)) + r i (pt (NU 2)))) + … ≤ … -/ linarith [e p, e (pt (NU 0)), e (pt (NU 1)), e (pt (NU 2))]
  have L := ((((HI.sum univ h.ki).add ((HI.sum univ fun i => HI.sum' (univ.erase i) fun j m => hb i j (mem_erase.1 m).1.symm).cm (1/2))).sub
    (HI.sum univ fun i => ((hV i).add (hU i)).add (((hr i p).add (HI.sum (range 3) fun a => hr i (pt (NU a)))).cm (eH/8)))).add
    (N.cm (Enn - Eons - 171*FL - 19*(cV + ∑ a ∈ range 3, cU a) - ∑ a ∈ range 3, cG a + gp p))).lae (.of I) (apart.mono fun x a => by
      --> x : X;  a : ∀ (i j : Fin 19), i ≠ j → 0 < dd (x i) (x j)
      --> ⊢ ∑ i, Kin i ψ x + 1 / 2 * ∑ i, ∑ i_1 ∈ univ.erase i, B i i_1 x - ∑ i, (VV p (x i) * (ψ x * ψ x) + UU (x i) * (ψ x * ψ x) + eH / 8 * ((dd (x i) p)⁻¹ * (ψ x * ψ x) + ∑ i_1 ∈ range 3, (dd (x i) (pt (NU i_1)))⁻¹ * (ψ x * ψ x))) + (Enn - Eons - 171 * FL - 19 * (cV + ∑ a ∈ range 3, cU a) - ∑ a ∈ range 3, cG a + gp p) * (ψ x * ψ x) ≤ En p ψ x
      have b := sum_le_sum (s := univ) fun i _ => sum_le_sum (s := univ.erase i) fun j m => bl i j (mem_erase.1 m).1.symm x (a i j (mem_erase.1 m).1.symm)
      --> b : ∑ i, ∑ i_1 ∈ univ.erase i, B i i_1 x ≤ ∑ i, ∑ i_1 ∈ univ.erase i, uu (dd (x i) (x i_1)) * ψ x ^ 2
      have c := mul_le_mul_of_nonneg_right (Vp_ge F hp x) (sq_nonneg (ψ x))
      --> pay : Pay Q c✝;  ep : Ep ≤ gp p - 2 * c✝;  le : ∑ p, v p ≤ 2 * c✝
      --> c : ((1 / 2 * S2 fun i j => uu (dd (x i) (x j))) - ∑ i, (VV p (x i) + UU (x i) + eH / 8 * ((dd (x i) p)⁻¹ + ∑ a ∈ range 3, (dd (x i) (pt (NU a)))⁻¹)) + (Enn - Eons - 171 * FL - 19 * (cV + ∑ a ∈ range 3, cU a) - ∑ a ∈ range 3, cG a + gp p)) * ψ x ^ 2 ≤ Vp p x * ψ x ^ 2
      simp only [← sq, ← sum_mul, ← add_mul, ← mul_assoc (eH/8), En, S2] at b c ⊢; /-> b : ∑ i, ∑ i_1 ∈ univ.erase i, B i i_1 x ≤ (∑ i, ∑ i_1 ∈ univ.erase i, uu (dd (x i) (x i_1))) * ψ x ^ 2;  c : (1 / 2 * ∑ x_1, ∑ x_2 ∈ univ.erase x_1, uu (dd (x x_1) (x x_2)) - … + …) * ψ x ^ 2 ≤ Vp p x * ψ x ^ 2  ⊢ … - (∑ i, (VV p (x i) + UU (x i) + eH / 8 * ((dd (x i) p)⁻¹ + ∑ i_1 ∈ range 3, (dd (x i) (pt (NU i_1)))⁻¹))) * ψ x ^ 2 + … * ψ x ^ 2 ≤ ∑ i, Kin i ψ x + Vp p x * ψ x ^ 2 -/ linarith)
  --> L : ((∑ i, ∫ (x : X), Kin i ψ x) + 1 / 2 * ∑ i, ∑ i_1 ∈ univ.erase i, 2 * S4 fun a b c d => YY a b c d * ip ψ (E i (orb a) (orb c) (E i_1 (orb b) (orb d) ψ))) - ∑ i, (V i + U i + eH / 8 * (r i p + ∑ i_1 ∈ range 3, r i (pt (NU i_1)))) + (Enn - Eons - 171 * FL - 19 * (cV + ∑ a ∈ range 3, cU a) - ∑ a ∈ range 3, cG a + gp p) * 1 ≤ ∫ (x : X), En p ψ x
  have O := sum_le_sum (s := univ) fun i _ => one i
  --> O : ∑ i, (V i + U i + eH / 8 * (r i p + ∑ a ∈ range 3, r i (pt (NU a))) + ∑ a ∈ range nn, ∑ b ∈ range nn, MM a b * ip ψ (E i (orb a) (orb b) ψ)) ≤ ∑ i, ((∫ (x : X), Kin i ψ x) + v i + (kap + ka1 + ka0))
  have C := certif F D h.2.2.1 u
  --> C : 0 ≤ ZZ 0 0 (ES 0) (ES 0) + ∑ a ∈ range nn, ∑ b ∈ range nn, MM a b * gam ψ (orb a) (orb b) + S4 fun a b c d => YY a b c d * Gam ψ (orb a) (orb b) (orb c) (orb d)
  simp only [S4, Gam, gam, S2, ← mul_sum, sum_add_distrib, sum_comm (t := range nn) (γ := Fin 19), sum_const, card_univ, Fintype.card_fin, nsmul_eq_mul, Nat.cast_ofNat] at L O C
  --> L : (∑ i, ∫ (x : X), Kin i ψ x) + 1 / 2 * (2 * ∑ x ∈ range nn, ∑ x_1 ∈ range nn, ∑ x_2 ∈ range nn, ∑ x_3 ∈ range nn, YY x x_1 x_2 x_3 * ∑ i, ∑ i_1 ∈ univ.erase i, ip ψ (E i (orb x) (orb x_2) (E i_1 (orb x_1) (orb x_3) ψ))) - (∑ x, V x + ∑ x, U x + eH / 8 * (∑ x, r x p + ∑ x, ∑ i ∈ range 3, r x (pt (NU i)))) + … ≤ ∫ (x : X), En p ψ x
  --> O : ∑ x, V x + ∑ x, U x + eH / 8 * (∑ x, r x p + ∑ x, ∑ a ∈ range 3, r x (pt (NU a))) + ∑ x ∈ range nn, ∑ x_1 ∈ range nn, MM x x_1 * ∑ i, ip ψ (E i (orb x) (orb x_1) ψ) ≤ (∑ x, ∫ (x_1 : X), Kin x ψ x_1) + ∑ x, v x + (19 * kap + 19 * ka1 + 19 * ka0)
  --> C : 0 ≤ ZZ 0 0 (ES 0) (ES 0) + ∑ a ∈ range nn, ∑ b ∈ range nn, MM a b * ∑ p, ip ψ (E p (orb a) (orb b) ψ) + ∑ x ∈ range nn, ∑ x_1 ∈ range nn, ∑ x_2 ∈ range nn, ∑ x_3 ∈ range nn, YY x x_1 x_2 x_3 * ∑ x_4, ∑ x_5 ∈ univ.erase x_4, ip ψ (E x_4 (orb x) (orb x_2) (E x_5 (orb x_1) (orb x_3) ψ))
  linarith
lemma bounds : Elo ≤ quantity ∧ quantity < Ehi := by
  have L {p} (hp : ∀ n ∈ nuclei, p ≠ n.2) : Elo ∈ lowerBounds ((molecule 19 10 ((1,p) :: nuclei)).energy '' {ψ | (molecule 19 10 ((1,p) :: nuclei)).IsState ψ}) := by
    rintro _ ⟨ψ, h, rfl⟩
    --> ψ : (Fin 19 → Space) → ℝ;  h : ψ ∈ {ψ | (molecule 19 10 ((1, p) :: nuclei)).IsState ψ}
    --> ⊢ Elo ≤ (molecule 19 10 ((1, p) :: nuclei)).energy ψ
    obtain ⟨q, φ, a, b, c, d, e⟩ := St.refl (ψ := ψ) h p ((off_iff p).1 hp)
    --> q : Space;  φ : X → ℝ;  a : 0 ≤ q.ofLp 0;  b : 0 ≤ q.ofLp 1;  c : ∀ a < 3, 0 < dd q (pt (NU a))
    --> d : St φ;  e : ∫ (x : X), En q φ x = ∫ (x : X), En p ψ x
    rw [energy_eq, ← e]; /-> ⊢ Elo ≤ ∫ (x : X), En q φ x -/ exact lower1 F c a b d
  have M : Elo ∈ lowerBounds ((fun p => (molecule 19 10 ((1, p) :: nuclei)).groundEnergy) '' {p | ∀ n ∈ nuclei, p ≠ n.2}) := by
    rintro _ ⟨p, h, rfl⟩; /-> p : Space;  h : p ∈ {p | ∀ n ∈ nuclei, p ≠ n.2}  ⊢ Elo ≤ (fun p => (molecule 19 10 ((1, p) :: nuclei)).groundEnergy) p -/ exact Real.le_sInf (L h) F.low.2.2
  have w := (off_iff (pt WP)).2 fun a l => by rw [dd_pt]; /-> a : ℕ;  l : a < 3  ⊢ 0 < ∑ k ∈ range 3, (WP k - NU a k) ^ 2 -/ exact sqrt_pos.1 (F.wdist a l)
  --> w : ∀ n ∈ nuclei, pt WP ≠ n.2
  obtain ⟨φ, s, l⟩ := upper F
  --> φ : X → ℝ;  s : St φ;  l : ∫ (x : X), En (pt WP) φ x < Ehi
  exact ⟨Real.le_sInf M F.low.2.2, ((csInf_le ⟨_, M⟩ ⟨_, w, rfl⟩).trans (csInf_le ⟨_, L w⟩ ⟨φ, s, energy_eq _ _⟩)).trans_lt l⟩
end LiO
end

theorem main : Facts → Claim (-168.1237) ∧ ¬Claim (-157.4687) := by
  intro F
  --> F : Facts
  obtain ⟨a, b⟩ := LiO.bounds F
  --> a : Numerics.Elo ≤ quantity;  b : quantity < Numerics.Ehi
  obtain ⟨c, d⟩ := F.num
  --> c : -168.1237 ≤ Numerics.Elo;  d : Numerics.Ehi ≤ -157.4687
  unfold Claim
  --> ⊢ -168.1237 ≤ quantity ∧ ¬-157.4687 ≤ quantity
  exact ⟨by linarith, fun h => by linarith⟩
```
